# In⁴⁶⁺: Rydberg level: bounds proved in Lean

## Problem

I want rigorous lower and upper bounds on the binding energy, in hartree, of a Rydberg level of the indium ion In⁴⁶⁺. It is the ground-state energy with one electron fewer, minus the 26th lowest level among states with the symmetry ²P° (total spin 1/2, total orbital angular momentum 1 and odd parity). Each multiplet counts as one level. The Hamiltonian is the nonrelativistic Coulomb one, with a fixed point nucleus.

## Result

The exact value is between 1.515643529023 and 1.515644148521. The bounds differ by 4.1e-7 of the upper one.

## The claim in Lean 4

```lean
import Mathlib

open MeasureTheory

abbrev Space := EuclideanSpace ℝ (Fin 3)

/-- `N` quantum particles: their masses, their potential energy, and a condition on their wave function. -/
structure Particles (N : ℕ) where
  mass : Fin N → ℝ
  potential : (Fin N → Space) → ℝ
  Allowed : ((Fin N → Space) → ℝ) → Prop

def Particles.IsState {N : ℕ} (S : Particles N) (ψ : (Fin N → Space) → ℝ) : Prop :=
  ContDiff ℝ (⊤ : ℕ∞) ψ ∧ HasCompactSupport ψ ∧ S.Allowed ψ ∧ ∫ x, ψ x ^ 2 = 1

noncomputable def kinetic {N : ℕ} (mass : Fin N → ℝ) (ψ : (Fin N → Space) → ℝ)
    (x : Fin N → Space) : ℝ :=
  ∑ i, ∑ k, fderiv ℝ ψ x (Pi.single i (EuclideanSpace.single k 1)) ^ 2 / (2 * mass i)

noncomputable def Particles.energy {N : ℕ} (S : Particles N) (ψ : (Fin N → Space) → ℝ) : ℝ :=
  ∫ x, (kinetic S.mass ψ x + S.potential x * ψ x ^ 2)

noncomputable def Particles.groundEnergy {N : ℕ} (S : Particles N) : ℝ :=
  sInf (S.energy '' {ψ | S.IsState ψ})

/-- The Pauli principle for electrons, of which the first `up` have spin up and the rest spin down. -/
def Pauli {N : ℕ} (up : ℕ) (ψ : (Fin N → Space) → ℝ) : Prop :=
  ∀ i j : Fin N, i ≠ j → (i.val < up ↔ j.val < up) → ∀ x, ψ (x ∘ Equiv.swap i j) = -ψ x

/-- The Coulomb energy of electrons at `x`, among nuclei given as (charge, position). -/
noncomputable def coulomb {N : ℕ} (nuclei : List (ℝ × Space)) (x : Fin N → Space) : ℝ :=
  ∑ i, ((∑ j ∈ Finset.Iio i, 1 / ‖x i - x j‖) - (nuclei.map fun n => n.1 / ‖x i - n.2‖).sum)

/-- The Coulomb repulsion of the nuclei, with each pair counted once. -/
noncomputable def nuclearRepulsion : List (ℝ × Space) → ℝ
  | [] => 0
  | n :: rest => (rest.map fun m => n.1 * m.1 / ‖n.2 - m.2‖).sum + nuclearRepulsion rest

/-- `N` electrons, `up` of them with spin up, among fixed nuclei. -/
noncomputable def molecule (N up : ℕ) (nuclei : List (ℝ × Space)) : Particles N where
  mass _ := 1
  potential x := coulomb nuclei x + nuclearRepulsion nuclei
  Allowed := Pauli up

/-- The same particles, with a further condition on their wave function. -/
def Particles.restrict {N : ℕ} (S : Particles N) (P : ((Fin N → Space) → ℝ) → Prop) : Particles N :=
  { S with Allowed := fun ψ => S.Allowed ψ ∧ P ψ }

/-- The same particles, with `V` added to their potential energy. -/
def Particles.perturb {N : ℕ} (S : Particles N) (V : (Fin N → Space) → ℝ) : Particles N :=
  { S with potential := fun x => S.potential x + V x }

/-- The energy levels, by the min-max principle. They are counted from 0, with multiplicity. -/
noncomputable def Particles.level {N : ℕ} (S : Particles N) (k : ℕ) : ℝ :=
  sInf {E | ∃ ψ : Fin (k + 1) → (Fin N → Space) → ℝ, ∀ c : Fin (k + 1) → ℝ, ∑ a, c a ^ 2 = 1 →
    S.IsState (∑ a, c a • ψ a) ∧ S.energy (∑ a, c a • ψ a) ≤ E}

noncomputable def mean {N : ℕ} (f ψ : (Fin N → Space) → ℝ) : ℝ :=
  ∫ x, f x * ψ x ^ 2

/-- The value of `A` in the ground state, or its least value if there are several: the lower limit of
`A ψ` as the energy of `ψ` tends to the lowest. -/
noncomputable def Particles.groundValue {N : ℕ} (S : Particles N) (A : ((Fin N → Space) → ℝ) → ℝ) : ℝ :=
  sSup {a | ∃ ε > 0, ∀ ψ, S.IsState ψ → S.energy ψ ≤ S.groundEnergy + ε → a ≤ A ψ}

/-- Fock's condition that the spin can't be raised. With `Pauli up`, it makes the total spin exactly `up - N / 2`. -/
def PureSpin {N : ℕ} (up : ℕ) (ψ : (Fin N → Space) → ℝ) : Prop :=
  ∀ j : Fin N, up ≤ j.val → ∀ x, ψ x = ∑ i : Fin N with i.val < up, ψ (x ∘ Equiv.swap i j)

/-- Applying `g` to all the positions at once multiplies `ψ` by `s`. -/
def HasSign {N : ℕ} (g : Space → Space) (s : ℝ) (ψ : (Fin N → Space) → ℝ) : Prop :=
  ∀ x, ψ (g ∘ x) = s * ψ x

noncomputable def rotateAboutZ (θ : ℝ) (r : Space) : Space :=
  !₂[Real.cos θ * r 0 - Real.sin θ * r 1, Real.sin θ * r 0 + Real.cos θ * r 1, r 2]

/-- `ψ` combines only the total orbital angular momenta `m` and `-m` about the z axis. -/
def HasAxialMomentum {N : ℕ} (m : ℕ) (ψ : (Fin N → Space) → ℝ) : Prop :=
  ∀ θ x, ψ (rotateAboutZ θ ∘ x) + ψ (rotateAboutZ (-θ) ∘ x) = 2 * Real.cos (m * θ) * ψ x

/-- The rate of change of `ψ` as all the positions turn from axis `a` towards axis `b`. -/
noncomputable def turn {N : ℕ} (a b : Fin 3) (ψ : (Fin N → Space) → ℝ) (x : Fin N → Space) : ℝ :=
  fderiv ℝ ψ x fun i => EuclideanSpace.single b (x i a) - EuclideanSpace.single a (x i b)

/-- `ψ` has the total orbital angular momentum `L`. -/
def HasOrbitalMomentum {N : ℕ} (L : ℕ) (ψ : (Fin N → Space) → ℝ) : Prop :=
  ∀ x, turn 0 1 (turn 0 1 ψ) x + turn 1 2 (turn 1 2 ψ) x + turn 2 0 (turn 2 0 ψ) x =
    -((L : ℝ) * (L + 1)) * ψ x

noncomputable def nuclei : List (ℝ × Space) :=
  [(49, !₂[0, 0, 0])]

noncomputable def states : Particles 3 :=
  (molecule 3 2 nuclei).restrict fun ψ =>
    PureSpin 2 ψ ∧
    HasOrbitalMomentum 1 ψ ∧
    HasAxialMomentum 1 ψ ∧
    HasSign (fun r => !₂[r 0, -r 1, r 2]) 1 ψ ∧
    HasSign (fun r => -r) (-1) ψ

noncomputable def quantity : ℝ :=
  (molecule 2 1 nuclei).groundEnergy - states.level 25

def Claim (bound : ℝ) : Prop :=
  bound ≤ quantity
```

## Numerical facts

These assertions were checked in ball arithmetic. The proof assumes them, as the proposition `Facts` about exact real numbers, with their definitions in the namespace `Numerics`. A body of `...` stands for an array in the certificate.

```python
bits = 320
# ---------- untrusted index structures: a trie of the keys whose values are tabulated ----------
def par(i: Nat) -> Nat: ...
def tlen(i: Nat) -> Nat: ...
def tlo(i: Nat) -> Nat: ...
def cid(i: Nat) -> Nat: ...
def cex(c: Nat, k: Nat) -> Nat: ...
ninner = par(0)
@table(ninner + 1)
def tst(i: Nat) -> Nat:
    return 5 if i == 0 else tst(i - 1) + tlen(i - 1)
@table(tst(ninner))
def tpa(s: Nat) -> Nat:
    return 0 if s == 0 else (tpa(s - 1) + (0 if s < tst(tpa(s - 1) + 1) else 1))
def dig(s: Nat) -> Nat:
    return s + tlo(tpa(s)) - tst(tpa(s))
def kup(d: Nat, s: Nat) -> Nat:
    return 0 if d == 0 else kup(d - 1, tpa(s)) * 256 + dig(s)
@table(tst(ninner) - ninner)
def key(s: Nat) -> Nat:
    return kup(7, s + ninner)
def dn(s: Nat, d: Nat) -> Nat:
    return tst(s) + d - tlo(s)
def slot(t: Nat, x: Nat, y: Nat, z: Nat, a: Nat, b: Nat, n: Nat, i: Nat, j: Nat, k: Nat) -> Nat:
    return dn(dn(dn(dn(dn(dn(dn(t, cid((x * 7919 + y * 104729 + z * 15485863) % par(9))), a), b), n), i), j), k) - ninner - par(1 + t)
def kf(t: Nat, s: Nat, d: Nat) -> Nat:
    return key(par(1 + t) + s) // d % 256
def ke(t: Nat, s: Nat, k: Nat) -> Nat:
    return cex(key(par(1 + t) + s) // 281474976710656, k)
def hit(t: Nat, s: Nat, x: Nat, y: Nat, z: Nat, a: Nat, b: Nat, n: Nat, i: Nat, j: Nat, k: Nat) -> Nat:
    v = key(par(1 + t) + s)
    return 1 if cex(v // 281474976710656, 0) == x and cex(v // 281474976710656, 1) == y and cex(v // 281474976710656, 2) == z and v // 1099511627776 % 256 == a and v // 4294967296 % 256 == b and v // 16777216 % 256 == n and v // 65536 % 256 == i and v // 256 % 256 == j and v // 1 % 256 == k else 0
# ---------- radial integrals; exponents are in units of 1/21168 ----------
@table(par(8))
def ex(x: Nat) -> Real:
    return x / 21168
def G(n: Nat, x: Nat) -> Real:
    return factorial(n) / ex(x) ** (n + 1)
def V1(x: Nat, y: Nat, p: Nat, j: Nat) -> Real:
    return ((log(ex(x + y) / ex(x)) if p == 0 else G(p - 1, x) - G(p - 1, x + y)) if j == 0 else j * V1(x, y, p, j - 1) - G(p + j - 1, x + y)) / ex(y)
def V2(x: Nat, y: Nat, j: Nat, d: Nat) -> Real:
    return V1(x, y, 0, j) if d == 0 else (G(j - d, x + y) - ex(x) * V2(x, y, j, d - 1)) / d
# V(x, y, 100 + P, j) integrates r^P exp(-x r) times the lower incomplete integral of s^j exp(-y s)
def dV(x: Nat, y: Nat, z: Nat, a: Nat, b: Nat, n: Nat, i: Nat, j: Nat, k: Nat) -> Real:
    return V2(x, y, k, 99 - j) if j < 99 else V1(x, y, j - 99, k)
@table(par(2) - par(1))
def TV(s: Nat) -> Real:
    return dV(ke(0,s,0), ke(0,s,1), ke(0,s,2), kf(0,s,1099511627776), kf(0,s,4294967296), kf(0,s,16777216), kf(0,s,65536), kf(0,s,256), kf(0,s,1))
def mV(x: Nat, y: Nat, z: Nat, a: Nat, b: Nat, n: Nat, i: Nat, j: Nat, k: Nat) -> Real:
    s = slot(0, x, y, z, a, b, n, i, j, k)
    return TV(s) if hit(0, s, x, y, z, a, b, n, i, j, k) == 1 else dV(x, y, z, a, b, n, i, j, k)
def V(x: Nat, y: Nat, p: Nat, j: Nat) -> Real:
    return mV(x, y, 0, 0, 0, 0, 0, p, j)
def RL(x: Nat, y: Nat, z: Nat, p: Nat, j: Nat, k: Nat) -> Real:
    return (V(x + z, y, p + k, j) + (0 if k == 0 else k * RL(x, y, z, p, j, k - 1))) / ex(z)
def RU(x: Nat, y: Nat, z: Nat, p: Nat, j: Nat, k: Nat) -> Real:
    return (V(y, x + z, j, p + k - 100) + (0 if k == 0 else k * RU(x, y, z, p, j, k - 1))) / ex(z)
def L1(x: Nat, y: Nat, z: Nat, p: Nat, j: Nat, k: Nat) -> Real:
    return G(k, z) * V(x, y, p, j) - RL(x, y, z, p, j, k)
def L2(x: Nat, y: Nat, z: Nat, j: Nat, k: Nat, d: Nat) -> Real:
    return L1(x, y, z, 99, j, k) if d == 0 else (V(x + y, z, 100 + j - d, k) + V(x + z, y, 100 + k - d, j) - ex(x) * L2(x, y, z, j, k, d - 1)) / d
# n = 0: two lower integrals, 1: lower and upper, 2: two upper. The powers i, and j, k for upper integrals, are offset by 100.
def dS(x: Nat, y: Nat, z: Nat, a: Nat, b: Nat, n: Nat, i: Nat, j: Nat, k: Nat) -> Real:
    return (L2(x, y, z, j, k, 99 - i) if i < 99 else L1(x, y, z, i, j, k)) if n == 0 else ((G(j, y) * V(z, x, k, i - 100) - RU(x, z, y, i, k, j) if k < 100 else RL(x, y, z, i, j, k - 100)) if n == 1 else (RU(x, z, y, i, k, j - 100) if k < 100 else RU(x, y, z, i, j, k - 100)))
@table(par(3) - par(2))
def TS(s: Nat) -> Real:
    return dS(ke(1,s,0), ke(1,s,1), ke(1,s,2), kf(1,s,1099511627776), kf(1,s,4294967296), kf(1,s,16777216), kf(1,s,65536), kf(1,s,256), kf(1,s,1))
def mS(x: Nat, y: Nat, z: Nat, a: Nat, b: Nat, n: Nat, i: Nat, j: Nat, k: Nat) -> Real:
    s = slot(1, x, y, z, a, b, n, i, j, k)
    return TS(s) if hit(1, s, x, y, z, a, b, n, i, j, k) == 1 else dS(x, y, z, a, b, n, i, j, k)
# ---------- angular coefficients ----------
@table(100, 20)
def Bm(d: Nat, k: Nat) -> Real:
    return sum(choose(k, l) * (-1) ** l * (1 / (d + 2 * l + 1) if d % 2 == 0 else 0) for l in range(k + 1))
@table(64, 20, 84)
def nu(a: Nat, p: Nat, e: Nat) -> Real:
    return sum(choose(p, k) * choose(a, l) * (-1) ** (p - k) / real(2) ** k * Bm(p - k + l, k) if k + l == e else 0 for k in range(p + 1) for l in range(a + 1))
def mu(a: Nat, p: Nat, q: Nat, e: Nat) -> Real:
    return sum(choose(q, l) * (-1) ** l * nu(a, p + 2 * l, e) for l in range(q + 1))
def cc(s: Nat) -> Real:
    return prod((2 * real(i) + 1) / (2 * real(i) + 2) for i in range(s // 2)) if s % 2 == 0 else 0
def dC(x: Nat, y: Nat, z: Nat, a: Nat, b: Nat, n: Nat, i: Nat, j: Nat, k: Nat) -> Real:
    return sum(choose(n, 2 * q) * cc(2 * q) * mu(a, n - 2 * q, q, j) * mu(b, n - 2 * q, q, k) for q in range(n // 2 + 1))
def dD(x: Nat, y: Nat, z: Nat, a: Nat, b: Nat, n: Nat, i: Nat, j: Nat, k: Nat) -> Real:
    return dC(x, y, z, a, b, n, i, n % 2 + 2 * j, n % 2 + 2 * k)
@table(par(4) - par(3))
def TD(s: Nat) -> Real:
    return dD(ke(2,s,0), ke(2,s,1), ke(2,s,2), kf(2,s,1099511627776), kf(2,s,4294967296), kf(2,s,16777216), kf(2,s,65536), kf(2,s,256), kf(2,s,1))
def mD(x: Nat, y: Nat, z: Nat, a: Nat, b: Nat, n: Nat, i: Nat, j: Nat, k: Nat) -> Real:
    s = slot(2, x, y, z, a, b, n, i, j, k)
    return TD(s) if hit(2, s, x, y, z, a, b, n, i, j, k) == 1 else dD(x, y, z, a, b, n, i, j, k)
def Sec(x: Nat, y: Nat, z: Nat, a: Nat, b: Nat, i: Nat, j: Nat, k: Nat, e: Nat, f: Nat) -> Real:
    return mS(x,y,z,0,0,0,98+i+a+b-e-f,j+e,k+f) + mS(x,y,z,0,0,1,99+i+a+f-e,j+e,99+k+b-f) + mS(x,z,y,0,0,1,99+i+b+e-f,k+f,99+j+a-e) + mS(x,y,z,0,0,2,100+i+e+f,99+j+a-e,99+k+b-f)
def good(i: Nat, j: Nat, k: Nat) -> Nat:
    return 1 if 2 <= i + j and 2 <= i + k and 2 <= j + k else 0
# ---------- three-electron integrals over (4 pi)^3: r0^(i-2) r1^(j-2) r2^(k-2) r01^(a-1) r02^(b-1) times (x1.x2)^n in J, r12^(2n) in I ----------
def dJ(x: Nat, y: Nat, z: Nat, a: Nat, b: Nat, n: Nat, i: Nat, j: Nat, k: Nat) -> Real:
    return sum(mD(0,0,0,a,b,n,0,h,g) * Sec(x,y,z,a,b,i,j+n,k+n,n%2+2*h,n%2+2*g) for h in range(a // 2 + n // 2 + 1) for g in range(b // 2 + n // 2 + 1)) if good(i, j, k) == 1 else 0
@table(par(5) - par(4))
def TJ(s: Nat) -> Real:
    return dJ(ke(3,s,0), ke(3,s,1), ke(3,s,2), kf(3,s,1099511627776), kf(3,s,4294967296), kf(3,s,16777216), kf(3,s,65536), kf(3,s,256), kf(3,s,1))
def mJ(x: Nat, y: Nat, z: Nat, a: Nat, b: Nat, n: Nat, i: Nat, j: Nat, k: Nat) -> Real:
    s = slot(3, x, y, z, a, b, n, i, j, k)
    return TJ(s) if hit(3, s, x, y, z, a, b, n, i, j, k) == 1 else dJ(x, y, z, a, b, n, i, j, k)
@table(20, 20)
def tri(n: Nat, m: Nat) -> Real:
    return choose(n, m)
@table(20)
def pm2(m: Nat) -> Real:
    return (-2) ** m
def dI(x: Nat, y: Nat, z: Nat, a: Nat, b: Nat, n: Nat, i: Nat, j: Nat, k: Nat) -> Real:
    return sum(pm2(m) * tri(n, m) * sum(tri(n - m, l) * mJ(x,y,z,a,b,m,i,j+2*l,k+2*(n-m-l)) for l in range(n - m + 1)) for m in range(n + 1))
@table(par(6) - par(5))
def TI(s: Nat) -> Real:
    return dI(ke(4,s,0), ke(4,s,1), ke(4,s,2), kf(4,s,1099511627776), kf(4,s,4294967296), kf(4,s,16777216), kf(4,s,65536), kf(4,s,256), kf(4,s,1))
def mI(x: Nat, y: Nat, z: Nat, a: Nat, b: Nat, n: Nat, i: Nat, j: Nat, k: Nat) -> Real:
    s = slot(4, x, y, z, a, b, n, i, j, k)
    return TI(s) if hit(4, s, x, y, z, a, b, n, i, j, k) == 1 else dI(x, y, z, a, b, n, i, j, k)
# ---------- lists of monomials. Fields: 0..5 one more than the powers of r0 r1 r2 r01 r02 r12, 6..8 exponents, 9 the electron whose x coordinate multiplies ----------
def ls(a: Nat) -> Nat: ...
def ld(t: Nat) -> Nat: ...
def lx(t: Nat) -> Nat: ...
def eid(t: Nat) -> Nat: ...
def co(t: Nat, k: Nat) -> Real: ...
def ln(a: Nat) -> Nat:
    return ls(a + 1) - ls(a)
@table(par(7))
def lk(t: Nat) -> Nat:
    return ld(0) if t == 0 else lk(t - 1) + ld(t)
def lmod(t: Nat, d: Nat, m: Nat) -> Nat:
    return lk(t) // d % m
@table(10)
def rdx(f: Nat) -> Nat:
    return 4096 if f == 0 else 262144 if f == 1 else 64 if f == 2 else 16777216 * 64 ** (f - 3) if f < 6 else 4398046511104 * 16 ** (f - 6)
@table(par(7), 10)
def lf(t: Nat, f: Nat) -> Nat:
    return lmod(t, rdx(f), 64) if f < 6 else lx(lmod(t, rdx(f), 16)) if f < 9 else lmod(t, rdx(f), 4)
def K(a: Nat, t: Nat, f: Nat) -> Nat:
    return lf(ls(a) + t, f)
def bs(lo: Nat, hi: Nat, v: Nat, d: Nat) -> Nat:
    return lo if d == 0 else (lo if hi <= lo + 1 else (bs((lo + hi) // 2, hi, v, d - 1) if lk((lo + hi) // 2) <= v else bs(lo, (lo + hi) // 2, v, d - 1)))
def enc(f: Nat, v: Nat) -> Nat:
    return rdx(f) * (v % 64 if f < 6 else eid(v) if f < 9 else v)
def fnd(a: Nat, v: Nat) -> Nat:
    return bs(ls(a), ls(a + 1), v + 72057594037927936 * a, 24) - ls(a)
# an operation: swap q (0 none, 1: 01, 2: 02, 3: 12; 4, 5: move the prefactor from 0 to 1, 2), shift powers by the digits of c less 2, raise the power of r2 by u and its exponent by w
@table(6, 10)
def pf(q: Nat, f: Nat) -> Nat:
    return (9867453201 if q == 1 else 9678345012 if q == 2 else 9786534120 if q == 3 else 9876543210) // 10 ** f % 10
def pp(q: Nat, p: Nat) -> Nat:
    return q - 3 if 3 < q else pf(q, p)
def sft(c: Nat, u: Nat, w: Nat, f: Nat) -> Nat:
    return (c // 10 ** (5 - f) % 10 if f < 6 else 2) + (u if f == 2 else 0) + (w if f == 8 else 0)
def mt(a: Nat, b: Nat, q: Nat, c: Nat, u: Nat, w: Nat, s: Nat, t: Nat) -> Nat:
    return sum(0 if K(b, t, f) + 2 == K(a, s, pf(q, f)) + sft(c, u, w, f) else 1 for f in range(9)) + (0 if K(b, t, 9) == pp(q, K(a, s, 9)) else 1)
def tg(a: Nat, b: Nat, q: Nat, c: Nat, u: Nat, w: Nat, s: Nat) -> Nat:
    return fnd(b, sum(enc(f, K(a, s, pf(q, f)) + sft(c, u, w, f) - 2) for f in range(9)) + enc(9, pp(q, K(a, s, 9))))
def sr(a: Nat, b: Nat, q: Nat, c: Nat, u: Nat, w: Nat, t: Nat) -> Nat:
    return fnd(a, sum(enc(pf(q, f), K(b, t, f) + 2 - sft(c, u, w, f)) for f in range(9)) + enc(9, 0 if 3 < q else pp(q, K(b, t, 9))))
# the source term of term t, or ln(a) if there is none
def sc(a: Nat, b: Nat, q: Nat, c: Nat, u: Nat, w: Nat, t: Nat) -> Nat:
    return sr(a, b, q, c, u, w, t) if mt(a, b, q, c, u, w, sr(a, b, q, c, u, w, t), t) == 0 and tg(a, b, q, c, u, w, sr(a, b, q, c, u, w, t)) == t else ln(a)
def cv(a: Nat, b: Nat, q: Nat, c: Nat, u: Nat, w: Nat, s: Nat) -> Nat:
    return 1 if tg(a, b, q, c, u, w, s) < ln(b) and sc(a, b, q, c, u, w, tg(a, b, q, c, u, w, s)) == s and K(a, s, 9) < 3 else 0
# the 14 terms of the Laplacian in electron 0
def lc(o: Nat) -> Nat:
    return 22222 if o == 0 else 122222 if o == 1 else 222222 if o == 2 else 222022 if o == 3 else 222202 if o == 4 else 322022 if o == 5 else 322202 if o == 6 else 42022 if o == 7 else 24202 if o == 8 else 142022 if o == 9 else 124202 if o == 10 else 222004 if o == 11 else 222022 if o == 12 else 222202
def lq(o: Nat) -> Nat:
    return 0 if o < 12 else o - 8
def lw(o: Nat, x: Real, n: Real, a: Real, b: Real, d: Real) -> Real:
    return n * (n + 1 + a + b + d) if o == 0 else -x * (2 * n + 2 + a + b + d) if o == 1 else x * x if o == 2 else a * (n + 1 + a + b + d) if o == 3 else b * (n + 1 + a + b + d) if o == 4 else -x * a if o == 5 else -x * b if o == 6 else -n * a if o == 7 else -n * b if o == 8 else x * a if o == 9 else x * b if o == 10 else -a * b if o == 11 else -d * a if o == 12 else -d * b
def lv(a: Nat, o: Nat, s: Nat) -> Real:
    return lw(o, ex(K(a, s, 6)), real(K(a, s, 0)) - 1, real(K(a, s, 3)) - 1, real(K(a, s, 4)) - 1, 2 if K(a, s, 9) == 0 else 0)
def star(a: Nat, s: Nat) -> Nat:
    return 1 if K(a,s,5) % 2 == 1 and 0 < K(a,s,0) + K(a,s,1) and 0 < K(a,s,0) + K(a,s,2) and 0 < K(a,s,1) + K(a,s,2) and 0 < K(a,s,6) and 0 < K(a,s,7) and 0 < K(a,s,8) else 0
def dot(p: Nat, q: Nat, x: Nat, y: Nat, z: Nat, a: Nat, b: Nat, n: Nat, i: Nat, j: Nat, k: Nat) -> Real:
    return (mI(x,y,z,a,b,n,i+2,j,k) if p == 0 else mI(x,y,z,a,b,n,i,j+2,k) if p == 1 else mI(x,y,z,a,b,n,i,j,k+2)) if p == q else (mI(x,y,z,a,b,n,i+2,j,k) + mI(x,y,z,a,b,n,i,j+2,k) - mI(x,y,z,a+2,b,n,i,j,k) if p + q == 1 else mI(x,y,z,a,b,n,i+2,j,k) + mI(x,y,z,a,b,n,i,j,k+2) - mI(x,y,z,a,b+2,n,i,j,k) if p + q == 2 else mI(x,y,z,a,b,n,i,j+2,k) + mI(x,y,z,a,b,n,i,j,k+2) - mI(x,y,z,a,b,n+1,i,j,k)) * 0.5
def gr(a: Nat, s: Nat, b: Nat, t: Nat) -> Real:
    u = ls(a) + s
    v = ls(b) + t
    return dot(lf(u,9) % 3, lf(v,9) % 3, lf(u,6) + lf(v,6), lf(u,7) + lf(v,7), lf(u,8) + lf(v,8), lf(u,3) + lf(v,3) - 1, lf(u,4) + lf(v,4) - 1, lf(u,5) // 2 + lf(v,5) // 2, lf(u,0) + lf(v,0), lf(u,1) + lf(v,1), lf(u,2) + lf(v,2))
def cf(t: Nat) -> Real:
    return co(t, 0) + co(t, 1) + co(t, 2)
def bc(a: Nat, t: Nat) -> Real:
    return cf(ls(a) + t)
def fk(o: Nat) -> Nat: ...
def fd(o: Nat) -> Nat: ...
@table(par(10))
def fc(o: Nat) -> Real:
    return cf(par(7) + o)
eps = -0.0006312551345879
@table(ln(0))
def CBb(t: Nat) -> Real:
    return bc(0, t)
assert all(all(0 < K(0,s,f) for f in range(6)) and (700 <= K(0,s,6) and 700 <= K(0,s,7) and 700 <= K(0,s,8)) for s in range(ln(0)))
assert all(K(0,s,2) == 1 and K(0,s,4) == 1 and K(0,s,5) == 1 and K(0,s,8) == 752 and K(0,s,9) == 2 for s in range(ln(0)))
@table(ln(1))
def CAa(t: Nat) -> Real:
    return bc(1, t)
assert all(all(0 < K(1,s,f) for f in range(6)) and (700 <= K(1,s,6) and 700 <= K(1,s,7) and 700 <= K(1,s,8)) for s in range(ln(1)))
assert all(K(1,s,2) == 1 and K(1,s,4) == 1 and K(1,s,5) == 1 and K(1,s,8) == 752 and K(1,s,9) == 2 for s in range(ln(1)))
@table(ln(2))
def CA0b(t: Nat) -> Real:
    return bc(2, t)
assert all(all(0 < K(2,s,f) for f in range(6)) and (700 <= K(2,s,6) and 700 <= K(2,s,7) and 700 <= K(2,s,8)) for s in range(ln(2)))
assert all(K(2,s,2) == 1 and K(2,s,4) == 1 and K(2,s,5) == 1 and K(2,s,8) == 752 and K(2,s,9) == 2 for s in range(ln(2)))
@table(ln(3))
def CA1(t: Nat) -> Real:
    return bc(3, t)
assert all(all(0 < K(3,s,f) for f in range(6)) and (700 <= K(3,s,6) and 700 <= K(3,s,7) and 700 <= K(3,s,8)) for s in range(ln(3)))
assert all(K(3,s,2) == 1 and K(3,s,4) == 1 and K(3,s,5) == 1 and K(3,s,8) == 752 and K(3,s,9) == 2 for s in range(ln(3)))
@table(ln(4))
def CA2(t: Nat) -> Real:
    return bc(4, t)
assert all(all(0 < K(4,s,f) for f in range(6)) and (700 <= K(4,s,6) and 700 <= K(4,s,7) and 700 <= K(4,s,8)) for s in range(ln(4)))
assert all(K(4,s,2) == 1 and K(4,s,4) == 1 and K(4,s,5) == 1 and K(4,s,8) == 752 and K(4,s,9) == 2 for s in range(ln(4)))
@table(ln(5))
def CXA(t: Nat) -> Real:
    return bc(5, t)
assert all(all(0 < K(5,s,f) for f in range(6)) and (700 <= K(5,s,6) and 700 <= K(5,s,7) and 700 <= K(5,s,8)) for s in range(ln(5)))
@table(ln(6))
def CXB(t: Nat) -> Real:
    return bc(6, t)
assert all(all(0 < K(6,s,f) for f in range(6)) and (700 <= K(6,s,6) and 700 <= K(6,s,7) and 700 <= K(6,s,8)) for s in range(ln(6)))
@table(ln(7))
def CXC(t: Nat) -> Real:
    return bc(7, t)
assert all(all(0 < K(7,s,f) for f in range(6)) and (700 <= K(7,s,6) and 700 <= K(7,s,7) and 700 <= K(7,s,8)) for s in range(ln(7)))
@table(ln(8))
def CXD(t: Nat) -> Real:
    return bc(8, t)
assert all(all(0 < K(8,s,f) for f in range(6)) and (700 <= K(8,s,6) and 700 <= K(8,s,7) and 700 <= K(8,s,8)) for s in range(ln(8)))
@table(ln(9))
def CM1(t: Nat) -> Real:
    return bc(9, t)
assert all(all(0 < K(9,s,f) for f in range(6)) and (700 <= K(9,s,6) and 700 <= K(9,s,7) and 700 <= K(9,s,8)) for s in range(ln(9)))
@table(ln(10))
def CM2(t: Nat) -> Real:
    return bc(10, t)
assert all(all(0 < K(10,s,f) for f in range(6)) and (700 <= K(10,s,6) and 700 <= K(10,s,7) and 700 <= K(10,s,8)) for s in range(ln(10)))
@table(ln(11))
def CM3b(t: Nat) -> Real:
    return bc(11, t)
assert all(all(0 < K(11,s,f) for f in range(6)) and (700 <= K(11,s,6) and 700 <= K(11,s,7) and 700 <= K(11,s,8)) for s in range(ln(11)))
@table(ln(12))
def CM4(t: Nat) -> Real:
    return bc(12, t)
assert all(all(0 < K(12,s,f) for f in range(6)) and (700 <= K(12,s,6) and 700 <= K(12,s,7) and 700 <= K(12,s,8)) for s in range(ln(12)))
@table(ln(13))
def CY0(t: Nat) -> Real:
    return bc(13, t)
assert all(all(0 < K(13,s,f) for f in range(6)) and (700 <= K(13,s,6) and 700 <= K(13,s,7) and 700 <= K(13,s,8)) for s in range(ln(13)))
@table(ln(14))
def CY1(t: Nat) -> Real:
    return bc(14, t)
assert all(all(0 < K(14,s,f) for f in range(6)) and (700 <= K(14,s,6) and 700 <= K(14,s,7) and 700 <= K(14,s,8)) for s in range(ln(14)))
@table(ln(15))
def CY2(t: Nat) -> Real:
    return bc(15, t)
assert all(all(0 < K(15,s,f) for f in range(6)) and (700 <= K(15,s,6) and 700 <= K(15,s,7) and 700 <= K(15,s,8)) for s in range(ln(15)))
@table(ln(16))
def CS(t: Nat) -> Real:
    return 1 / pi
assert ln(16) == 1 and K(16,0,0) == 1 and K(16,0,1) == 1 and K(16,0,2) == 1 and K(16,0,3) == 1 and K(16,0,4) == 1 and K(16,0,5) == 1 and K(16,0,6) == 21168 and K(16,0,7) == 21168 and K(16,0,8) == 752 and K(16,0,9) == 2
assert all(star(16,s) == 1 and K(16,s,5) < 30 for s in range(ln(16)))
assert all(0 < K(16,s,3) and 0 < K(16,s,4) for s in range(ln(16)))
np = show((4 * pi) ** 3 / 3 * sum(CS(s) * sum(CS(t) * gr(16,s,16,t) for t in range(ln(16))) for s in range(ln(16))))
assert 0 < np
@table(ln(17))
def CBs(t: Nat) -> Real:
    return (1) * (CBb(sc(0,17,0,222222,0,0,t)) if sc(0,17,0,222222,0,0,t) < ln(0) else 0) + (1) * (CBb(sc(0,17,1,222222,0,0,t)) if sc(0,17,1,222222,0,0,t) < ln(0) else 0)
assert all(cv(0,17,0,222222,0,0,s) == 1 for s in range(ln(0)))
assert all(cv(0,17,1,222222,0,0,s) == 1 for s in range(ln(0)))
assert all(star(17,s) == 1 and K(17,s,5) < 30 for s in range(ln(17)))
ov = show((4 * pi) ** 3 / 3 * sum(CS(s) * sum(CBs(t) * gr(16,s,17,t) for t in range(ln(17))) for s in range(ln(16))) / np)
@table(ln(18))
def CP(t: Nat) -> Real:
    return (1/ov) * (CBs(sc(17,18,0,222222,0,0,t)) if sc(17,18,0,222222,0,0,t) < ln(17) else 0)
assert all(cv(17,18,0,222222,0,0,s) == 1 for s in range(ln(17)))
@table(ln(19))
def CPl0(t: Nat) -> Real:
    return sum((lv(18,o,sc(18,19,lq(o),lc(o),0,0,t)) * CP(sc(18,19,lq(o),lc(o),0,0,t)) if sc(18,19,lq(o),lc(o),0,0,t) < ln(18) else 0) for o in range(14))
assert all(cv(18,19,lq(o),lc(o),0,0,s) == 1 or lv(18,o,s) == 0 for o in range(14) for s in range(ln(18)))
assert all(K(18,s,9) < 3 for s in range(ln(18)))
assert all((1 - K(19,s,0)) + (1 - K(19,s,1)) + (1 - K(19,s,2)) + (1 - K(19,s,3)) + (1 - K(19,s,4)) + (1 - K(19,s,5)) <= 2 and (700 <= K(19,s,6) and 700 <= K(19,s,7) and 700 <= K(19,s,8)) for s in range(ln(19)))
assert all(star(18,s) == 1 and K(18,s,5) < 30 for s in range(ln(18)))
assert all(star(19,s) == 1 and K(19,s,5) < 30 for s in range(ln(19)))
assert all(0 < K(18,s,3) and 0 < K(18,s,4) for s in range(ln(18)))
kP = show((4 * pi) ** 3 / 3 * sum(CP(s) * sum(CPl0(t) * gr(18,s,19,t) for t in range(ln(19))) for s in range(ln(18))) / np)
nP = show((4 * pi) ** 3 / 3 * sum(CP(s) * sum(CP(t) * gr(18,s,18,t) for t in range(ln(18))) for s in range(ln(18))) / np)
@table(ln(20))
def CPl1a(t: Nat) -> Real:
    return (CP(sc(18,20,1,222222,0,0,t)) if sc(18,20,1,222222,0,0,t) < ln(18) else 0)
assert all(cv(18,20,1,222222,0,0,s) == 1 for s in range(ln(18)))
@table(ln(21))
def CPl1b(t: Nat) -> Real:
    return sum((lv(20,o,sc(20,21,lq(o),lc(o),0,0,t)) * CPl1a(sc(20,21,lq(o),lc(o),0,0,t)) if sc(20,21,lq(o),lc(o),0,0,t) < ln(20) else 0) for o in range(14))
assert all(cv(20,21,lq(o),lc(o),0,0,s) == 1 or lv(20,o,s) == 0 for o in range(14) for s in range(ln(20)))
assert all(K(20,s,9) < 3 for s in range(ln(20)))
@table(ln(22))
def CPl1(t: Nat) -> Real:
    return (CPl1b(sc(21,22,1,222222,0,0,t)) if sc(21,22,1,222222,0,0,t) < ln(21) else 0)
assert all(cv(21,22,1,222222,0,0,s) == 1 for s in range(ln(21)))
assert all((1 - K(22,s,0)) + (1 - K(22,s,1)) + (1 - K(22,s,2)) + (1 - K(22,s,3)) + (1 - K(22,s,4)) + (1 - K(22,s,5)) <= 2 and (700 <= K(22,s,6) and 700 <= K(22,s,7) and 700 <= K(22,s,8)) for s in range(ln(22)))
@table(ln(23))
def CHP(t: Nat) -> Real:
    return (-1/2) * (CPl0(sc(19,23,0,222222,0,0,t)) if sc(19,23,0,222222,0,0,t) < ln(19) else 0) + (-1/2) * (CPl1(sc(22,23,0,222222,0,0,t)) if sc(22,23,0,222222,0,0,t) < ln(22) else 0) + (1/49) * (CP(sc(18,23,0,222122,0,0,t)) if sc(18,23,0,222122,0,0,t) < ln(18) else 0) + (-1) * (CP(sc(18,23,0,122222,0,0,t)) if sc(18,23,0,122222,0,0,t) < ln(18) else 0) + (-1) * (CP(sc(18,23,0,212222,0,0,t)) if sc(18,23,0,212222,0,0,t) < ln(18) else 0)
assert all(cv(19,23,0,222222,0,0,s) == 1 for s in range(ln(19)))
assert all(cv(22,23,0,222222,0,0,s) == 1 for s in range(ln(22)))
assert all(cv(18,23,0,222122,0,0,s) == 1 for s in range(ln(18)))
assert all(cv(18,23,0,122222,0,0,s) == 1 for s in range(ln(18)))
assert all(cv(18,23,0,212222,0,0,s) == 1 for s in range(ln(18)))
assert all(star(23,s) == 1 and K(23,s,5) < 30 for s in range(ln(23)))
Ec = show((4 * pi) ** 3 / 3 * sum(CS(s) * sum(CHP(t) * gr(16,s,23,t) for t in range(ln(23))) for s in range(ln(16))) / np)
@table(ln(24))
def CQ(t: Nat) -> Real:
    return (1) * (CHP(sc(23,24,0,222222,0,0,t)) if sc(23,24,0,222222,0,0,t) < ln(23) else 0) + (-Ec) * (CP(sc(18,24,0,222222,0,0,t)) if sc(18,24,0,222222,0,0,t) < ln(18) else 0)
assert all(cv(23,24,0,222222,0,0,s) == 1 for s in range(ln(23)))
assert all(cv(18,24,0,222222,0,0,s) == 1 for s in range(ln(18)))
assert all(star(24,s) == 1 and K(24,s,5) < 30 for s in range(ln(24)))
rc = show((4 * pi) ** 3 / 3 * sum(CP(s) * sum(CQ(t) * gr(18,s,24,t) for t in range(ln(24))) for s in range(ln(18))) / np)
@table(ln(25))
def CQw(t: Nat) -> Real:
    return (1) * (CQ(sc(24,25,0,222322,0,0,t)) if sc(24,25,0,222322,0,0,t) < ln(24) else 0)
assert all(cv(24,25,0,222322,0,0,s) == 1 for s in range(ln(24)))
assert all(star(25,s) == 1 and K(25,s,5) < 30 for s in range(ln(25)))
assert all(0 < K(25,s,3) and 0 < K(25,s,4) for s in range(ln(25)))
nQw = show((4 * pi) ** 3 / 3 * sum(CQw(s) * sum(CQw(t) * gr(25,s,25,t) for t in range(ln(25))) for s in range(ln(25))) / np)
@table(ln(26))
def CQ0(t: Nat) -> Real:
    return (1) * (CQw(sc(25,26,0,322222,0,0,t)) if sc(25,26,0,322222,0,0,t) < ln(25) else 0)
assert all(cv(25,26,0,322222,0,0,s) == 1 for s in range(ln(25)))
assert all(star(26,s) == 1 and K(26,s,5) < 30 for s in range(ln(26)))
assert all(0 < K(26,s,3) and 0 < K(26,s,4) for s in range(ln(26)))
nQ0 = show((4 * pi) ** 3 / 3 * sum(CQ0(s) * sum(CQ0(t) * gr(26,s,26,t) for t in range(ln(26))) for s in range(ln(26))) / np)
@table(ln(27))
def CQ1(t: Nat) -> Real:
    return (1) * (CQw(sc(25,27,0,232222,0,0,t)) if sc(25,27,0,232222,0,0,t) < ln(25) else 0)
assert all(cv(25,27,0,232222,0,0,s) == 1 for s in range(ln(25)))
assert all(star(27,s) == 1 and K(27,s,5) < 30 for s in range(ln(27)))
assert all(0 < K(27,s,3) and 0 < K(27,s,4) for s in range(ln(27)))
nQ1 = show((4 * pi) ** 3 / 3 * sum(CQ1(s) * sum(CQ1(t) * gr(27,s,27,t) for t in range(ln(27))) for s in range(ln(27))) / np)
@table(ln(28))
def Cc(t: Nat) -> Real:
    return (1) * (CP(sc(18,28,0,222222,0,0,t)) if sc(18,28,0,222222,0,0,t) < ln(18) else 0) + (-1) * (CS(sc(16,28,0,222222,0,0,t)) if sc(16,28,0,222222,0,0,t) < ln(16) else 0)
assert all(cv(18,28,0,222222,0,0,s) == 1 for s in range(ln(18)))
assert all(cv(16,28,0,222222,0,0,s) == 1 for s in range(ln(16)))
assert all(star(28,s) == 1 and K(28,s,5) < 30 for s in range(ln(28)))
assert all(0 < K(28,s,3) and 0 < K(28,s,4) for s in range(ln(28)))
nc = show((4 * pi) ** 3 / 3 * sum(Cc(s) * sum(Cc(t) * gr(28,s,28,t) for t in range(ln(28))) for s in range(ln(28))) / np)
@table(ln(29))
def Ccl0(t: Nat) -> Real:
    return sum((lv(28,o,sc(28,29,lq(o),lc(o),0,0,t)) * Cc(sc(28,29,lq(o),lc(o),0,0,t)) if sc(28,29,lq(o),lc(o),0,0,t) < ln(28) else 0) for o in range(14))
assert all(cv(28,29,lq(o),lc(o),0,0,s) == 1 or lv(28,o,s) == 0 for o in range(14) for s in range(ln(28)))
assert all(K(28,s,9) < 3 for s in range(ln(28)))
assert all((1 - K(29,s,0)) + (1 - K(29,s,1)) + (1 - K(29,s,2)) + (1 - K(29,s,3)) + (1 - K(29,s,4)) + (1 - K(29,s,5)) <= 2 and (700 <= K(29,s,6) and 700 <= K(29,s,7) and 700 <= K(29,s,8)) for s in range(ln(29)))
assert all(star(29,s) == 1 and K(29,s,5) < 30 for s in range(ln(29)))
kc = show((4 * pi) ** 3 / 3 * sum(Cc(s) * sum(Ccl0(t) * gr(28,s,29,t) for t in range(ln(29))) for s in range(ln(28))) / np)
@table(ln(30))
def CPa(t: Nat) -> Real:
    return (1) * (CP(sc(18,30,0,322222,0,0,t)) if sc(18,30,0,322222,0,0,t) < ln(18) else 0)
assert all(cv(18,30,0,322222,0,0,s) == 1 for s in range(ln(18)))
assert all(star(30,s) == 1 and K(30,s,5) < 30 for s in range(ln(30)))
assert all(0 < K(30,s,3) and 0 < K(30,s,4) for s in range(ln(30)))
nPa = show((4 * pi) ** 3 / 3 * sum(CPa(s) * sum(CPa(t) * gr(30,s,30,t) for t in range(ln(30))) for s in range(ln(30))) / np)
@table(ln(31))
def CPal0(t: Nat) -> Real:
    return sum((lv(30,o,sc(30,31,lq(o),lc(o),0,0,t)) * CPa(sc(30,31,lq(o),lc(o),0,0,t)) if sc(30,31,lq(o),lc(o),0,0,t) < ln(30) else 0) for o in range(14))
assert all(cv(30,31,lq(o),lc(o),0,0,s) == 1 or lv(30,o,s) == 0 for o in range(14) for s in range(ln(30)))
assert all(K(30,s,9) < 3 for s in range(ln(30)))
assert all((1 - K(31,s,0)) + (1 - K(31,s,1)) + (1 - K(31,s,2)) + (1 - K(31,s,3)) + (1 - K(31,s,4)) + (1 - K(31,s,5)) <= 2 and (700 <= K(31,s,6) and 700 <= K(31,s,7) and 700 <= K(31,s,8)) for s in range(ln(31)))
assert all(star(31,s) == 1 and K(31,s,5) < 30 for s in range(ln(31)))
kPa = show((4 * pi) ** 3 / 3 * sum(CPa(s) * sum(CPal0(t) * gr(30,s,31,t) for t in range(ln(31))) for s in range(ln(30))) / np)
@table(ln(32))
def CPb0(t: Nat) -> Real:
    return (1) * (CPa(sc(30,32,0,322222,0,0,t)) if sc(30,32,0,322222,0,0,t) < ln(30) else 0)
assert all(cv(30,32,0,322222,0,0,s) == 1 for s in range(ln(30)))
@table(ln(33))
def CPb0l0(t: Nat) -> Real:
    return sum((lv(32,o,sc(32,33,lq(o),lc(o),0,0,t)) * CPb0(sc(32,33,lq(o),lc(o),0,0,t)) if sc(32,33,lq(o),lc(o),0,0,t) < ln(32) else 0) for o in range(14))
assert all(cv(32,33,lq(o),lc(o),0,0,s) == 1 or lv(32,o,s) == 0 for o in range(14) for s in range(ln(32)))
assert all(K(32,s,9) < 3 for s in range(ln(32)))
assert all((1 - K(33,s,0)) + (1 - K(33,s,1)) + (1 - K(33,s,2)) + (1 - K(33,s,3)) + (1 - K(33,s,4)) + (1 - K(33,s,5)) <= 2 and (700 <= K(33,s,6) and 700 <= K(33,s,7) and 700 <= K(33,s,8)) for s in range(ln(33)))
assert all(star(32,s) == 1 and K(32,s,5) < 30 for s in range(ln(32)))
assert all(star(33,s) == 1 and K(33,s,5) < 30 for s in range(ln(33)))
assert all(0 < K(32,s,3) and 0 < K(32,s,4) for s in range(ln(32)))
kPb0 = show((4 * pi) ** 3 / 3 * sum(CPb0(s) * sum(CPb0l0(t) * gr(32,s,33,t) for t in range(ln(33))) for s in range(ln(32))) / np)
@table(ln(34))
def CPb1(t: Nat) -> Real:
    return (1) * (CPa(sc(30,34,0,232222,0,0,t)) if sc(30,34,0,232222,0,0,t) < ln(30) else 0)
assert all(cv(30,34,0,232222,0,0,s) == 1 for s in range(ln(30)))
@table(ln(35))
def CPb1l0(t: Nat) -> Real:
    return sum((lv(34,o,sc(34,35,lq(o),lc(o),0,0,t)) * CPb1(sc(34,35,lq(o),lc(o),0,0,t)) if sc(34,35,lq(o),lc(o),0,0,t) < ln(34) else 0) for o in range(14))
assert all(cv(34,35,lq(o),lc(o),0,0,s) == 1 or lv(34,o,s) == 0 for o in range(14) for s in range(ln(34)))
assert all(K(34,s,9) < 3 for s in range(ln(34)))
assert all((1 - K(35,s,0)) + (1 - K(35,s,1)) + (1 - K(35,s,2)) + (1 - K(35,s,3)) + (1 - K(35,s,4)) + (1 - K(35,s,5)) <= 2 and (700 <= K(35,s,6) and 700 <= K(35,s,7) and 700 <= K(35,s,8)) for s in range(ln(35)))
assert all(star(34,s) == 1 and K(34,s,5) < 30 for s in range(ln(34)))
assert all(star(35,s) == 1 and K(35,s,5) < 30 for s in range(ln(35)))
assert all(0 < K(34,s,3) and 0 < K(34,s,4) for s in range(ln(34)))
kPb1 = show((4 * pi) ** 3 / 3 * sum(CPb1(s) * sum(CPb1l0(t) * gr(34,s,35,t) for t in range(ln(35))) for s in range(ln(34))) / np)
@table(ln(36))
def CA0(t: Nat) -> Real:
    return (1) * (CA0b(sc(2,36,0,222222,0,0,t)) if sc(2,36,0,222222,0,0,t) < ln(2) else 0) + (1) * (CA0b(sc(2,36,1,222222,0,0,t)) if sc(2,36,1,222222,0,0,t) < ln(2) else 0)
assert all(cv(2,36,0,222222,0,0,s) == 1 for s in range(ln(2)))
assert all(cv(2,36,1,222222,0,0,s) == 1 for s in range(ln(2)))
@table(ln(37))
def CD0(t: Nat) -> Real:
    return (1) * (CP(sc(18,37,0,222222,0,0,t)) if sc(18,37,0,222222,0,0,t) < ln(18) else 0) + (-1) * (CA0(sc(36,37,0,222222,0,0,t)) if sc(36,37,0,222222,0,0,t) < ln(36) else 0)
assert all(cv(18,37,0,222222,0,0,s) == 1 for s in range(ln(18)))
assert all(cv(36,37,0,222222,0,0,s) == 1 for s in range(ln(36)))
@table(ln(38))
def CD1(t: Nat) -> Real:
    return (1) * (CP(sc(18,38,0,222222,0,0,t)) if sc(18,38,0,222222,0,0,t) < ln(18) else 0) + (-1) * (CA1(sc(3,38,0,222222,0,0,t)) if sc(3,38,0,222222,0,0,t) < ln(3) else 0)
assert all(cv(18,38,0,222222,0,0,s) == 1 for s in range(ln(18)))
assert all(cv(3,38,0,222222,0,0,s) == 1 for s in range(ln(3)))
@table(ln(39))
def CD2(t: Nat) -> Real:
    return (1) * (CP(sc(18,39,0,222222,0,0,t)) if sc(18,39,0,222222,0,0,t) < ln(18) else 0) + (-1) * (CA2(sc(4,39,0,222222,0,0,t)) if sc(4,39,0,222222,0,0,t) < ln(4) else 0)
assert all(cv(18,39,0,222222,0,0,s) == 1 for s in range(ln(18)))
assert all(cv(4,39,0,222222,0,0,s) == 1 for s in range(ln(4)))
@table(ln(40))
def CDa(t: Nat) -> Real:
    return (1) * (CP(sc(18,40,0,222222,0,0,t)) if sc(18,40,0,222222,0,0,t) < ln(18) else 0) + (-1) * (CAa(sc(1,40,0,222222,0,0,t)) if sc(1,40,0,222222,0,0,t) < ln(1) else 0)
assert all(cv(18,40,0,222222,0,0,s) == 1 for s in range(ln(18)))
assert all(cv(1,40,0,222222,0,0,s) == 1 for s in range(ln(1)))
@table(ln(41))
def CD0l0(t: Nat) -> Real:
    return sum((lv(37,o,sc(37,41,lq(o),lc(o),0,0,t)) * CD0(sc(37,41,lq(o),lc(o),0,0,t)) if sc(37,41,lq(o),lc(o),0,0,t) < ln(37) else 0) for o in range(14))
assert all(cv(37,41,lq(o),lc(o),0,0,s) == 1 or lv(37,o,s) == 0 for o in range(14) for s in range(ln(37)))
assert all(K(37,s,9) < 3 for s in range(ln(37)))
assert all((1 - K(41,s,0)) + (1 - K(41,s,1)) + (1 - K(41,s,2)) + (1 - K(41,s,3)) + (1 - K(41,s,4)) + (1 - K(41,s,5)) <= 2 and (700 <= K(41,s,6) and 700 <= K(41,s,7) and 700 <= K(41,s,8)) for s in range(ln(41)))
assert all(star(37,s) == 1 and K(37,s,5) < 30 for s in range(ln(37)))
assert all(star(41,s) == 1 and K(41,s,5) < 30 for s in range(ln(41)))
assert all(0 < K(37,s,3) and 0 < K(37,s,4) for s in range(ln(37)))
kD0 = show((4 * pi) ** 3 / 3 * sum(CD0(s) * sum(CD0l0(t) * gr(37,s,41,t) for t in range(ln(41))) for s in range(ln(37))) / np)
@table(ln(42))
def CD1l0(t: Nat) -> Real:
    return sum((lv(38,o,sc(38,42,lq(o),lc(o),0,0,t)) * CD1(sc(38,42,lq(o),lc(o),0,0,t)) if sc(38,42,lq(o),lc(o),0,0,t) < ln(38) else 0) for o in range(14))
assert all(cv(38,42,lq(o),lc(o),0,0,s) == 1 or lv(38,o,s) == 0 for o in range(14) for s in range(ln(38)))
assert all(K(38,s,9) < 3 for s in range(ln(38)))
assert all((1 - K(42,s,0)) + (1 - K(42,s,1)) + (1 - K(42,s,2)) + (1 - K(42,s,3)) + (1 - K(42,s,4)) + (1 - K(42,s,5)) <= 2 and (700 <= K(42,s,6) and 700 <= K(42,s,7) and 700 <= K(42,s,8)) for s in range(ln(42)))
assert all(star(38,s) == 1 and K(38,s,5) < 30 for s in range(ln(38)))
assert all(star(42,s) == 1 and K(42,s,5) < 30 for s in range(ln(42)))
assert all(0 < K(38,s,3) and 0 < K(38,s,4) for s in range(ln(38)))
kD1 = show((4 * pi) ** 3 / 3 * sum(CD1(s) * sum(CD1l0(t) * gr(38,s,42,t) for t in range(ln(42))) for s in range(ln(38))) / np)
nD1 = show((4 * pi) ** 3 / 3 * sum(CD1(s) * sum(CD1(t) * gr(38,s,38,t) for t in range(ln(38))) for s in range(ln(38))) / np)
assert all(star(39,s) == 1 and K(39,s,5) < 30 for s in range(ln(39)))
assert all(0 < K(39,s,3) and 0 < K(39,s,4) for s in range(ln(39)))
nD2 = show((4 * pi) ** 3 / 3 * sum(CD2(s) * sum(CD2(t) * gr(39,s,39,t) for t in range(ln(39))) for s in range(ln(39))) / np)
@table(ln(43))
def CDu(t: Nat) -> Real:
    return (3) * (CDa(sc(40,43,0,222322,0,0,t)) if sc(40,43,0,222322,0,0,t) < ln(40) else 0) + (1) * (CDa(sc(40,43,0,322322,0,0,t)) if sc(40,43,0,322322,0,0,t) < ln(40) else 0) + (1) * (CDa(sc(40,43,0,232322,0,0,t)) if sc(40,43,0,232322,0,0,t) < ln(40) else 0)
assert all(cv(40,43,0,222322,0,0,s) == 1 for s in range(ln(40)))
assert all(cv(40,43,0,322322,0,0,s) == 1 for s in range(ln(40)))
assert all(cv(40,43,0,232322,0,0,s) == 1 for s in range(ln(40)))
assert all(star(43,s) == 1 and K(43,s,5) < 30 for s in range(ln(43)))
assert all(0 < K(43,s,3) and 0 < K(43,s,4) for s in range(ln(43)))
nDu = show((4 * pi) ** 3 / 3 * sum(CDu(s) * sum(CDu(t) * gr(43,s,43,t) for t in range(ln(43))) for s in range(ln(43))) / np)
@table(ln(44))
def CDv(t: Nat) -> Real:
    return (3) * (CDa(sc(40,44,0,322222,0,0,t)) if sc(40,44,0,322222,0,0,t) < ln(40) else 0) + (2) * (CDa(sc(40,44,0,422222,0,0,t)) if sc(40,44,0,422222,0,0,t) < ln(40) else 0) + (1) * (CDa(sc(40,44,0,332222,0,0,t)) if sc(40,44,0,332222,0,0,t) < ln(40) else 0)
assert all(cv(40,44,0,322222,0,0,s) == 1 for s in range(ln(40)))
assert all(cv(40,44,0,422222,0,0,s) == 1 for s in range(ln(40)))
assert all(cv(40,44,0,332222,0,0,s) == 1 for s in range(ln(40)))
assert all(star(44,s) == 1 and K(44,s,5) < 30 for s in range(ln(44)))
assert all(0 < K(44,s,3) and 0 < K(44,s,4) for s in range(ln(44)))
nDv = show((4 * pi) ** 3 / 3 * sum(CDv(s) * sum(CDv(t) * gr(44,s,44,t) for t in range(ln(44))) for s in range(ln(44))) / np)
@table(ln(45))
def CF(t: Nat) -> Real:
    return sum(fc(o) * (CS(sc(16,45,0,222222,fk(o),fd(o),t)) if sc(16,45,0,222222,fk(o),fd(o),t) < ln(16) else 0) for o in range(par(10)))
assert all(cv(16,45,0,222222,fk(o),fd(o),s) == 1 for o in range(par(10)) for s in range(ln(16)))
assert all(star(45,s) == 1 and K(45,s,5) < 30 for s in range(ln(45)))
assert all(0 < K(45,s,3) and 0 < K(45,s,4) for s in range(ln(45)))
nF = show((4 * pi) ** 3 / 3 * sum(CF(s) * sum(CF(t) * gr(45,s,45,t) for t in range(ln(45))) for s in range(ln(45))))
@table(ln(46))
def CFl2a(t: Nat) -> Real:
    return (CF(sc(45,46,2,222222,0,0,t)) if sc(45,46,2,222222,0,0,t) < ln(45) else 0)
assert all(cv(45,46,2,222222,0,0,s) == 1 for s in range(ln(45)))
@table(ln(47))
def CFl2b(t: Nat) -> Real:
    return sum((lv(46,o,sc(46,47,lq(o),lc(o),0,0,t)) * CFl2a(sc(46,47,lq(o),lc(o),0,0,t)) if sc(46,47,lq(o),lc(o),0,0,t) < ln(46) else 0) for o in range(14))
assert all(cv(46,47,lq(o),lc(o),0,0,s) == 1 or lv(46,o,s) == 0 for o in range(14) for s in range(ln(46)))
assert all(K(46,s,9) < 3 for s in range(ln(46)))
@table(ln(48))
def CFl2(t: Nat) -> Real:
    return (CFl2b(sc(47,48,2,222222,0,0,t)) if sc(47,48,2,222222,0,0,t) < ln(47) else 0)
assert all(cv(47,48,2,222222,0,0,s) == 1 for s in range(ln(47)))
assert all((1 - K(48,s,0)) + (1 - K(48,s,1)) + (1 - K(48,s,2)) + (1 - K(48,s,3)) + (1 - K(48,s,4)) + (1 - K(48,s,5)) <= 2 and (700 <= K(48,s,6) and 700 <= K(48,s,7) and 700 <= K(48,s,8)) for s in range(ln(48)))
assert all(star(48,s) == 1 and K(48,s,5) < 30 for s in range(ln(48)))
kF = show((4 * pi) ** 3 / 3 * sum(CF(s) * sum(CFl2(t) * gr(45,s,48,t) for t in range(ln(48))) for s in range(ln(45))))
@table(ln(49))
def CFm(t: Nat) -> Real:
    return (1) * (CF(sc(45,49,0,221222,0,0,t)) if sc(45,49,0,221222,0,0,t) < ln(45) else 0)
assert all(cv(45,49,0,221222,0,0,s) == 1 for s in range(ln(45)))
assert all(star(49,s) == 1 and K(49,s,5) < 30 for s in range(ln(49)))
assert all(0 < K(49,s,3) and 0 < K(49,s,4) for s in range(ln(49)))
nFm = show((4 * pi) ** 3 / 3 * sum(CFm(s) * sum(CFm(t) * gr(49,s,49,t) for t in range(ln(49))) for s in range(ln(49))))
@table(ln(50))
def CFh(t: Nat) -> Real:
    return (-1/2) * (CFl2(sc(48,50,0,222222,0,0,t)) if sc(48,50,0,222222,0,0,t) < ln(48) else 0) + (-47/49) * (CF(sc(45,50,0,221222,0,0,t)) if sc(45,50,0,221222,0,0,t) < ln(45) else 0) + (-eps) * (CF(sc(45,50,0,222222,0,0,t)) if sc(45,50,0,222222,0,0,t) < ln(45) else 0)
assert all(cv(48,50,0,222222,0,0,s) == 1 for s in range(ln(48)))
assert all(cv(45,50,0,221222,0,0,s) == 1 for s in range(ln(45)))
assert all(cv(45,50,0,222222,0,0,s) == 1 for s in range(ln(45)))
@table(ln(51))
def CFw(t: Nat) -> Real:
    return (1) * (CFh(sc(50,51,0,222222,0,0,t)) if sc(50,51,0,222222,0,0,t) < ln(50) else 0) + (1/3) * (CFh(sc(50,51,0,223222,0,0,t)) if sc(50,51,0,223222,0,0,t) < ln(50) else 0)
assert all(cv(50,51,0,222222,0,0,s) == 1 for s in range(ln(50)))
assert all(cv(50,51,0,223222,0,0,s) == 1 for s in range(ln(50)))
assert all(star(51,s) == 1 and K(51,s,5) < 30 for s in range(ln(51)))
assert all(0 < K(51,s,3) and 0 < K(51,s,4) for s in range(ln(51)))
nFw = show((4 * pi) ** 3 / 3 * sum(CFw(s) * sum(CFw(t) * gr(51,s,51,t) for t in range(ln(51))) for s in range(ln(51))))
@table(ln(52))
def CAaf(t: Nat) -> Real:
    return sum(fc(o) * (CAa(sc(1,52,0,222222,fk(o),fd(o),t)) if sc(1,52,0,222222,fk(o),fd(o),t) < ln(1) else 0) for o in range(par(10)))
assert all(cv(1,52,0,222222,fk(o),fd(o),s) == 1 for o in range(par(10)) for s in range(ln(1)))
@table(ln(53))
def CAafl2a(t: Nat) -> Real:
    return (CAaf(sc(52,53,2,222222,0,0,t)) if sc(52,53,2,222222,0,0,t) < ln(52) else 0)
assert all(cv(52,53,2,222222,0,0,s) == 1 for s in range(ln(52)))
@table(ln(54))
def CAafl2b(t: Nat) -> Real:
    return sum((lv(53,o,sc(53,54,lq(o),lc(o),0,0,t)) * CAafl2a(sc(53,54,lq(o),lc(o),0,0,t)) if sc(53,54,lq(o),lc(o),0,0,t) < ln(53) else 0) for o in range(14))
assert all(cv(53,54,lq(o),lc(o),0,0,s) == 1 or lv(53,o,s) == 0 for o in range(14) for s in range(ln(53)))
assert all(K(53,s,9) < 3 for s in range(ln(53)))
@table(ln(55))
def CAafl2(t: Nat) -> Real:
    return (CAafl2b(sc(54,55,2,222222,0,0,t)) if sc(54,55,2,222222,0,0,t) < ln(54) else 0)
assert all(cv(54,55,2,222222,0,0,s) == 1 for s in range(ln(54)))
assert all((1 - K(55,s,0)) + (1 - K(55,s,1)) + (1 - K(55,s,2)) + (1 - K(55,s,3)) + (1 - K(55,s,4)) + (1 - K(55,s,5)) <= 2 and (700 <= K(55,s,6) and 700 <= K(55,s,7) and 700 <= K(55,s,8)) for s in range(ln(55)))
@table(ln(56))
def CAah(t: Nat) -> Real:
    return (-1/2) * (CAafl2(sc(55,56,0,222222,0,0,t)) if sc(55,56,0,222222,0,0,t) < ln(55) else 0) + (-1) * (CAaf(sc(52,56,0,221222,0,0,t)) if sc(52,56,0,221222,0,0,t) < ln(52) else 0) + (-eps) * (CAaf(sc(52,56,0,222222,0,0,t)) if sc(52,56,0,222222,0,0,t) < ln(52) else 0) + (2/49) * (CAaf(sc(52,56,0,222212,0,0,t)) if sc(52,56,0,222212,0,0,t) < ln(52) else 0)
assert all(cv(55,56,0,222222,0,0,s) == 1 for s in range(ln(55)))
assert all(cv(52,56,0,221222,0,0,s) == 1 for s in range(ln(52)))
assert all(cv(52,56,0,222222,0,0,s) == 1 for s in range(ln(52)))
assert all(cv(52,56,0,222212,0,0,s) == 1 for s in range(ln(52)))
@table(ln(57))
def CDaf(t: Nat) -> Real:
    return sum(fc(o) * (CDa(sc(40,57,0,222222,fk(o),fd(o),t)) if sc(40,57,0,222222,fk(o),fd(o),t) < ln(40) else 0) for o in range(par(10)))
assert all(cv(40,57,0,222222,fk(o),fd(o),s) == 1 for o in range(par(10)) for s in range(ln(40)))
@table(ln(58))
def CDafl2a(t: Nat) -> Real:
    return (CDaf(sc(57,58,2,222222,0,0,t)) if sc(57,58,2,222222,0,0,t) < ln(57) else 0)
assert all(cv(57,58,2,222222,0,0,s) == 1 for s in range(ln(57)))
@table(ln(59))
def CDafl2b(t: Nat) -> Real:
    return sum((lv(58,o,sc(58,59,lq(o),lc(o),0,0,t)) * CDafl2a(sc(58,59,lq(o),lc(o),0,0,t)) if sc(58,59,lq(o),lc(o),0,0,t) < ln(58) else 0) for o in range(14))
assert all(cv(58,59,lq(o),lc(o),0,0,s) == 1 or lv(58,o,s) == 0 for o in range(14) for s in range(ln(58)))
assert all(K(58,s,9) < 3 for s in range(ln(58)))
@table(ln(60))
def CDafl2(t: Nat) -> Real:
    return (CDafl2b(sc(59,60,2,222222,0,0,t)) if sc(59,60,2,222222,0,0,t) < ln(59) else 0)
assert all(cv(59,60,2,222222,0,0,s) == 1 for s in range(ln(59)))
assert all((1 - K(60,s,0)) + (1 - K(60,s,1)) + (1 - K(60,s,2)) + (1 - K(60,s,3)) + (1 - K(60,s,4)) + (1 - K(60,s,5)) <= 2 and (700 <= K(60,s,6) and 700 <= K(60,s,7) and 700 <= K(60,s,8)) for s in range(ln(60)))
@table(ln(61))
def CDah(t: Nat) -> Real:
    return (-1/2) * (CDafl2(sc(60,61,0,222222,0,0,t)) if sc(60,61,0,222222,0,0,t) < ln(60) else 0) + (-1) * (CDaf(sc(57,61,0,221222,0,0,t)) if sc(57,61,0,221222,0,0,t) < ln(57) else 0) + (-eps) * (CDaf(sc(57,61,0,222222,0,0,t)) if sc(57,61,0,222222,0,0,t) < ln(57) else 0) + (2/49) * (CDaf(sc(57,61,0,222212,0,0,t)) if sc(57,61,0,222212,0,0,t) < ln(57) else 0)
assert all(cv(60,61,0,222222,0,0,s) == 1 for s in range(ln(60)))
assert all(cv(57,61,0,221222,0,0,s) == 1 for s in range(ln(57)))
assert all(cv(57,61,0,222222,0,0,s) == 1 for s in range(ln(57)))
assert all(cv(57,61,0,222212,0,0,s) == 1 for s in range(ln(57)))
@table(ln(62))
def CA0f(t: Nat) -> Real:
    return sum(fc(o) * (CA0(sc(36,62,0,222222,fk(o),fd(o),t)) if sc(36,62,0,222222,fk(o),fd(o),t) < ln(36) else 0) for o in range(par(10)))
assert all(cv(36,62,0,222222,fk(o),fd(o),s) == 1 for o in range(par(10)) for s in range(ln(36)))
@table(ln(63))
def CT0(t: Nat) -> Real:
    return (1) * (CA0f(sc(62,63,0,222222,0,0,t)) if sc(62,63,0,222222,0,0,t) < ln(62) else 0) + (-1/2) * (CA0f(sc(62,63,2,222222,0,0,t)) if sc(62,63,2,222222,0,0,t) < ln(62) else 0) + (-1/2) * (CA0f(sc(62,63,3,222222,0,0,t)) if sc(62,63,3,222222,0,0,t) < ln(62) else 0)
assert all(cv(62,63,0,222222,0,0,s) == 1 for s in range(ln(62)))
assert all(cv(62,63,2,222222,0,0,s) == 1 for s in range(ln(62)))
assert all(cv(62,63,3,222222,0,0,s) == 1 for s in range(ln(62)))
assert all(star(63,s) == 1 and K(63,s,5) < 30 for s in range(ln(63)))
assert all(star(61,s) == 1 and K(61,s,5) < 30 for s in range(ln(61)))
assert all(0 < K(63,s,3) and 0 < K(63,s,4) for s in range(ln(63)))
dv = show((4 * pi) ** 3 / 3 * sum(CT0(s) * sum(CDah(t) * gr(63,s,61,t) for t in range(ln(61))) for s in range(ln(63))))
@table(ln(64))
def CXL(t: Nat) -> Real:
    return (1) * (CXA(sc(5,64,0,222222,0,0,t)) if sc(5,64,0,222222,0,0,t) < ln(5) else 0) + (1) * (CXB(sc(6,64,0,222222,0,0,t)) if sc(6,64,0,222222,0,0,t) < ln(6) else 0)
assert all(cv(5,64,0,222222,0,0,s) == 1 for s in range(ln(5)))
assert all(cv(6,64,0,222222,0,0,s) == 1 for s in range(ln(6)))
@table(ln(65))
def CXLl0(t: Nat) -> Real:
    return sum((lv(64,o,sc(64,65,lq(o),lc(o),0,0,t)) * CXL(sc(64,65,lq(o),lc(o),0,0,t)) if sc(64,65,lq(o),lc(o),0,0,t) < ln(64) else 0) for o in range(14))
assert all(cv(64,65,lq(o),lc(o),0,0,s) == 1 or lv(64,o,s) == 0 for o in range(14) for s in range(ln(64)))
assert all(K(64,s,9) < 3 for s in range(ln(64)))
assert all((1 - K(65,s,0)) + (1 - K(65,s,1)) + (1 - K(65,s,2)) + (1 - K(65,s,3)) + (1 - K(65,s,4)) + (1 - K(65,s,5)) <= 2 and (700 <= K(65,s,6) and 700 <= K(65,s,7) and 700 <= K(65,s,8)) for s in range(ln(65)))
@table(ln(66))
def CXLl1a(t: Nat) -> Real:
    return (CXL(sc(64,66,1,222222,0,0,t)) if sc(64,66,1,222222,0,0,t) < ln(64) else 0)
assert all(cv(64,66,1,222222,0,0,s) == 1 for s in range(ln(64)))
@table(ln(67))
def CXLl1b(t: Nat) -> Real:
    return sum((lv(66,o,sc(66,67,lq(o),lc(o),0,0,t)) * CXLl1a(sc(66,67,lq(o),lc(o),0,0,t)) if sc(66,67,lq(o),lc(o),0,0,t) < ln(66) else 0) for o in range(14))
assert all(cv(66,67,lq(o),lc(o),0,0,s) == 1 or lv(66,o,s) == 0 for o in range(14) for s in range(ln(66)))
assert all(K(66,s,9) < 3 for s in range(ln(66)))
@table(ln(68))
def CXLl1(t: Nat) -> Real:
    return (CXLl1b(sc(67,68,1,222222,0,0,t)) if sc(67,68,1,222222,0,0,t) < ln(67) else 0)
assert all(cv(67,68,1,222222,0,0,s) == 1 for s in range(ln(67)))
assert all((1 - K(68,s,0)) + (1 - K(68,s,1)) + (1 - K(68,s,2)) + (1 - K(68,s,3)) + (1 - K(68,s,4)) + (1 - K(68,s,5)) <= 2 and (700 <= K(68,s,6) and 700 <= K(68,s,7) and 700 <= K(68,s,8)) for s in range(ln(68)))
@table(ln(69))
def CXLl2a(t: Nat) -> Real:
    return (CXL(sc(64,69,2,222222,0,0,t)) if sc(64,69,2,222222,0,0,t) < ln(64) else 0)
assert all(cv(64,69,2,222222,0,0,s) == 1 for s in range(ln(64)))
@table(ln(70))
def CXLl2b(t: Nat) -> Real:
    return sum((lv(69,o,sc(69,70,lq(o),lc(o),0,0,t)) * CXLl2a(sc(69,70,lq(o),lc(o),0,0,t)) if sc(69,70,lq(o),lc(o),0,0,t) < ln(69) else 0) for o in range(14))
assert all(cv(69,70,lq(o),lc(o),0,0,s) == 1 or lv(69,o,s) == 0 for o in range(14) for s in range(ln(69)))
assert all(K(69,s,9) < 3 for s in range(ln(69)))
@table(ln(71))
def CXLl2(t: Nat) -> Real:
    return (CXLl2b(sc(70,71,2,222222,0,0,t)) if sc(70,71,2,222222,0,0,t) < ln(70) else 0)
assert all(cv(70,71,2,222222,0,0,s) == 1 for s in range(ln(70)))
assert all((1 - K(71,s,0)) + (1 - K(71,s,1)) + (1 - K(71,s,2)) + (1 - K(71,s,3)) + (1 - K(71,s,4)) + (1 - K(71,s,5)) <= 2 and (700 <= K(71,s,6) and 700 <= K(71,s,7) and 700 <= K(71,s,8)) for s in range(ln(71)))
@table(ln(72))
def CXLh(t: Nat) -> Real:
    return (-1/2) * (CXLl0(sc(65,72,0,222222,0,0,t)) if sc(65,72,0,222222,0,0,t) < ln(65) else 0) + (-1/2) * (CXLl1(sc(68,72,0,222222,0,0,t)) if sc(68,72,0,222222,0,0,t) < ln(68) else 0) + (-1/2) * (CXLl2(sc(71,72,0,222222,0,0,t)) if sc(71,72,0,222222,0,0,t) < ln(71) else 0) + (-1) * (CXL(sc(64,72,0,122222,0,0,t)) if sc(64,72,0,122222,0,0,t) < ln(64) else 0) + (-1) * (CXL(sc(64,72,0,212222,0,0,t)) if sc(64,72,0,212222,0,0,t) < ln(64) else 0) + (-1) * (CXL(sc(64,72,0,221222,0,0,t)) if sc(64,72,0,221222,0,0,t) < ln(64) else 0) + (-Ec-eps) * (CXL(sc(64,72,0,222222,0,0,t)) if sc(64,72,0,222222,0,0,t) < ln(64) else 0)
assert all(cv(65,72,0,222222,0,0,s) == 1 for s in range(ln(65)))
assert all(cv(68,72,0,222222,0,0,s) == 1 for s in range(ln(68)))
assert all(cv(71,72,0,222222,0,0,s) == 1 for s in range(ln(71)))
assert all(cv(64,72,0,122222,0,0,s) == 1 for s in range(ln(64)))
assert all(cv(64,72,0,212222,0,0,s) == 1 for s in range(ln(64)))
assert all(cv(64,72,0,221222,0,0,s) == 1 for s in range(ln(64)))
assert all(cv(64,72,0,222222,0,0,s) == 1 for s in range(ln(64)))
@table(ln(73))
def CXR(t: Nat) -> Real:
    return (1) * (CXC(sc(7,73,0,222222,0,0,t)) if sc(7,73,0,222222,0,0,t) < ln(7) else 0) + (1) * (CXD(sc(8,73,0,222222,0,0,t)) if sc(8,73,0,222222,0,0,t) < ln(8) else 0)
assert all(cv(7,73,0,222222,0,0,s) == 1 for s in range(ln(7)))
assert all(cv(8,73,0,222222,0,0,s) == 1 for s in range(ln(8)))
@table(ln(74))
def CXRl0(t: Nat) -> Real:
    return sum((lv(73,o,sc(73,74,lq(o),lc(o),0,0,t)) * CXR(sc(73,74,lq(o),lc(o),0,0,t)) if sc(73,74,lq(o),lc(o),0,0,t) < ln(73) else 0) for o in range(14))
assert all(cv(73,74,lq(o),lc(o),0,0,s) == 1 or lv(73,o,s) == 0 for o in range(14) for s in range(ln(73)))
assert all(K(73,s,9) < 3 for s in range(ln(73)))
assert all((1 - K(74,s,0)) + (1 - K(74,s,1)) + (1 - K(74,s,2)) + (1 - K(74,s,3)) + (1 - K(74,s,4)) + (1 - K(74,s,5)) <= 2 and (700 <= K(74,s,6) and 700 <= K(74,s,7) and 700 <= K(74,s,8)) for s in range(ln(74)))
@table(ln(75))
def CXRl1a(t: Nat) -> Real:
    return (CXR(sc(73,75,1,222222,0,0,t)) if sc(73,75,1,222222,0,0,t) < ln(73) else 0)
assert all(cv(73,75,1,222222,0,0,s) == 1 for s in range(ln(73)))
@table(ln(76))
def CXRl1b(t: Nat) -> Real:
    return sum((lv(75,o,sc(75,76,lq(o),lc(o),0,0,t)) * CXRl1a(sc(75,76,lq(o),lc(o),0,0,t)) if sc(75,76,lq(o),lc(o),0,0,t) < ln(75) else 0) for o in range(14))
assert all(cv(75,76,lq(o),lc(o),0,0,s) == 1 or lv(75,o,s) == 0 for o in range(14) for s in range(ln(75)))
assert all(K(75,s,9) < 3 for s in range(ln(75)))
@table(ln(77))
def CXRl1(t: Nat) -> Real:
    return (CXRl1b(sc(76,77,1,222222,0,0,t)) if sc(76,77,1,222222,0,0,t) < ln(76) else 0)
assert all(cv(76,77,1,222222,0,0,s) == 1 for s in range(ln(76)))
assert all((1 - K(77,s,0)) + (1 - K(77,s,1)) + (1 - K(77,s,2)) + (1 - K(77,s,3)) + (1 - K(77,s,4)) + (1 - K(77,s,5)) <= 2 and (700 <= K(77,s,6) and 700 <= K(77,s,7) and 700 <= K(77,s,8)) for s in range(ln(77)))
@table(ln(78))
def CXRl2a(t: Nat) -> Real:
    return (CXR(sc(73,78,2,222222,0,0,t)) if sc(73,78,2,222222,0,0,t) < ln(73) else 0)
assert all(cv(73,78,2,222222,0,0,s) == 1 for s in range(ln(73)))
@table(ln(79))
def CXRl2b(t: Nat) -> Real:
    return sum((lv(78,o,sc(78,79,lq(o),lc(o),0,0,t)) * CXRl2a(sc(78,79,lq(o),lc(o),0,0,t)) if sc(78,79,lq(o),lc(o),0,0,t) < ln(78) else 0) for o in range(14))
assert all(cv(78,79,lq(o),lc(o),0,0,s) == 1 or lv(78,o,s) == 0 for o in range(14) for s in range(ln(78)))
assert all(K(78,s,9) < 3 for s in range(ln(78)))
@table(ln(80))
def CXRl2(t: Nat) -> Real:
    return (CXRl2b(sc(79,80,2,222222,0,0,t)) if sc(79,80,2,222222,0,0,t) < ln(79) else 0)
assert all(cv(79,80,2,222222,0,0,s) == 1 for s in range(ln(79)))
assert all((1 - K(80,s,0)) + (1 - K(80,s,1)) + (1 - K(80,s,2)) + (1 - K(80,s,3)) + (1 - K(80,s,4)) + (1 - K(80,s,5)) <= 2 and (700 <= K(80,s,6) and 700 <= K(80,s,7) and 700 <= K(80,s,8)) for s in range(ln(80)))
@table(ln(81))
def CXRh(t: Nat) -> Real:
    return (-1/2) * (CXRl0(sc(74,81,0,222222,0,0,t)) if sc(74,81,0,222222,0,0,t) < ln(74) else 0) + (-1/2) * (CXRl1(sc(77,81,0,222222,0,0,t)) if sc(77,81,0,222222,0,0,t) < ln(77) else 0) + (-1/2) * (CXRl2(sc(80,81,0,222222,0,0,t)) if sc(80,81,0,222222,0,0,t) < ln(80) else 0) + (-1) * (CXR(sc(73,81,0,122222,0,0,t)) if sc(73,81,0,122222,0,0,t) < ln(73) else 0) + (-1) * (CXR(sc(73,81,0,212222,0,0,t)) if sc(73,81,0,212222,0,0,t) < ln(73) else 0) + (-1) * (CXR(sc(73,81,0,221222,0,0,t)) if sc(73,81,0,221222,0,0,t) < ln(73) else 0) + (-Ec-eps) * (CXR(sc(73,81,0,222222,0,0,t)) if sc(73,81,0,222222,0,0,t) < ln(73) else 0)
assert all(cv(74,81,0,222222,0,0,s) == 1 for s in range(ln(74)))
assert all(cv(77,81,0,222222,0,0,s) == 1 for s in range(ln(77)))
assert all(cv(80,81,0,222222,0,0,s) == 1 for s in range(ln(80)))
assert all(cv(73,81,0,122222,0,0,s) == 1 for s in range(ln(73)))
assert all(cv(73,81,0,212222,0,0,s) == 1 for s in range(ln(73)))
assert all(cv(73,81,0,221222,0,0,s) == 1 for s in range(ln(73)))
assert all(cv(73,81,0,222222,0,0,s) == 1 for s in range(ln(73)))
@table(ln(82))
def CU(t: Nat) -> Real:
    return (1/49) * (CXB(sc(6,82,0,222221,0,0,t)) if sc(6,82,0,222221,0,0,t) < ln(6) else 0) + (1/49) * (CXD(sc(8,82,0,222122,0,0,t)) if sc(8,82,0,222122,0,0,t) < ln(8) else 0) + (-1) * (CM2(sc(10,82,0,222222,0,0,t)) if sc(10,82,0,222222,0,0,t) < ln(10) else 0) + (1) * (CM3b(sc(11,82,3,222222,0,0,t)) if sc(11,82,3,222222,0,0,t) < ln(11) else 0)
assert all(cv(6,82,0,222221,0,0,s) == 1 for s in range(ln(6)))
assert all(cv(8,82,0,222122,0,0,s) == 1 for s in range(ln(8)))
assert all(cv(10,82,0,222222,0,0,s) == 1 for s in range(ln(10)))
assert all(cv(11,82,3,222222,0,0,s) == 1 for s in range(ln(11)))
@table(ln(83))
def CU4(t: Nat) -> Real:
    return (CM4(sc(12,83,3,222222,0,0,t)) if sc(12,83,3,222222,0,0,t) < ln(12) else 0)
assert all(cv(12,83,3,222222,0,0,s) == 1 for s in range(ln(12)))
@table(ln(84))
def CRL(t: Nat) -> Real:
    return (1) * (CAah(sc(56,84,0,222222,0,0,t)) if sc(56,84,0,222222,0,0,t) < ln(56) else 0) + (1) * (CXLh(sc(72,84,0,222222,0,0,t)) if sc(72,84,0,222222,0,0,t) < ln(72) else 0) + (1/49) * (CXL(sc(64,84,0,222122,0,0,t)) if sc(64,84,0,222122,0,0,t) < ln(64) else 0) + (1/49) * (CXL(sc(64,84,0,222212,0,0,t)) if sc(64,84,0,222212,0,0,t) < ln(64) else 0) + (1/49) * (CXC(sc(7,84,0,222122,0,0,t)) if sc(7,84,0,222122,0,0,t) < ln(7) else 0) + (1) * (CU(sc(82,84,1,222222,0,0,t)) if sc(82,84,1,222222,0,0,t) < ln(82) else 0) + (1) * (CM1(sc(9,84,0,222222,0,0,t)) if sc(9,84,0,222222,0,0,t) < ln(9) else 0) + (1) * (CM2(sc(10,84,0,222222,0,0,t)) if sc(10,84,0,222222,0,0,t) < ln(10) else 0) + (1) * (CM3b(sc(11,84,0,222222,0,0,t)) if sc(11,84,0,222222,0,0,t) < ln(11) else 0) + (1) * (CM3b(sc(11,84,2,222222,0,0,t)) if sc(11,84,2,222222,0,0,t) < ln(11) else 0)
assert all(cv(56,84,0,222222,0,0,s) == 1 for s in range(ln(56)))
assert all(cv(72,84,0,222222,0,0,s) == 1 for s in range(ln(72)))
assert all(cv(64,84,0,222122,0,0,s) == 1 for s in range(ln(64)))
assert all(cv(64,84,0,222212,0,0,s) == 1 for s in range(ln(64)))
assert all(cv(7,84,0,222122,0,0,s) == 1 for s in range(ln(7)))
assert all(cv(82,84,1,222222,0,0,s) == 1 for s in range(ln(82)))
assert all(cv(9,84,0,222222,0,0,s) == 1 for s in range(ln(9)))
assert all(cv(10,84,0,222222,0,0,s) == 1 for s in range(ln(10)))
assert all(cv(11,84,0,222222,0,0,s) == 1 for s in range(ln(11)))
assert all(cv(11,84,2,222222,0,0,s) == 1 for s in range(ln(11)))
@table(ln(85))
def CRC0(t: Nat) -> Real:
    return (1) * (CXRh(sc(81,85,0,222222,0,0,t)) if sc(81,85,0,222222,0,0,t) < ln(81) else 0) + (1/49) * (CXR(sc(73,85,0,222212,0,0,t)) if sc(73,85,0,222212,0,0,t) < ln(73) else 0) + (1/49) * (CXR(sc(73,85,0,222221,0,0,t)) if sc(73,85,0,222221,0,0,t) < ln(73) else 0) + (1/49) * (CXA(sc(5,85,0,222221,0,0,t)) if sc(5,85,0,222221,0,0,t) < ln(5) else 0) + (-1) * (CM1(sc(9,85,0,222222,0,0,t)) if sc(9,85,0,222222,0,0,t) < ln(9) else 0) + (1) * (CM4(sc(12,85,0,222222,0,0,t)) if sc(12,85,0,222222,0,0,t) < ln(12) else 0) + (1) * (CM4(sc(12,85,2,222222,0,0,t)) if sc(12,85,2,222222,0,0,t) < ln(12) else 0) + (1) * (CU4(sc(83,85,1,222222,0,0,t)) if sc(83,85,1,222222,0,0,t) < ln(83) else 0)
assert all(cv(81,85,0,222222,0,0,s) == 1 for s in range(ln(81)))
assert all(cv(73,85,0,222212,0,0,s) == 1 for s in range(ln(73)))
assert all(cv(73,85,0,222221,0,0,s) == 1 for s in range(ln(73)))
assert all(cv(5,85,0,222221,0,0,s) == 1 for s in range(ln(5)))
assert all(cv(9,85,0,222222,0,0,s) == 1 for s in range(ln(9)))
assert all(cv(12,85,0,222222,0,0,s) == 1 for s in range(ln(12)))
assert all(cv(12,85,2,222222,0,0,s) == 1 for s in range(ln(12)))
assert all(cv(83,85,1,222222,0,0,s) == 1 for s in range(ln(83)))
@table(ln(86))
def CRC(t: Nat) -> Real:
    return (CRC0(sc(85,86,2,222222,0,0,t)) if sc(85,86,2,222222,0,0,t) < ln(85) else 0)
assert all(cv(85,86,2,222222,0,0,s) == 1 for s in range(ln(85)))
@table(ln(87))
def CRLw(t: Nat) -> Real:
    return (180) * (CRL(sc(84,87,0,222332,0,0,t)) if sc(84,87,0,222332,0,0,t) < ln(84) else 0) + (14) * (CRL(sc(84,87,0,232332,0,0,t)) if sc(84,87,0,232332,0,0,t) < ln(84) else 0) + (14) * (CRL(sc(84,87,0,223332,0,0,t)) if sc(84,87,0,223332,0,0,t) < ln(84) else 0)
assert all(cv(84,87,0,222332,0,0,s) == 1 for s in range(ln(84)))
assert all(cv(84,87,0,232332,0,0,s) == 1 for s in range(ln(84)))
assert all(cv(84,87,0,223332,0,0,s) == 1 for s in range(ln(84)))
assert all(star(87,s) == 1 and K(87,s,5) < 30 for s in range(ln(87)))
assert all(star(84,s) == 1 and K(84,s,5) < 30 for s in range(ln(84)))
assert all(0 < K(87,s,3) and 0 < K(87,s,4) for s in range(ln(87)))
nRL = show((4 * pi) ** 3 / 3 * sum(CRLw(s) * sum(CRL(t) * gr(87,s,84,t) for t in range(ln(84))) for s in range(ln(87))))
@table(ln(88))
def CRCw(t: Nat) -> Real:
    return (180) * (CRC(sc(86,88,0,222332,0,0,t)) if sc(86,88,0,222332,0,0,t) < ln(86) else 0) + (14) * (CRC(sc(86,88,0,232332,0,0,t)) if sc(86,88,0,232332,0,0,t) < ln(86) else 0) + (14) * (CRC(sc(86,88,0,223332,0,0,t)) if sc(86,88,0,223332,0,0,t) < ln(86) else 0)
assert all(cv(86,88,0,222332,0,0,s) == 1 for s in range(ln(86)))
assert all(cv(86,88,0,232332,0,0,s) == 1 for s in range(ln(86)))
assert all(cv(86,88,0,223332,0,0,s) == 1 for s in range(ln(86)))
assert all(star(88,s) == 1 and K(88,s,5) < 30 for s in range(ln(88)))
assert all(star(86,s) == 1 and K(86,s,5) < 30 for s in range(ln(86)))
assert all(0 < K(88,s,3) and 0 < K(88,s,4) for s in range(ln(88)))
nRC = show((4 * pi) ** 3 / 3 * sum(CRCw(s) * sum(CRC(t) * gr(88,s,86,t) for t in range(ln(86))) for s in range(ln(88))))
@table(ln(89))
def CX(t: Nat) -> Real:
    return (1) * (CXL(sc(64,89,0,222222,0,0,t)) if sc(64,89,0,222222,0,0,t) < ln(64) else 0) + (1) * (CXC(sc(7,89,0,222222,0,0,t)) if sc(7,89,0,222222,0,0,t) < ln(7) else 0) + (1) * (CXD(sc(8,89,1,222222,0,0,t)) if sc(8,89,1,222222,0,0,t) < ln(8) else 0)
assert all(cv(64,89,0,222222,0,0,s) == 1 for s in range(ln(64)))
assert all(cv(7,89,0,222222,0,0,s) == 1 for s in range(ln(7)))
assert all(cv(8,89,1,222222,0,0,s) == 1 for s in range(ln(8)))
assert all(star(89,s) == 1 and K(89,s,5) < 30 for s in range(ln(89)))
assert all(0 < K(89,s,3) and 0 < K(89,s,4) for s in range(ln(89)))
nX = show((4 * pi) ** 3 / 3 * sum(CX(s) * sum(CX(t) * gr(89,s,89,t) for t in range(ln(89))) for s in range(ln(89))))
@table(ln(90))
def CZ0(t: Nat) -> Real:
    return (1) * (CX(sc(89,90,0,222222,0,0,t)) if sc(89,90,0,222222,0,0,t) < ln(89) else 0) + (-1) * (CY0(sc(13,90,0,222222,0,0,t)) if sc(13,90,0,222222,0,0,t) < ln(13) else 0)
assert all(cv(89,90,0,222222,0,0,s) == 1 for s in range(ln(89)))
assert all(cv(13,90,0,222222,0,0,s) == 1 for s in range(ln(13)))
@table(ln(91))
def CZ0l0(t: Nat) -> Real:
    return sum((lv(90,o,sc(90,91,lq(o),lc(o),0,0,t)) * CZ0(sc(90,91,lq(o),lc(o),0,0,t)) if sc(90,91,lq(o),lc(o),0,0,t) < ln(90) else 0) for o in range(14))
assert all(cv(90,91,lq(o),lc(o),0,0,s) == 1 or lv(90,o,s) == 0 for o in range(14) for s in range(ln(90)))
assert all(K(90,s,9) < 3 for s in range(ln(90)))
assert all((1 - K(91,s,0)) + (1 - K(91,s,1)) + (1 - K(91,s,2)) + (1 - K(91,s,3)) + (1 - K(91,s,4)) + (1 - K(91,s,5)) <= 2 and (700 <= K(91,s,6) and 700 <= K(91,s,7) and 700 <= K(91,s,8)) for s in range(ln(91)))
assert all(star(90,s) == 1 and K(90,s,5) < 30 for s in range(ln(90)))
assert all(star(91,s) == 1 and K(91,s,5) < 30 for s in range(ln(91)))
assert all(0 < K(90,s,3) and 0 < K(90,s,4) for s in range(ln(90)))
kZ0 = show((4 * pi) ** 3 / 3 * sum(CZ0(s) * sum(CZ0l0(t) * gr(90,s,91,t) for t in range(ln(91))) for s in range(ln(90))))
@table(ln(92))
def CY0l0(t: Nat) -> Real:
    return sum((lv(13,o,sc(13,92,lq(o),lc(o),0,0,t)) * CY0(sc(13,92,lq(o),lc(o),0,0,t)) if sc(13,92,lq(o),lc(o),0,0,t) < ln(13) else 0) for o in range(14))
assert all(cv(13,92,lq(o),lc(o),0,0,s) == 1 or lv(13,o,s) == 0 for o in range(14) for s in range(ln(13)))
assert all(K(13,s,9) < 3 for s in range(ln(13)))
assert all((1 - K(92,s,0)) + (1 - K(92,s,1)) + (1 - K(92,s,2)) + (1 - K(92,s,3)) + (1 - K(92,s,4)) + (1 - K(92,s,5)) <= 2 and (700 <= K(92,s,6) and 700 <= K(92,s,7) and 700 <= K(92,s,8)) for s in range(ln(92)))
assert all(star(13,s) == 1 and K(13,s,5) < 30 for s in range(ln(13)))
assert all(star(92,s) == 1 and K(92,s,5) < 30 for s in range(ln(92)))
assert all(0 < K(13,s,3) and 0 < K(13,s,4) for s in range(ln(13)))
kY0 = show((4 * pi) ** 3 / 3 * sum(CY0(s) * sum(CY0l0(t) * gr(13,s,92,t) for t in range(ln(92))) for s in range(ln(13))))
@table(ln(93))
def CZ1(t: Nat) -> Real:
    return (1) * (CX(sc(89,93,0,222222,0,0,t)) if sc(89,93,0,222222,0,0,t) < ln(89) else 0) + (-1) * (CY1(sc(14,93,0,222222,0,0,t)) if sc(14,93,0,222222,0,0,t) < ln(14) else 0)
assert all(cv(89,93,0,222222,0,0,s) == 1 for s in range(ln(89)))
assert all(cv(14,93,0,222222,0,0,s) == 1 for s in range(ln(14)))
@table(ln(94))
def CZ1l1a(t: Nat) -> Real:
    return (CZ1(sc(93,94,1,222222,0,0,t)) if sc(93,94,1,222222,0,0,t) < ln(93) else 0)
assert all(cv(93,94,1,222222,0,0,s) == 1 for s in range(ln(93)))
@table(ln(95))
def CZ1l1b(t: Nat) -> Real:
    return sum((lv(94,o,sc(94,95,lq(o),lc(o),0,0,t)) * CZ1l1a(sc(94,95,lq(o),lc(o),0,0,t)) if sc(94,95,lq(o),lc(o),0,0,t) < ln(94) else 0) for o in range(14))
assert all(cv(94,95,lq(o),lc(o),0,0,s) == 1 or lv(94,o,s) == 0 for o in range(14) for s in range(ln(94)))
assert all(K(94,s,9) < 3 for s in range(ln(94)))
@table(ln(96))
def CZ1l1(t: Nat) -> Real:
    return (CZ1l1b(sc(95,96,1,222222,0,0,t)) if sc(95,96,1,222222,0,0,t) < ln(95) else 0)
assert all(cv(95,96,1,222222,0,0,s) == 1 for s in range(ln(95)))
assert all((1 - K(96,s,0)) + (1 - K(96,s,1)) + (1 - K(96,s,2)) + (1 - K(96,s,3)) + (1 - K(96,s,4)) + (1 - K(96,s,5)) <= 2 and (700 <= K(96,s,6) and 700 <= K(96,s,7) and 700 <= K(96,s,8)) for s in range(ln(96)))
assert all(star(93,s) == 1 and K(93,s,5) < 30 for s in range(ln(93)))
assert all(star(96,s) == 1 and K(96,s,5) < 30 for s in range(ln(96)))
assert all(0 < K(93,s,3) and 0 < K(93,s,4) for s in range(ln(93)))
kZ1 = show((4 * pi) ** 3 / 3 * sum(CZ1(s) * sum(CZ1l1(t) * gr(93,s,96,t) for t in range(ln(96))) for s in range(ln(93))))
@table(ln(97))
def CY1l1a(t: Nat) -> Real:
    return (CY1(sc(14,97,1,222222,0,0,t)) if sc(14,97,1,222222,0,0,t) < ln(14) else 0)
assert all(cv(14,97,1,222222,0,0,s) == 1 for s in range(ln(14)))
@table(ln(98))
def CY1l1b(t: Nat) -> Real:
    return sum((lv(97,o,sc(97,98,lq(o),lc(o),0,0,t)) * CY1l1a(sc(97,98,lq(o),lc(o),0,0,t)) if sc(97,98,lq(o),lc(o),0,0,t) < ln(97) else 0) for o in range(14))
assert all(cv(97,98,lq(o),lc(o),0,0,s) == 1 or lv(97,o,s) == 0 for o in range(14) for s in range(ln(97)))
assert all(K(97,s,9) < 3 for s in range(ln(97)))
@table(ln(99))
def CY1l1(t: Nat) -> Real:
    return (CY1l1b(sc(98,99,1,222222,0,0,t)) if sc(98,99,1,222222,0,0,t) < ln(98) else 0)
# Left out here: 51 repetitive lines, which define CZ2, CZ2l2a, CZ2l2b, CZ2l2, CY2l2a, CY2l2b, CY2l2, CA1f.

@table(ln(108))
def CGa(t: Nat) -> Real:
    return (1) * (CA1f(sc(107,108,0,222222,0,0,t)) if sc(107,108,0,222222,0,0,t) < ln(107) else 0) + (1/2) * (CY0(sc(13,108,0,222222,0,0,t)) if sc(13,108,0,222222,0,0,t) < ln(13) else 0) + (1/2) * (CY1(sc(14,108,1,222222,0,0,t)) if sc(14,108,1,222222,0,0,t) < ln(14) else 0)
assert all(cv(107,108,0,222222,0,0,s) == 1 for s in range(ln(107)))
assert all(cv(13,108,0,222222,0,0,s) == 1 for s in range(ln(13)))
assert all(cv(14,108,1,222222,0,0,s) == 1 for s in range(ln(14)))
@table(ln(109))
def CA2f(t: Nat) -> Real:
    return sum(fc(o) * (CA2(sc(4,109,0,222222,fk(o),fd(o),t)) if sc(4,109,0,222222,fk(o),fd(o),t) < ln(4) else 0) for o in range(par(10)))
assert all(cv(4,109,0,222222,fk(o),fd(o),s) == 1 for o in range(par(10)) for s in range(ln(4)))
@table(ln(110))
def CGb(t: Nat) -> Real:
    return (1) * (CA2f(sc(109,110,0,222222,0,0,t)) if sc(109,110,0,222222,0,0,t) < ln(109) else 0) + (1/2) * (CY2(sc(15,110,0,222222,0,0,t)) if sc(15,110,0,222222,0,0,t) < ln(15) else 0) + (1/2) * (CY2(sc(15,110,1,222222,0,0,t)) if sc(15,110,1,222222,0,0,t) < ln(15) else 0)
assert all(cv(109,110,0,222222,0,0,s) == 1 for s in range(ln(109)))
assert all(cv(15,110,0,222222,0,0,s) == 1 for s in range(ln(15)))
assert all(cv(15,110,1,222222,0,0,s) == 1 for s in range(ln(15)))
@table(ln(111))
def CGc(t: Nat) -> Real:
    return (CGa(sc(108,111,1,222222,0,0,t)) if sc(108,111,1,222222,0,0,t) < ln(108) else 0)
assert all(cv(108,111,1,222222,0,0,s) == 1 for s in range(ln(108)))
@table(ln(112))
def CTL(t: Nat) -> Real:
    return (1) * (CGa(sc(108,112,0,222222,0,0,t)) if sc(108,112,0,222222,0,0,t) < ln(108) else 0) + (-1/2) * (CGb(sc(110,112,2,222222,0,0,t)) if sc(110,112,2,222222,0,0,t) < ln(110) else 0) + (-1/2) * (CGa(sc(108,112,3,222222,0,0,t)) if sc(108,112,3,222222,0,0,t) < ln(108) else 0)
assert all(cv(108,112,0,222222,0,0,s) == 1 for s in range(ln(108)))
assert all(cv(110,112,2,222222,0,0,s) == 1 for s in range(ln(110)))
assert all(cv(108,112,3,222222,0,0,s) == 1 for s in range(ln(108)))
@table(ln(113))
def CTC0(t: Nat) -> Real:
    return (1) * (CGb(sc(110,113,0,222222,0,0,t)) if sc(110,113,0,222222,0,0,t) < ln(110) else 0) + (-1/2) * (CGa(sc(108,113,2,222222,0,0,t)) if sc(108,113,2,222222,0,0,t) < ln(108) else 0) + (-1/2) * (CGc(sc(111,113,3,222222,0,0,t)) if sc(111,113,3,222222,0,0,t) < ln(111) else 0)
assert all(cv(110,113,0,222222,0,0,s) == 1 for s in range(ln(110)))
assert all(cv(108,113,2,222222,0,0,s) == 1 for s in range(ln(108)))
assert all(cv(111,113,3,222222,0,0,s) == 1 for s in range(ln(111)))
@table(ln(114))
def CTC(t: Nat) -> Real:
    return (CTC0(sc(113,114,2,222222,0,0,t)) if sc(113,114,2,222222,0,0,t) < ln(113) else 0)
assert all(cv(113,114,2,222222,0,0,s) == 1 for s in range(ln(113)))
assert all(star(112,s) == 1 and K(112,s,5) < 30 for s in range(ln(112)))
assert all(0 < K(112,s,3) and 0 < K(112,s,4) for s in range(ln(112)))
eL = show((4 * pi) ** 3 / 3 * sum(CTL(s) * sum(CRL(t) * gr(112,s,84,t) for t in range(ln(84))) for s in range(ln(112))))
assert all(star(114,s) == 1 and K(114,s,5) < 30 for s in range(ln(114)))
assert all(0 < K(114,s,3) and 0 < K(114,s,4) for s in range(ln(114)))
eC = show((4 * pi) ** 3 / 3 * sum(CTC(s) * sum(CRC(t) * gr(114,s,86,t) for t in range(ln(86))) for s in range(ln(114))))
shown0 = show(Ec)
shown1 = show(rc)
shown2 = show(ov)
shown3 = show(nF)
shown4 = show(nFm)
shown5 = show(sqrt(-kF))
shown6 = show(sqrt(nX))
shown7 = show(sqrt(nQw))
shown8 = show(sqrt(nQ0))
shown9 = show(sqrt(nc))
shown10 = show(sqrt(-kc))
shown11 = show(sqrt(nP))
shown12 = show(sqrt(-kP))
shown13 = show(sqrt(nPa))
shown14 = show(sqrt(-kPa))
shown15 = show(sqrt(-kPb0))
shown16 = show(sqrt(-kPb1))
shown17 = show(sqrt(-kD0))
shown18 = show(sqrt(-kD1))
shown19 = show(sqrt(nD1))
shown20 = show(sqrt(nD2))
shown21 = show(sqrt(nDu))
shown22 = show(sqrt(nDv))
shown23 = show(sqrt(nFw))
shown24 = show(sqrt(-kZ0))
shown25 = show(sqrt(-kZ1))
shown26 = show(sqrt(-kZ2))
shown27 = show(sqrt(-kY0))
shown28 = show(sqrt(-kY1))
shown29 = show(sqrt(-kY2))
shown30 = show(2401*nRL)
shown31 = show(2401*nRC)
shown32 = show(2401*eL)
shown33 = show(2401*eC)
shown34 = show(2401*dv)
dl = show(sqrt(nDu) * sqrt(nFw) + 2 / 49 * (sqrt(nDv) * sqrt(nFm)))
e0 = show(sqrt(2 / 7 * (sqrt(-kD1) * sqrt(nD1)) * (sqrt(nFm) * sqrt(-kF))) + 0.075 * (sqrt(-kZ0) + sqrt(-kZ1)))
e2 = show(0.15 * (sqrt(nD2) * sqrt(-kF) + sqrt(-kZ2)))
gx = show(0.75 * (sqrt(-kZ0) + sqrt(-kY0) + sqrt(-kZ1) + sqrt(-kY1)) + 0.5 * (sqrt(-kZ2) + sqrt(-kY2)))
est = show(1.5 * (rc * sqrt(nF) ** 2 + eL + eC + dv))
err = show(1.5 * (sqrt(nRL) * (1.5 * e0 + e2 / 2) + sqrt(nRC) * (e0 + e2) + dl * (12 * sqrt(-kD0) * sqrt(nFm) + 2 * gx) + sqrt(nF) * ((sqrt(nQ0) + sqrt(nQ1)) * 0.013 * sqrt(nFm) + 0.000000016 * gx)))
nl = show(max(0, 1.203 * sqrt(nF) - 2 * sqrt(nX)) ** 2)
rq = show(2.25 * (1.32 * (sqrt(nRL) ** 2 + sqrt(nRC) ** 2) + 10000 * dl ** 2 + 0.0000000000005))
lo1 = show((rq + err - est) / nl * 1.0001)
hi1 = show((rq + err + est) / nl * 1.0001)
dlo = 0.00000000023735716
dhi = 0.00000000002025904
nup = (1.246 * sqrt(nF) + 2 * sqrt(nX)) ** 2
def um(k: Nat, l: Nat) -> Real:
    return ((0.759 * ((real(k) + 1) * (real(l) + 1)) + 2.939) * G(k + l + 2, 1504) - (0.759 * (752 / 21168) * (real(k) + l + 2) + 1.5 * 47 / 49) * G(k + l + 3, 1504) + (0.759 * (752 / 21168) ** 2 + 0.000955) * G(k + l + 4, 1504))
assert 0 < abs(ov) and Ec <= -0.9873 and abs(rc) <= 0.0000000000001 and sqrt(nQw) <= 0.000000008 and sqrt(nc) <= 0.0102 and sqrt(-kc) <= 0.013 and sqrt(nP) <= 1.001 and sqrt(-kP) <= 1 and sqrt(nPa) <= 1.75 and sqrt(-kPa) <= 1.01 and sqrt(-kPb0) <= 2.15 and sqrt(-kPb1) <= 1.76 and sqrt(nF) <= 1
assert psd(25, lambda k, l: -(um(k, l) + 0.3 * (um(k + 1, l) + um(k, l + 1)) + 0.09 * um(k + 1, l + 1)) - (0.000000000000000000000000000001 if k == l else 0))
assert rq + err - est < (dlo - 1000000 * dlo ** 2) * nl and rq + err - est < (dlo - 1000000 * dlo ** 2) * nup and rq + err + est < (dhi - 1000000 * dhi ** 2) * nl and rq + err + est < (dhi - 1000000 * dhi ** 2) * nup
```

The certificate's arrays, by value or by size: par = [6743408, 0, 395597, 5159333, 5169808, 48162509, 91109447, 1486787, 3787445, 50051, 52]; tlen: 6743409; tlo: 6743408; cid: 50051; cex: 899 × 3; ls: 116; ld: 1486787; lx = [752, 2000, 4800, 21033, 21168, 52582, 126198, 315495, 946485, 0, 0, 0, 0, 0, 0, 0, 0, 0, 0, 0, 0, 0, 0, 0, 0]; eid: 1892970; co: 1486839 × 3; fk: 52; fd: 52.

The calls to `show` printed:

```text
[55521322.70819403613048136 +/- 3.33e-18]
[2.000000000000000000000000 +/- 1e-29]
[-0.9874118530222782045982636 +/- 2.01e-26]
[1.000102664625323693134134 +/- 3.26e-26]
[-0.9873104911608795790139053 +/- 1.46e-26]
[5.164037896973738762974247e-16 +/- 3.32e-41]
[5.111210896471461297587738e-17 +/- 4.88e-42]
[1.952628740895469369730419e-15 +/- 1.42e-40]
[1.952628740895469369730419e-15 +/- 1.42e-40]
[0.0001026646253236931341340325 +/- 1.31e-29]
[-0.0001638198668354416373918826 +/- 8.77e-30]
[3.049755448357508860668177 +/- 1.66e-25]
[-0.9972405973289856964975937 +/- 4.21e-26]
[-4.562249726486591162009649 +/- 2.08e-25]
[-3.039534836393829435075690 +/- 3.47e-25]
[-3.816381695526444321572000e-5 +/- 1.59e-30]
[-1.308890460259635131120699e-8 +/- 4.45e-34]
[1.218206850376977383795418e-9 +/- 7.26e-35]
[2.947443587309001987828704e-7 +/- 2.37e-32]
[1.029241690007661877812823e-9 +/- 6.41e-35]
…
[2.014625644931419520095557e-5 +/- 2.23e-30]
[1.497787177971095724878969e-5 +/- 1.30e-30]
[7.184862648909218208416112e-5 +/- 2.83e-30]
[6.731193900081840344754426e-5 +/- 1.68e-30]
[7.613291451044768304432301e-5 +/- 4.31e-30]
[5.274910262369648885159051e-8 +/- 6.47e-34]
[8.555570806715254259031430e-9 +/- 3.76e-34]
[-1.276728794868334983975234e-7 +/- 4.22e-32]
[-1.231547303980262792745514e-7 +/- 3.62e-32]
[1.130005532412179328260141e-12 +/- 3.42e-37]
[1.008116897350695363487838e-8 +/- 1.30e-33]
[3.615424308278820848292047e-6 +/- 1.48e-31]
[5.137989756829411418437093e-6 +/- 4.51e-32]
[0.0001813199544433666020041249 +/- 2.26e-29]
[-1.567004846766093802935104e-10 +/- 8.47e-36]
[1.067085832745262013622726e-10 +/- 3.66e-35]
[1.443977590031175756431700 +/- 2.07e-25]
[7.924461059046629123883837e-11 +/- 4.87e-36]
[2.373222038037704822415493e-10 +/- 4.23e-35]
[2.026044909649208322727658e-11 +/- 4.89e-36]
```

## Proof

Comments that start with `-->` or `/->` are Lean's own output: what is new in the first goal and its hypotheses before the next tactic, apart from very long entries. In them, … is a subterm that hasn't changed since that goal or hypothesis was last shown.

```lean
set_option maxHeartbeats 1000000
section
open MeasureTheory Filter Topology Real Finset
open scoped ContDiff
noncomputable section
namespace Z
section PartA
section gen
variable {E : Type} [NormedAddCommGroup E] [NormedSpace ℝ E] {O : Set E} {u v : E → ℝ} {x d : E} {a b : ℝ}
def Sm (O : Set E) (u : E → ℝ) := ∀ x ∈ O, ContDiffAt ℝ ∞ u x
structure Tst (O : Set E) (u : E → ℝ) : Prop where
  s : ContDiff ℝ ∞ u
  c : HasCompactSupport u
  o : tsupport u ⊆ O
def HD (d : E) (u : E → ℝ) (x : E) (a : ℝ) := HasDerivAt (fun t : ℝ => u (x + t • d)) a 0
def dd (d : E) (u : E → ℝ) (x : E) := deriv (fun t : ℝ => u (x + t • d)) 0
lemma HD.eq (h : HD d u x a) : dd d u x = a := HasDerivAt.deriv h
lemma HD.to (h : HD d u x a) (e : a = b) : HD d u x b := e ▸ h
lemma HD.add (h : HD d u x a) (g : HD d v x b) : HD d (fun x => u x + v x) x (a+b) := HasDerivAt.add h g
lemma HD.sub (h : HD d u x a) (g : HD d v x b) : HD d (fun x => u x - v x) x (a-b) := HasDerivAt.sub h g
lemma HD.mul (h : HD d u x a) (g : HD d v x b) : HD d (fun x => u x * v x) x (a*v x+u x*b) := by
  simpa [HD] using HasDerivAt.fun_mul h g
lemma HD.cm (c : ℝ) (h : HD d u x a) : HD d (fun x => c * u x) x (c*a) := HasDerivAt.const_mul c h
lemma HD.const (c : ℝ) : HD d (fun _ => c) x 0 := hasDerivAt_const _ _
lemma HD.comp {f : ℝ → ℝ} (h : HD d u x a) (g : HasDerivAt f b (u x)) : HD d (fun x => f (u x)) x (b*a) :=
  HasDerivAt.comp_of_eq 0 g h (by simp)
lemma HD.div (h : HD d u x a) (g : HD d v x b) (n : v x ≠ 0) : HD d (fun x => u x / v x) x ((a*v x-u x*b)/v x^2) := by
  simpa [HD] using HasDerivAt.fun_div h g (by simpa)
lemma hd_f (h : ContDiffAt ℝ ∞ u x) (d) : HD d u x (fderiv ℝ u x d) :=
  (h.differentiableAt (by simp)).hasFDerivAt.hasLineDerivAt d
lemma hd_d (h : ContDiffAt ℝ ∞ u x) (d) : HD d u x (dd d u x) := (hd_f h d).to (hd_f h d).eq.symm
lemma dd_f (h : ContDiff ℝ ∞ u) (d) : dd d u = fun x => fderiv ℝ u x d := funext fun _ => (hd_f h.contDiffAt d).eq
lemma dd_congr (h : u =ᶠ[𝓝 x] v) : dd d u x = dd d v x := h.lineDeriv_eq (𝕜 := ℝ)
lemma dd_cm (c : ℝ) : dd d (fun x => c * u x) x = c * dd d u x := deriv_const_mul_field _
lemma hd_norm (L : E →L[ℝ] Space) (h : L x ≠ 0) (d) : HD d (fun x => ‖L x‖) x (inner ℝ (L x) (L d) / ‖L x‖) := by
  have := (((hasDerivAt_id' (0:ℝ)).smul_const (L d)).const_add (L x)).norm_sq.sqrt (by simpa)
  --> this : HasDerivAt (fun y => √(‖L x + y • L d‖ ^ 2)) (2 * inner ℝ (L x + 0 • L d) (1 • L d) / (2 * √(‖L x + 0 • L d‖ ^ 2))) 0
  simpa [HD, mul_div_mul_left] using this
lemma hd_co (L : E →L[ℝ] Space) (k) (x d) : HD d (fun x => L x k) x (L d k) := by
  simpa [HD] using ((hasDerivAt_id' (0:ℝ)).mul_const (L d k))
lemma Sm.dd (h : Sm O u) (o : IsOpen O) (d) : Sm O (dd d u) := fun x hx =>
  (((h x hx).fderiv_right (m := ∞) (by simp)).clm_apply (contDiffAt_const (c := d))).congr_of_eventuallyEq
    (by filter_upwards [o.mem_nhds hx] with y hy using (hd_f (h y hy) d).eq)
lemma Tst.sm (h : Tst O u) : Sm O u := fun _ _ => h.s.contDiffAt
lemma Tst.z (h : Tst O u) (hx : x ∉ O) : u x = 0 := image_eq_zero_of_notMem_tsupport fun a => hx (h.o a)
lemma Tst.mk' (h : Sm O u) {K} (c : IsCompact K) (o : K ⊆ O) (z : ∀ x, u x ≠ 0 → x ∈ K) : Tst O u := by
  have t : tsupport u ⊆ K := closure_minimal z c.isClosed
  refine ⟨contDiff_iff_contDiffAt.2 fun x => ?_, c.of_isClosed_subset (isClosed_tsupport _) t, t.trans o⟩
  --> x : E  ⊢ ContDiffAt ℝ ∞ u x
  by_cases hx : x ∈ tsupport u
  --> hx : x ∈ tsupport u
  · exact h x (o (t hx))
  --> hx : x ∉ tsupport u
  · exact contDiffAt_const.congr_of_eventuallyEq (notMem_tsupport_iff_eventuallyEq.1 hx)
lemma Tst.mul (h : Tst O u) (g : Sm O v) : Tst O fun x => u x * v x :=
  .mk' (fun x hx => (h.sm x hx).mul (g x hx)) h.c h.o fun _ hx => subset_tsupport _ (left_ne_zero_of_mul hx)
lemma Tst.mul' (h : Tst O u) (g : Sm O v) : Tst O fun x => v x * u x := by simpa only [mul_comm] using h.mul g
lemma Tst.cm (h : Tst O u) (c : ℝ) : Tst O fun x => c * u x := h.mul' fun _ _ => contDiffAt_const
lemma Tst.sq (h : Tst O u) : Tst O fun x => u x ^ 2 := by simpa only [pow_two] using h.mul h.sm
lemma Tst.add (h : Tst O u) (g : Tst O v) : Tst O fun x => u x + v x :=
  ⟨h.s.add g.s, h.c.add g.c, (tsupport_add _ _).trans (Set.union_subset h.o g.o)⟩
lemma Tst.sub (h : Tst O u) (g : Tst O v) : Tst O fun x => u x - v x := by simpa [sub_eq_add_neg] using h.add (g.cm (-1))
lemma Tst.sum {ι} (s : Finset ι) {f : ι → E → ℝ} (h : ∀ i, Tst O (f i)) : Tst O fun x => ∑ i ∈ s, f i x := by
  classical
  induction s using Finset.induction with
  --> ⊢ Tst O fun x => ∑ i ∈ ∅, f i x
  | empty => exact .mk' (fun _ _ => by simp only [sum_empty]; exact contDiffAt_const) isCompact_empty (by simp) (by simp)
  --> a : ι;  n : a ∉ s;  ih : Tst O fun x => ∑ i ∈ s, f i x  ⊢ Tst O fun x => ∑ i ∈ insert a s, f i x
  | insert a s n ih => simpa [n] using (h a).add ih
lemma Tst.dd (h : Tst O u) (d) : Tst O (dd d u) := by
  rw [dd_f h.s]
  --> ⊢ Tst O fun x => (fderiv ℝ u x) d
  exact ⟨(h.s.fderiv_right (by simp)).clm_apply contDiff_const, h.c.fderiv_apply ℝ d, (tsupport_fderiv_apply_subset ℝ d).trans h.o⟩
lemma Tst.comp {F : Type} [NormedAddCommGroup F] [NormedSpace ℝ F] {O' : Set F} (h : Tst O u) {g : F → E} (s : ContDiff ℝ ∞ g)
    (l : E → F) (c : Continuous l) (i : ∀ x, l (g x) = x) (o : ∀ x, g x ∈ O → x ∈ O') : Tst O' fun x => u (g x) :=
  .mk' (K := g ⁻¹' tsupport u) (fun _ _ => (h.s.comp s).contDiffAt)
    ((h.c.image c).of_isClosed_subset ((isClosed_tsupport _).preimage s.continuous) fun x hx => ⟨_, hx, i x⟩)
    (fun x hx => o x (h.o hx)) fun _ hx => subset_tsupport u hx
variable [MeasureSpace E] [BorelSpace E] [FiniteDimensional ℝ E] [(volume : Measure E).IsAddHaarMeasure]
lemma Tst.int (h : Tst O u) : Integrable u := h.s.continuous.integrable_of_hasCompactSupport h.c
lemma Tst.zero (h : Tst O u) (d) : ∫ x, Z.dd d u x = 0 := by
  have := integral_bilinear_hasLineDerivAt_right_eq_neg_left_of_integrable (μ := volume) (f := fun _ : E => (1:ℝ)) (f' := fun _ => 0)
    (g := u) (g' := Z.dd d u) (v := d) (B := ContinuousLinearMap.mul ℝ ℝ) (by simp) (by simpa using (h.dd d).int) (by simpa using h.int)
    (fun x _ => HD.const (d := d) (x := x) 1) (fun x _ => hd_d h.s.contDiffAt d)
  --> this : ∫ (x : E), ((ContinuousLinearMap.mul ℝ ℝ) 1) (Z.dd d u x) = -∫ (x : E), ((ContinuousLinearMap.mul ℝ ℝ) 0) (u x)
  simpa using this
lemma Tst.ibp (h : Tst O u) (g : Sm O v) (o : IsOpen O) (d) : ∫ x, v x * Z.dd d u x = -∫ x, Z.dd d v x * u x := by
  rw [eq_neg_iff_add_eq_zero, add_comm, ← integral_add (h.mul' (g.dd o d)).int ((h.dd d).mul' g).int, ← (h.mul' g).zero d]
  --> ⊢ ∫ (a : E), Z.dd d v a * u a + v a * Z.dd d u a = ∫ (x : E), Z.dd d (fun x => v x * u x) x
  congr 1; ext x
  --> x : E  ⊢ Z.dd d v x * u x + v x * Z.dd d u x = Z.dd d (fun x => v x * u x) x
  by_cases hx : x ∈ O
  --> hx : x ∈ O
  · exact ((hd_d (g x hx) d).mul (hd_d (h.sm x hx) d)).eq.symm
  --> hx : x ∉ O
  · simp [h.z hx, (h.dd d).z hx, ((h.mul' g).dd d).z hx]
lemma Tst.ric (h : Tst O u) (o : IsOpen O) (d : Fin 3 → E) (F : Fin 3 → E → ℝ) (g : ∀ k, Sm O (F k)) (U : E → ℝ)
    (e : ∀ x ∈ O, U x = ∑ k, (Z.dd (d k) (F k) x - F k x ^ 2)) : ∫ x, U x * u x ^ 2 ≤ ∑ k, ∫ x, Z.dd (d k) u x ^ 2 := by
  have a k := (h.sq.mul' ((g k).dd o (d k))).int
  --> a : ∀ (k : Fin 3), Integrable (fun x => Z.dd (d k) (F k) x * u x ^ 2) volume
  have b k := (h.mul' (g k)).sq.int
  --> b : ∀ (k : Fin 3), Integrable (fun x => (F k x * u x) ^ 2) volume
  have : ∫ x, U x * u x ^ 2 = ∫ x, ∑ k, (Z.dd (d k) (F k) x * u x ^ 2 - (F k x * u x) ^ 2) := by
    congr 1; ext x
    --> x : E  ⊢ U x * u x ^ 2 = ∑ k, (Z.dd (d k) (F k) x * u x ^ 2 - (F k x * u x) ^ 2)
    by_cases hx : x ∈ O
    --> hx : x ∈ O
    · rw [e x hx, sum_mul]; congr 1; ext; /-> x✝ : Fin 3  ⊢ (Z.dd (d x✝) (F x✝) x - F x✝ x ^ 2) * u x ^ 2 = Z.dd (d x✝) (F x✝) x * u x ^ 2 - (F x✝ x * u x) ^ 2 -/ ring
    --> hx : x ∉ O
    · simp [h.z hx]
  rw [this, integral_finset_sum _ fun k _ => by exact (a k).sub (b k)]
  --> ⊢ ∑ i, ∫ (a : E), Z.dd (d i) (F i) a * u a ^ 2 - (F i a * u a) ^ 2 ≤ ∑ k, ∫ (x : E), Z.dd (d k) u x ^ 2
  refine sum_le_sum fun k _ => ?_
  --> k : Fin 3;  x✝ : k ∈ univ
  --> ⊢ ∫ (a : E), Z.dd (d k) (F k) a * u a ^ 2 - (F k a * u a) ^ 2 ≤ ∫ (x : E), Z.dd (d k) u x ^ 2
  rw [integral_sub (a k) (b k), sub_le_iff_le_add, ← neg_neg (∫ x, _ * _), ← h.sq.ibp (g k) o, ← integral_neg, ← integral_add (h.dd _).sq.int (b k)]
  --> ⊢ ∫ (a : E), -(F k a * Z.dd (d k) (fun x => u x ^ 2) a) ≤ ∫ (a : E), Z.dd (d k) u a ^ 2 + (F k a * u a) ^ 2
  refine integral_mono ((h.sq.dd _).mul' (g k)).int.neg ((h.dd _).sq.int.add (b k)) fun x => ?_
  --> x : E  ⊢ -(F k x * Z.dd (d k) (fun x => u x ^ 2) x) ≤ Z.dd (d k) u x ^ 2 + (F k x * u x) ^ 2
  have := ((hd_d (x := x) h.s.contDiffAt (d k)).comp (hasDerivAt_pow 2 _)).eq
  --> this : Z.dd (d k) (fun x => u x ^ 2) x = ↑2 * u x ^ (2 - 1) * Z.dd (d k) u x
  simp only [this]; norm_num; /-> ⊢ -(F k x * (2 * u x * Z.dd (d k) u x)) ≤ Z.dd (d k) u x ^ 2 + (F k x * u x) ^ 2 -/ nlinarith [sq_nonneg (Z.dd (d k) u x + F k x * u x)]
end gen

lemma cs_q {a b c : ℝ} (ha : 0 ≤ a) (h : ∀ t : ℝ, 0 ≤ a * (t*t) + 2*b*t + c) : |b| ≤ √a * √c := by
  have := discrim_le_zero h
  rw [← Real.sqrt_mul ha]; apply Real.abs_le_sqrt; unfold discrim at this; linarith
lemma amgm {F a b : ℝ} (ha : 0 ≤ a) (hb : 0 ≤ b) (h : F^2 ≤ a*b) (t : ℝ) : |2*F*t| ≤ a*(t*t)+b :=
  abs_le_of_sq_le_sq (by nlinarith [sq_nonneg (a*(t*t)-b), mul_le_mul_of_nonneg_right h (sq_nonneg t)]) (by nlinarith [mul_self_nonneg t])
section
variable {α : Type} [MeasurableSpace α] {μ : Measure α} {F a b : α → ℝ}
lemma cs_int (ha : Integrable a μ) (hb : Integrable b μ) (h : ∀ᵐ x ∂μ, 0 ≤ a x ∧ 0 ≤ b x ∧ F x ^ 2 ≤ a x * b x) :
    |∫ x, F x ∂μ| ≤ √(∫ x, a x ∂μ) * √(∫ x, b x ∂μ) := by
  refine cs_q (integral_nonneg_of_ae (h.mono fun _ h => h.1)) fun t => ?_
  --> t : ℝ  ⊢ 0 ≤ (∫ (x : α), a x ∂μ) * (t * t) + (2 * ∫ (x : α), F x ∂μ) * t + ∫ (x : α), b x ∂μ
  have := norm_integral_le_of_norm_le (f := fun x => 2*F x*t) (g := fun x => a x*(t*t)+b x) ((ha.mul_const _).add hb) (h.mono fun x h => amgm h.1 h.2.1 h.2.2 t)
  --> this : ‖∫ (x : α), 2 * F x * t ∂μ‖ ≤ ∫ (x : α), a x * (t * t) + b x ∂μ
  rw [integral_add (ha.mul_const _) hb, integral_mul_const, integral_mul_const, integral_const_mul] at this
  --> this : ‖(2 * ∫ (a : α), F a ∂μ) * t‖ ≤ (∫ (a_1 : α), a a_1 ∂μ) * (t * t) + ∫ (a : α), b a ∂μ
  linarith [(abs_le.1 this).1]
lemma cs_sq (ha : Integrable a μ) (hb : Integrable b μ) (h : ∀ᵐ x ∂μ, 0 ≤ a x ∧ 0 ≤ b x ∧ F x ^ 2 ≤ a x * b x) :
    (∫ x, F x ∂μ)^2 ≤ (∫ x, a x ∂μ) * (∫ x, b x ∂μ) := by
  have := pow_le_pow_left₀ (abs_nonneg _) (cs_int ha hb h) 2
  --> this : |∫ (x : α), F x ∂μ| ^ 2 ≤ (√(∫ (x : α), a x ∂μ) * √(∫ (x : α), b x ∂μ)) ^ 2
  rwa [sq_abs, mul_pow, Real.sq_sqrt (integral_nonneg_of_ae (h.mono fun _ h => h.1)), Real.sq_sqrt (integral_nonneg_of_ae (h.mono fun _ h => h.2.1))] at this
end
def e3 (k : Fin 3) : Space := EuclideanSpace.single k 1
@[simp] lemma e3_ap (k l) : e3 k l = if l = k then 1 else 0 := by simp [e3]
@[simp] lemma e3_in (k) (y : Space) : inner ℝ y (e3 k) = y k := by simp [e3, EuclideanSpace.inner_single_right]
@[simp] lemma e3_n (k) : ‖e3 k‖ = 1 := by simp [e3]
lemma nsq (y : Space) : ‖y‖^2 = y 0^2+y 1^2+y 2^2 := by simp [EuclideanSpace.norm_sq_eq, Fin.sum_univ_three]
lemma in3 (y z : Space) : inner ℝ y z = y 0*z 0+y 1*z 1+y 2*z 2 := by simp [PiLp.inner_apply, Fin.sum_univ_three, mul_comm]
lemma co_le (y : Space) (k) : |y k| ≤ ‖y‖ := PiLp.norm_apply_le y k
abbrev Pos : Set ℝ := Set.Ioi 0
lemma gam_i (n : ℕ) {a : ℝ} (h : 0 < a) : IntegrableOn (fun r => r^n * exp (-a*r)) Pos := by
  simpa using integrableOn_rpow_mul_exp_neg_mul_rpow (s := n) (p := 1) (by linarith [n.cast_nonneg (α := ℝ)]) (by norm_num) h
lemma gam_v (n : ℕ) {a : ℝ} (h : 0 < a) : ∫ r in Pos, r^n * exp (-a*r) = n.factorial / a^(n+1) := by
  have := Real.integral_rpow_mul_exp_neg_mul_Ioi (a := n+1) (by positivity) h
  --> this : ∫ (t : ℝ) in Set.Ioi 0, t ^ (↑n + 1 - 1) * rexp (-(a * t)) = (1 / a) ^ (↑n + 1) * Gamma (↑n + 1)
  rw [Real.Gamma_nat_eq_factorial, add_sub_cancel_right] at this
  --> this : ∫ (t : ℝ) in Set.Ioi 0, t ^ ↑n * rexp (-(a * t)) = (1 / a) ^ (↑n + 1) * ↑n.factorial
  norm_cast at this
  --> this : ∫ (t : ℝ) in Set.Ioi 0, t ^ n * rexp (-(a * t)) = (1 / a) ^ (n + 1) * ↑n.factorial
  simpa [div_eq_inv_mul] using this
lemma rad_v (f : ℝ → ℝ) : ∫ y : Space, f ‖y‖ = 4*π * ∫ r in Pos, r^2 * f r := by
  rw [integral_fun_norm_addHaar]
  --> ⊢ Module.finrank ℝ Space • volume.real (Metric.ball 0 1) • ∫ (y : ℝ) in Set.Ioi 0, y ^ (Module.finrank ℝ Space - 1) • f y = …
  simp [Measure.real, EuclideanSpace.volume_ball_fin_three]
  --> ⊢ 3 * ((ENNReal.ofReal (π * 4 / 3)).toReal * ∫ (y : ℝ) in Set.Ioi 0, y ^ 2 * f y) = 4 * π * ∫ (y : ℝ) in Pos, y ^ 2 * f y
  rw [ENNReal.toReal_ofReal (by positivity)]; /-> ⊢ 3 * (π * 4 / 3 * ∫ (y : ℝ) in Set.Ioi 0, y ^ 2 * f y) = 4 * π * ∫ (y : ℝ) in Pos, y ^ 2 * f y -/ ring
lemma rad_i (f : ℝ → ℝ) : Integrable (fun y : Space => f ‖y‖) ↔ IntegrableOn (fun r => r^2 * f r) Pos := by
  rw [integrable_fun_norm_addHaar]; /-> ⊢ IntegrableOn (fun y => y ^ (Module.finrank ℝ Space - 1) • f y) (Set.Ioi 0) volume ↔ … -/ simp
lemma pe_i (n : ℤ) (hn : -2 ≤ n) {a : ℝ} (h : 0 < a) : Integrable fun y : Space => ‖y‖^n * exp (-a*‖y‖) := by
  obtain ⟨m, rfl⟩ := Int.le.dest hn
  refine (rad_i fun r => r^(-2+m:ℤ) * exp (-a*r)).2 ((gam_i m h).congr_fun (fun r (hr : 0 < r) => ?_) measurableSet_Ioi)
  simp only [zpow_add₀ hr.ne', zpow_neg, zpow_ofNat, zpow_natCast]; field_simp
lemma ex_i {a : ℝ} (h : 0 < a) : Integrable fun y : Space => exp (-a*‖y‖) := by simpa using pe_i 0 (by simp) h
lemma ex_v {a : ℝ} (h : 0 < a) : ∫ y : Space, exp (-a*‖y‖) = 8*π/a^3 := by
  rw [rad_v fun r => exp (-a*r), gam_v 2 h]; norm_num; ring
lemma ex_refl {y z : Space} (h : ‖y‖ = ‖z‖) : ∃ R : Space ≃ₗᵢ[ℝ] Space, R y = z := ⟨_, Submodule.reflection_sub h⟩
lemma int_iso (R : Space ≃ₗᵢ[ℝ] Space) (f : Space → ℝ) : ∫ y, f (R y) = ∫ y, f y := MeasureTheory.integral_comp R f
lemma hd_r {y : Space} (h : y ≠ 0) (k) : HD (e3 k) (fun y => ‖y‖) y (y k / ‖y‖) := by
  simpa using hd_norm (ContinuousLinearMap.id ℝ Space) h (e3 k)
lemma hd_x (y : Space) (k l) : HD (e3 k) (fun y => y l) y (e3 k l) := hd_co (ContinuousLinearMap.id ℝ Space) l y _

lemma picone (S : Finset ℝ) {K F : ℝ → ℝ} (hK : Continuous K) (hF : Continuous F) (T : ℝ) (hT : 0 ≤ T)
    (h : ∀ r, 0 < r → r ∉ S → ∃ d, HasDerivAt K d r ∧ d ≤ F r) : K T - K 0 ≤ ∫ r in 0..T, F r := by
  suffices ∀ (S : Finset ℝ) a b, a ≤ b → (∀ r, a < r → r < b → r ∉ S → ∃ d, HasDerivAt K d r ∧ d ≤ F r) → K b - K a ≤ ∫ r in a..b, F r from
    this S 0 T hT fun r a _ => h r a
  --> ⊢ ∀ (S : Finset ℝ) (a b : ℝ), a ≤ b → (∀ (r : ℝ), a < r → r < b → r ∉ S → ∃ d, HasDerivAt K d r ∧ d ≤ F r) → K b - K a ≤ ∫ (r : ℝ) in a..b, F r
  intro S
  --> h : ∀ (r : ℝ), 0 < r → r ∉ S✝ → ∃ d, HasDerivAt K d r ∧ d ≤ F r  ⊢ ∀ (a b : ℝ), …
  induction S using Finset.induction with
  | empty =>
    --> h : ∀ (r : ℝ), 0 < r → r ∉ S → ∃ d, HasDerivAt K d r ∧ d ≤ F r
    --> ⊢ ∀ (a b : ℝ), a ≤ b → (∀ (r : ℝ), a < r → r < b → r ∉ ∅ → ∃ d, HasDerivAt K d r ∧ d ≤ F r) → K b - K a ≤ ∫ (r : ℝ) in a..b, F r
    intro a b ab h
    --> a b : ℝ;  ab : a ≤ b;  h : ∀ (r : ℝ), a < r → r < b → r ∉ ∅ → ∃ d, HasDerivAt K d r ∧ d ≤ F r
    choose! d h1 h2 using fun r x y => h r x y (by simp)
    --> d : ℝ → ℝ;  h1 : ∀ (r : ℝ), a < r → r < b → HasDerivAt K (d r) r
    --> h2 : ∀ (r : ℝ), a < r → r < b → d r ≤ F r
    exact intervalIntegral.sub_le_integral_of_hasDeriv_right_of_le (g' := d) ab hK.continuousOn (fun r x => (h1 r x.1 x.2).hasDerivWithinAt) hF.integrableOn_Icc fun r x => h2 r x.1 x.2
  | insert c S _ ih =>
    --> c : ℝ;  a✝ : c ∉ S
    --> ih : ∀ (a b : ℝ), a ≤ b → (∀ (r : ℝ), a < r → r < b → r ∉ S → ∃ d, HasDerivAt K d r ∧ d ≤ F r) → K b - K a ≤ ∫ (r : ℝ) in a..b, F r
    --> ⊢ ∀ (a b : ℝ), a ≤ b → (∀ (r : ℝ), a < r → r < b → r ∉ insert c S → ∃ d, HasDerivAt K d r ∧ d ≤ F r) → K b - K a ≤ ∫ (r : ℝ) in a..b, F r
    intro a b ab h
    --> a b : ℝ;  ab : a ≤ b;  h : ∀ (r : ℝ), a < r → r < b → r ∉ insert c S → ∃ d, HasDerivAt K d r ∧ d ≤ F r
    by_cases hc : a < c ∧ c < b
    --> hc : a < c ∧ c < b
    · rw [← intervalIntegral.integral_add_adjacent_intervals (hF.intervalIntegrable a c) (hF.intervalIntegrable c b)]
      --> ⊢ K b - K a ≤ (∫ (x : ℝ) in a..c, F x) + ∫ (x : ℝ) in c..b, F x
      linarith [ih a c hc.1.le fun r x y z => h r x (by linarith) (by grind), ih c b hc.2.le fun r x y z => h r (by linarith) y (by grind)]
    --> hc : ¬(a < c ∧ c < b)
    · exact ih a b ab fun r x y z => h r x y (by grind)
lemma cont_div {g : ℝ → ℝ} (hg : Differentiable ℝ g) {a} (h : g a = 0) : Continuous fun r => g r ^ 2 / (r - a) := by
  have : Continuous (dslope g a) := continuousOn_univ.1 ((continuousOn_dslope univ_mem).2 ⟨hg.continuous.continuousOn, hg a⟩)
  refine (hg.continuous.mul this).congr fun r => ?_
  by_cases e : r = a
  · simp [e, h]
  · simp [dslope_of_ne _ e, slope, h]; ring
lemma cont_log {g : ℝ → ℝ} (hg : Differentiable ℝ g) (p : Polynomial ℝ) (hp : p ≠ 0) (h : ∀ a, p.eval a = 0 → g a = 0) :
    Continuous fun r => g r ^ 2 * p.derivative.eval r / p.eval r := by
  have c := hg.continuous
  --> c : Continuous g
  refine continuous_iff_continuousAt.2 fun a => ?_
  --> a : ℝ
  --> ⊢ ContinuousAt (fun r => g r ^ 2 * Polynomial.eval r (Polynomial.derivative p) / Polynomial.eval r p) a
  by_cases e : p.eval a = 0
  swap; /-> e : ¬Polynomial.eval a p = 0 -/ · fun_prop (disch := assumption)
  --> e : Polynomial.eval a p = 0
  obtain ⟨q, hq, nq⟩ := p.exists_eq_pow_rootMultiplicity_mul_and_not_dvd hp a
  --> q : Polynomial ℝ;  hq : p = (Polynomial.X - Polynomial.C a) ^ Polynomial.rootMultiplicity a p * q
  --> nq : ¬Polynomial.X - Polynomial.C a ∣ q
  generalize p.rootMultiplicity a = m at hq
  --> m : ℕ;  hq : p = (Polynomial.X - Polynomial.C a) ^ m * q
  have nq : q.eval a ≠ 0 := by rwa [Polynomial.dvd_iff_isRoot] at nq
  have : ContinuousAt (fun r => m * (g r^2/(r-a)) + g r^2*q.derivative.eval r/q.eval r) a :=
    (continuousAt_const.mul (cont_div hg (h a e)).continuousAt).add (by fun_prop (disch := assumption))
  refine this.congr ?_
  --> ⊢ (fun r => ↑m * (g r ^ 2 / (r - a)) + g r ^ 2 * Polynomial.eval r (Polynomial.derivative q) / Polynomial.eval r q) =ᶠ[𝓝 a] fun r => …
  filter_upwards [q.continuous.continuousAt.eventually_ne nq] with r hr
  --> r : ℝ;  hr : Polynomial.eval r q ≠ 0
  --> ⊢ ↑m * (g r ^ 2 / (r - a)) + g r ^ 2 * Polynomial.eval r (Polynomial.derivative q) / Polynomial.eval r q = g r ^ 2 * Polynomial.eval r (Polynomial.derivative p) / Polynomial.eval r p
  by_cases ra : r = a
  --> ra : r = a
  · simp [ra, h a e]
  --> ra : ¬r = a
  have := sub_ne_zero.2 ra
  --> this : r - a ≠ 0
  rw [hq]; rcases m with _|m
  --> hq : p = (Polynomial.X - Polynomial.C a) ^ 0 * q
  --> this : ContinuousAt (fun r => ↑0 * (g r ^ 2 / (r - a)) + g r ^ 2 * Polynomial.eval r (Polynomial.derivative q) / Polynomial.eval r q) a
  --> ⊢ ↑0 * (g r ^ 2 / (r - a)) + … = g r ^ 2 * Polynomial.eval r (Polynomial.derivative ((Polynomial.X - Polynomial.C a) ^ 0 * q)) / Polynomial.eval r ((Polynomial.X - Polynomial.C a) ^ 0 * q)
  · simp
  --> hq : p = (Polynomial.X - Polynomial.C a) ^ (m + 1) * q
  --> this : ContinuousAt (fun r => ↑(m + 1) * (g r ^ 2 / (r - a)) + g r ^ 2 * Polynomial.eval r (Polynomial.derivative q) / Polynomial.eval r q) a
  --> ⊢ ↑(m + 1) * (g r ^ 2 / (r - a)) + … = g r ^ 2 * Polynomial.eval r (Polynomial.derivative ((Polynomial.X - Polynomial.C a) ^ (m + 1) * q)) / Polynomial.eval r ((Polynomial.X - Polynomial.C a) ^ (m + 1) * q)
  simp [Polynomial.derivative_pow]; field_simp; /-> ⊢ g r ^ 2 * ((↑m + 1) * Polynomial.eval r q + (r - a) * …) * (r - a) ^ (m + 1) = g r ^ 2 * (r - a) * ((↑m + 1) * Polynomial.eval r q * (r - a) ^ m + Polynomial.eval r (Polynomial.derivative q) * (r - a) ^ (m + 1)) -/ ring
end PartA
section PartB
abbrev Cf (N : ℕ) := Fin N → Space
abbrev Fn (N : ℕ) := Cf N → ℝ
variable {N : ℕ} {u v w U U' : Fn N} {x : Cf N}
def lin (i j : Fin N) : Cf N →L[ℝ] Space := if i = j then .proj i else .proj i - .proj j
lemma lin_ap (i j : Fin N) (x) : lin i j x = if i = j then x i else x i - x j := by unfold lin; /-> ⊢ (if i = j then ContinuousLinearMap.proj i else ContinuousLinearMap.proj i - ContinuousLinearMap.proj j) x = if i = j then x i else x i - x j -/ split_ifs <;> rfl
def ed (i j : Fin N) (x : Cf N) := ‖lin i j x‖
lemma ed_ap (i j : Fin N) (x) : ed i j x = if i = j then ‖x i‖ else ‖x i - x j‖ := by rw [ed, lin_ap, apply_ite norm]
lemma ed_ii (i : Fin N) (x) : ed i i x = ‖x i‖ := by simp [ed_ap]
lemma ed_c (i j : Fin N) : ed i j = ed j i := by
  ext x; /-> x : Cf N  ⊢ ed i j x = ed j i x -/ by_cases h : i = j <;> simp [ed_ap, h, eq_comm (a := j), norm_sub_rev]
lemma ed0 (i j : Fin N) (x) : 0 ≤ ed i j x := norm_nonneg _
@[fun_prop] lemma ed_cont (i j : Fin N) : Continuous (ed i j) := (lin i j).continuous.norm
@[fun_prop] lemma ed_m (i j : Fin N) : Measurable (ed i j) := (ed_cont i j).measurable
def Om (N) : Set (Cf N) := {x | ∀ i j, 0 < ed i j x}
lemma om_n (h : x ∈ Om N) (i) : 0 < ‖x i‖ := by simpa [ed_ii] using h i i
lemma omO : IsOpen (Om N) := by
  simp only [Om, Set.setOf_forall]
  --> ⊢ IsOpen (⋂ i, ⋂ i_1, {x | 0 < ed i i_1 x})
  exact isOpen_iInter_of_finite fun i => isOpen_iInter_of_finite fun j => isOpen_lt continuous_const (ed_cont i j)
def dir (i : Fin N) (k : Fin 3) : Cf N := Pi.single i (e3 k)
lemma dir_ap (i j : Fin N) (k) : dir i k j = if j = i then e3 k else 0 := by simp [dir, Pi.single_apply]
lemma lin_dir (i j : Fin N) (k) : lin i j (dir i k) = e3 k := by
  by_cases h : i = j <;> simp [lin_ap, dir_ap, h, eq_comm (a := j)]
lemma omA : ∀ᵐ x : Cf N, x ∈ Om N := by
  refine ae_all_iff.2 fun i => ae_all_iff.2 fun j => ?_
  --> i j : Fin N  ⊢ ∀ᵐ (a : Cf N), 0 < ed i j a
  have := Measure.addHaar_submodule (volume : Measure (Cf N)) (LinearMap.ker (lin i j).toLinearMap) (fun h => by
    --> h : (↑(lin i j)).ker = ⊤  ⊢ False
    have : lin i j (dir i 0) = 0 := Submodule.eq_top_iff'.1 h _
    rw [lin_dir] at this; /-> this : e3 0 = 0 -/ simpa using congrArg norm this)
  --> this : volume ↑(↑(lin i j)).ker = 0
  filter_upwards [measure_eq_zero_iff_ae_notMem.1 this] with x hx using norm_pos_iff.2 hx
lemma int_om (h : ∀ x ∈ Om N, u x = v x) : ∫ x, u x = ∫ x, v x := integral_congr_ae (omA.mono h)
lemma ed_sm (i j : Fin N) : Sm (Om N) (ed i j) := fun _ h => (lin i j).contDiff.contDiffAt.norm ℝ (norm_pos_iff.1 (h i j))
lemma hd_ed (h : x ∈ Om N) (i j d) : HD d (ed i j) x (inner ℝ (lin i j x) (lin i j d) / ed i j x) := hd_norm _ (norm_pos_iff.1 (h i j)) d
lemma ed_bd (h : x ∈ Om N) (i j d) : |dd d (ed i j) x| ≤ ‖lin i j d‖ := by
  rw [(hd_ed h i j d).eq, abs_div, abs_of_pos (h i j), div_le_iff₀' (h i j)]; /-> ⊢ |inner ℝ ((lin i j) x) ((lin i j) d)| ≤ ed i j x * ‖(lin i j) d‖ -/ exact abs_real_inner_le_norm _ _
def RR (x : Cf N) := ∑ i, ‖x i‖
lemma RR0 (x : Cf N) : 0 ≤ RR x := by unfold RR; positivity
lemma le_RR (x : Cf N) (i) : ‖x i‖ ≤ RR x := single_le_sum (f := fun i => ‖x i‖) (by simp) (mem_univ i)
lemma ed_le (i j : Fin N) (x) : ed i j x ≤ 2 * RR x := by
  rw [ed_ap]; /-> ⊢ (if i = j then ‖x i‖ else ‖x i - x j‖) ≤ 2 * RR x -/ split_ifs <;> linarith [le_RR x i, le_RR x j, RR0 x, norm_sub_le (x i) (x j)]
def wt (x : Cf N) := exp (-RR x/100)
lemma wt0 (x : Cf N) : 0 < wt x := exp_pos _
@[fun_prop] lemma RR_c : Continuous (RR (N := N)) := by unfold RR; fun_prop
@[fun_prop] lemma wt_c : Continuous (wt (N := N)) := by unfold wt; /-> ⊢ Continuous fun x => rexp (-RR x / 100) -/ fun_prop
structure Bd (w u : Fn N) : Prop where
  s : Sm (Om N) u
  c : Continuous u
  b : ∃ C, ∀ x, |u x| ≤ C * w x
  d : ∀ d, ∃ C, ∀ x ∈ Om N, |dd d u x| ≤ C * w x
lemma Sm.hd (h : Sm (Om N) u) (hx : x ∈ Om N) (d) : HD d u x (Z.dd d u x) := hd_d (h x hx) d
lemma mle {a b A B : ℝ} (h : |a| ≤ A) (g : |b| ≤ B) : |a*b| ≤ A*B := norm_mul_le_of_le (a₁ := a) h g
lemma ale {a b A B : ℝ} (h : |a| ≤ A) (g : |b| ≤ B) : |a+b| ≤ A+B := norm_add_le_of_le (a₁ := a) h g
lemma Bd.add (h : Bd w u) (g : Bd w v) : Bd w fun x => u x + v x := by
  obtain ⟨A, a⟩ := h.b; obtain ⟨B, b⟩ := g.b
  --> A : ℝ;  a : ∀ (x : Cf N), |u x| ≤ A * w x;  B : ℝ;  b : ∀ (x : Cf N), |v x| ≤ B * w x
  refine ⟨fun x hx => (h.s x hx).add (g.s x hx), h.c.add g.c, ⟨A+B, fun x => by linarith [ale (a x) (b x)]⟩, fun d => ?_⟩
  --> d : Cf N  ⊢ ∃ C, ∀ x ∈ Om N, |dd d (fun x => u x + v x) x| ≤ C * w x
  obtain ⟨A, a⟩ := h.d d; obtain ⟨B, b⟩ := g.d d
  --> a✝ : ∀ (x : Cf N), |u x| ≤ A✝ * w x;  b✝ : ∀ (x : Cf N), |v x| ≤ B✝ * w x
  --> a : ∀ x ∈ Om N, |dd d u x| ≤ A * w x;  b : ∀ x ∈ Om N, |dd d v x| ≤ B * w x
  exact ⟨A+B, fun x hx => by rw [((h.s.hd hx d).add (g.s.hd hx d)).eq]; /-> x : Cf N;  hx : x ∈ Om N  ⊢ |dd d u x + dd d v x| ≤ (A + B) * w x -/ linarith [ale (a x hx) (b x hx)]⟩
lemma Bd.mul (h : Bd U u) (g : Bd U' v) (e : ∀ x, w x = U x * U' x) : Bd w fun x => u x * v x := by
  obtain ⟨A, a⟩ := h.b; obtain ⟨B, b⟩ := g.b
  --> A : ℝ;  a : ∀ (x : Cf N), |u x| ≤ A * U x;  B : ℝ;  b : ∀ (x : Cf N), |v x| ≤ B * U' x
  refine ⟨fun x hx => (h.s x hx).mul (g.s x hx), h.c.mul g.c, ⟨A*B, fun x => by rw [e]; linarith [mle (a x) (b x)]⟩, fun d => ?_⟩
  --> d : Cf N  ⊢ ∃ C, ∀ x ∈ Om N, |dd d (fun x => u x * v x) x| ≤ C * w x
  obtain ⟨A', a'⟩ := h.d d; obtain ⟨B', b'⟩ := g.d d
  --> A' : ℝ;  a' : ∀ x ∈ Om N, |dd d u x| ≤ A' * U x;  B' : ℝ;  b' : ∀ x ∈ Om N, |dd d v x| ≤ B' * U' x
  exact ⟨A'*B+A*B', fun x hx => by rw [((h.s.hd hx d).mul (g.s.hd hx d)).eq, e]; /-> x : Cf N;  hx : x ∈ Om N  ⊢ |dd d u x * v x + u x * dd d v x| ≤ (A' * B + A * B') * (U x * U' x) -/ linarith [ale (mle (a' x hx) (b x)) (mle (a x) (b' x hx))]⟩
lemma Bd.const (c : ℝ) (h : ∀ x, 1 ≤ w x) : Bd w fun _ => c :=
  ⟨fun _ _ => contDiffAt_const, continuous_const, ⟨|c|, fun x => le_mul_of_one_le_right (abs_nonneg _) (h x)⟩, fun d => ⟨0, by simp [dd]⟩⟩
lemma Bd.cm (h : Bd w u) (c : ℝ) : Bd w fun x => c * u x := (Bd.const (w := fun _ => 1) c (by simp)).mul h (by simp)
lemma Bd.comp {M} (h : Bd w u) (σ : Fin N → Fin M) (i : σ.Injective) : Bd (fun x : Cf M => w (x ∘ σ)) fun x => u (x ∘ σ) := by
  have o x (hx : x ∈ Om M) : x ∘ σ ∈ Om N := fun a b => by simpa [ed_ap, i.eq_iff] using hx (σ a) (σ b)
  have s : ContDiff ℝ ∞ fun x : Cf M => x ∘ σ := contDiff_pi.2 fun a => contDiff_apply ℝ _ (σ a)
  exact ⟨fun x hx => (h.s _ (o x hx)).comp x s.contDiffAt, h.c.comp s.continuous, h.b.imp fun _ a x => a _, fun d => (h.d (d ∘ σ)).imp fun _ a x hx => a _ (o x hx)⟩
def Nice (u : Fn N) := Bd wt u
lemma Nice.add (h : Nice u) (g : Nice v) : Nice (u+v) := Bd.add h g
lemma Nice.smul (h : Nice u) (c : ℝ) : Nice (c • u) := Bd.cm h c
lemma Nice.sub (h : Nice u) (g : Nice v) : Nice (u-v) := by simpa [sub_eq_add_neg] using h.add (g.smul (-1))
lemma Nice.cs (s : ContDiff ℝ ∞ u) (c : HasCompactSupport u) : Nice u := by
  have k (f : Fn N) (s : Continuous f) (c : HasCompactSupport f) : ∃ C, ∀ x, |f x| ≤ C * wt x := by
    obtain ⟨C, h⟩ := (s.mul (wt_c.inv₀ fun x => (wt0 x).ne')).bounded_above_of_compact_support c.mul_right
    --> C : ℝ;  h : ∀ (x : Cf N), ‖(f * wt⁻¹) x‖ ≤ C
    exact ⟨C, fun x => by simpa [abs_of_pos (wt0 x), mul_inv_le_iff₀ (wt0 x)] using h x⟩
  have t : Tst Set.univ u := ⟨s, c, by simp⟩
  exact ⟨fun _ _ => s.contDiffAt, s.continuous, k u s.continuous c, fun d => (k _ (t.dd d).s.continuous (t.dd d).c).imp fun _ h x _ => h x⟩
lemma Tst.nice (h : Tst (Om N) u) : Nice u := .cs h.s h.c
lemma Nice.zero : Nice (0 : Fn N) := .cs contDiff_const .zero
lemma Nice.sum {ι} (s : Finset ι) {f : ι → Fn N} (h : ∀ i ∈ s, Nice (f i)) : Nice (∑ i ∈ s, f i) :=
  sum_induction _ Nice (fun _ _ => Nice.add) .zero h
def pm (σ : Equiv.Perm (Fin N)) (u : Fn N) : Fn N := fun x => u (x ∘ σ)
lemma RR_p (σ : Equiv.Perm (Fin N)) (x : Cf N) : RR (x ∘ σ) = RR x := Equiv.sum_comp σ fun i => ‖x i‖
lemma ed_p (σ : Equiv.Perm (Fin N)) (x : Cf N) (i j) : ed i j (x ∘ σ) = ed (σ i) (σ j) x := by simp [ed_ap]
lemma om_p (σ : Equiv.Perm (Fin N)) (h : x ∈ Om N) : x ∘ σ ∈ Om N := fun i j => by rw [ed_p]; /-> ⊢ 0 < ed (σ i) (σ j) x -/ exact h _ _
lemma Nice.pm (h : Nice u) (σ) : Nice (pm σ u) := by
  have := Bd.comp h σ σ.injective
  --> this : Bd (fun x => wt (x ∘ ⇑σ)) fun x => u (x ∘ ⇑σ)
  simp only [wt, RR_p] at this; /-> this : Bd (fun x => rexp (-RR x / 100)) fun x => u (x ∘ ⇑σ) -/ exact this
syntax "nice" : tactic
macro_rules | `(tactic| nice) => `(tactic| with_reducible first | assumption | (apply Nice.add <;> nice) | (apply Nice.sub <;> nice) | (apply Nice.smul; nice) | (apply Nice.pm; nice))
lemma int_pm (σ : Equiv.Perm (Fin N)) (F : Fn N) : ∫ x : Cf N, F (x ∘ σ) = ∫ x, F x :=
  ((volume_measurePreserving_piCongrLeft (fun _ : Fin N => Space) σ).symm).integral_comp' F
lemma ig_pm (σ : Equiv.Perm (Fin N)) {F : Fn N} (h : Integrable F) : Integrable fun x : Cf N => F (x ∘ σ) :=
  ((volume_measurePreserving_piCongrLeft (fun _ : Fin N => Space) σ).symm).integrable_comp_of_integrable h
lemma int_rot (R : Fin N → Space ≃ₗᵢ[ℝ] Space) (F : Fn N) : ∫ x : Cf N, F (fun i => R i (x i)) = ∫ x, F x :=
  (volume_preserving_pi fun i => (R i).measurePreserving).integral_comp (MeasurableEquiv.piCongrRight fun i => (R i).toMeasurableEquiv).measurableEmbedding F
lemma split_mp (i : Fin (N+1)) : MeasurePreserving (fun p : Space × Cf N => (i.insertNth p.1 p.2 : Cf (N+1))) (volume.prod volume) volume :=
  (volume_preserving_piFinSuccAbove (fun _ => Space) i).symm
lemma split_v (i : Fin (N+1)) (F : Fn (N+1)) : ∫ x, F x = ∫ p : Space × Cf N, F (i.insertNth p.1 p.2) ∂volume.prod volume :=
  ((volume_preserving_piFinSuccAbove (fun _ => Space) i).symm.integral_comp' F).symm
lemma split_i (i : Fin (N+1)) (F : Fn (N+1)) : Integrable F ↔ Integrable (fun p : Space × Cf N => F (i.insertNth p.1 p.2)) (volume.prod volume) :=
  ((volume_preserving_piFinSuccAbove (fun _ => Space) i).symm.integrable_comp_emb (MeasurableEquiv.measurableEmbedding _)).symm
lemma slice_le (i : Fin N) (hu : Integrable u) (hv : Integrable v)
    (h : ∀ x : Cf N, (∀ j, j ≠ i → x j ≠ 0) → ∫ y, u (Function.update x i y) ≤ ∫ y, v (Function.update x i y)) : ∫ x, u x ≤ ∫ x, v x := by
  rcases N with _|N; /-> u v : Fn 0;  i : Fin 0;  h : ∀ (x : Cf 0), (∀ (j : Fin 0), j ≠ i → x j ≠ 0) → …  ⊢ ∫ (x : Cf 0), u x ≤ ∫ (x : Cf 0), v x -/ · exact i.elim0
  --> u v : Fn (N + 1);  i : Fin (N + 1)
  --> h : ∀ (x : Cf (N + 1)), (∀ (j : Fin (N + 1)), j ≠ i → x j ≠ 0) → …
  --> ⊢ ∫ (x : Cf (N + 1)), u x ≤ ∫ (x : Cf (N + 1)), v x
  rw [split_i i] at hu hv
  --> hu : Integrable (fun p => u (i.insertNth p.1 p.2)) (volume.prod volume)
  --> hv : Integrable (fun p => v (i.insertNth p.1 p.2)) (volume.prod volume)
  rw [split_v i, split_v i, integral_prod_symm _ hu, integral_prod_symm _ hv]
  --> ⊢ ∫ (y : Cf N) (x : Space), u (i.insertNth (x, y).1 (x, y).2) ≤ ∫ (y : Cf N) (x : Space), v (i.insertNth (x, y).1 (x, y).2)
  refine integral_mono_ae hu.integral_prod_right hv.integral_prod_right (omA.mono fun x hx => ?_)
  --> x : Cf N;  hx : x ∈ Om N
  --> ⊢ (fun y => ∫ (x : Space), u (i.insertNth (x, y).1 (x, y).2)) x ≤ (fun y => ∫ (x : Space), v (i.insertNth (x, y).1 (x, y).2)) x
  simpa using h (i.insertNth 0 x) fun j hj => by
    --> j : Fin (N + 1);  hj : j ≠ i  ⊢ i.insertNth 0 x j ≠ 0
    obtain ⟨k, rfl⟩ := Fin.exists_succAbove_eq hj
    --> k : Fin N;  hj : i.succAbove k ≠ i  ⊢ i.insertNth 0 x (i.succAbove k) ≠ 0
    simpa using om_n hx k
lemma slice_eq (i : Fin N) (hu : Integrable u) (hv : Integrable v)
    (h : ∀ x : Cf N, ∫ y, u (Function.update x i y) = ∫ y, v (Function.update x i y)) : ∫ x, u x = ∫ x, v x :=
  (slice_le i hu hv fun x _ => (h x).le).antisymm (slice_le i hv hu fun x _ => (h x).ge)
lemma ex_RR {a : ℝ} (h : 0 < a) : Integrable fun x : Cf N => exp (-a * RR x) := by
  simp only [RR, mul_sum, Real.exp_sum]
  --> ⊢ Integrable (fun x => ∏ x_1, rexp (-a * ‖x x_1‖)) volume
  exact Integrable.fintype_prod (f := fun _ (y : Space) => exp (-a*‖y‖)) fun _ => ex_i h
lemma wt_sq (x : Cf N) : wt x ^ 2 = exp (-(1/50) * RR x) := by rw [wt, ← Real.exp_nat_mul]; congr 1; /-> ⊢ ↑2 * (-RR x / 100) = -(1 / 50) * RR x -/ ring
structure Pot (U : Fn N) : Prop where
  m : Measurable U
  i : Integrable fun x => U x * wt x ^ 2
lemma Pot.const (c : ℝ) : Pot fun _ : Cf N => c := ⟨measurable_const, by simp only [wt_sq]; /-> ⊢ Integrable (fun x => c * rexp (-(1 / 50) * RR x)) volume -/ exact (ex_RR (by norm_num)).const_mul c⟩
lemma Pot.add (h : Pot U) (g : Pot U') : Pot fun x => U x + U' x := ⟨h.m.add g.m, by simp only [add_mul]; /-> ⊢ Integrable (fun x => U x * wt x ^ 2 + U' x * wt x ^ 2) volume -/ exact h.i.add g.i⟩
lemma Pot.cm (h : Pot U) (c : ℝ) : Pot fun x => c * U x := ⟨h.m.const_mul c, by simp only [mul_assoc]; /-> ⊢ Integrable (fun x => c * (U x * wt x ^ 2)) volume -/ exact h.i.const_mul c⟩
lemma Pot.sub (h : Pot U) (g : Pot U') : Pot fun x => U x - U' x := by simpa [sub_eq_add_neg] using h.add (g.cm (-1))
lemma Pot.sum {ι} (s : Finset ι) {f : ι → Fn N} (h : ∀ i, Pot (f i)) : Pot fun x => ∑ i ∈ s, f i x :=
  ⟨Finset.measurable_sum _ fun i _ => (h i).m, by simp only [sum_mul]; /-> ⊢ Integrable (fun x => ∑ i ∈ s, f i x * wt x ^ 2) volume -/ exact integrable_finset_sum _ fun i _ => (h i).i⟩
lemma Pot.mono (h : Pot U) (m : Measurable U') (l : ∀ x ∈ Om N, |U' x| ≤ U x) : Pot U' :=
  ⟨m, h.i.mono' (m.mul (wt_c.pow 2).measurable).aestronglyMeasurable (omA.mono fun x hx => mle (l x hx) (by simp))⟩
def iv (i j : Fin N) (x : Cf N) := (ed i j x)⁻¹
lemma iv0 (i j : Fin N) (x) : 0 ≤ iv i j x := inv_nonneg.2 (ed0 ..)
@[fun_prop] lemma iv_m (i j : Fin N) : Measurable (iv i j) := (ed_m i j).inv
lemma Pot.iv2 (i j : Fin N) : Pot fun x => iv i j x ^ 2 := by
  refine ⟨by fun_prop, ?_⟩
  --> ⊢ Integrable (fun x => iv i j x ^ 2 * wt x ^ 2) volume
  rcases N with _|N; /-> i j : Fin 0 -/ · exact i.elim0
  --> i j : Fin (N + 1)
  obtain ⟨g, m, hg⟩ : ∃ g : Cf N → Space, Measurable g ∧ ∀ y x, ed i j (i.insertNth y x) = ‖y - g x‖ := by
    by_cases h : j = i
    --> h : j = i
    · exact ⟨0, measurable_const, by simp [h, ed_ap]⟩
    --> h : ¬j = i
    · obtain ⟨k, rfl⟩ := Fin.exists_succAbove_eq h
      --> k : Fin N;  h : ¬i.succAbove k = i
      --> ⊢ ∃ g, Measurable g ∧ ∀ (y : Space) (x : Fin N → Space), ed i (i.succAbove k) (i.insertNth y x) = ‖y - g x‖
      exact ⟨(· k), by fun_prop, by simp [ed_ap]⟩
  have a := (pe_i (-2) le_rfl (a := 1/200) (by norm_num))
  --> a : Integrable (fun y => ‖y‖ ^ (-2) * rexp (-(1 / 200) * ‖y‖)) volume
  have mp := (MeasurePreserving.id (volume : Measure (Cf N))).skew_product (g := fun x y => y - g x) (μc := volume) (μd := volume) (by fun_prop)
    (.of_forall fun x => (measurePreserving_sub_right volume (g x)).map_eq)
  --> mp : MeasurePreserving (fun p => (id p.1, p.2 - g p.1)) (volume.prod volume) (volume.prod volume)
  have := (mp.integrable_comp_of_integrable ((ex_RR (a := 1/100) (by norm_num)).mul_prod a)).swap
  --> this : Integrable (((fun z => rexp (-(1 / 100) * RR z.1) * (‖z.2‖ ^ (-2) * rexp (-(1 / 200) * ‖z.2‖))) ∘ fun p => (id p.1, p.2 - g p.1)) ∘ Prod.swap) (volume.prod volume)
  rw [split_i i]
  --> ⊢ Integrable (fun p => iv i j (i.insertNth p.1 p.2) ^ 2 * wt (i.insertNth p.1 p.2) ^ 2) (volume.prod volume)
  refine this.mono' (Measurable.aestronglyMeasurable ((((iv_m i j).pow_const 2).mul (wt_c.pow 2).measurable).comp (split_mp i).measurable)) (.of_forall fun ⟨y, x⟩ => ?_)
  --> x✝ : Space × Cf N;  y : Space;  x : Cf N
  --> ⊢ ‖iv i j (i.insertNth (y, x).1 (y, x).2) ^ 2 * wt (i.insertNth (y, x).1 (y, x).2) ^ 2‖ ≤ (((fun z => rexp (-(1 / 100) * RR z.1) * (‖z.2‖ ^ (-2) * rexp (-(1 / 200) * ‖z.2‖))) ∘ fun p => (id p.1, p.2 - g p.1)) ∘ Prod.swap) (y, x)
  have l := ed_le i j (i.insertNth y x)
  --> l : ed i j (i.insertNth y x) ≤ 2 * RR (i.insertNth y x)
  have r : RR (i.insertNth y x) = ‖y‖ + RR x := by simp [RR, Fin.sum_univ_succAbove _ i]
  rw [norm_of_nonneg (by positivity)]
  --> ⊢ iv i j (i.insertNth (y, x).1 (y, x).2) ^ 2 * wt (i.insertNth (y, x).1 (y, x).2) ^ 2 ≤ (((fun z => rexp (-(1 / 100) * RR z.1) * (‖z.2‖ ^ (-2) * rexp (-(1 / 200) * ‖z.2‖))) ∘ fun p => (id p.1, p.2 - g p.1)) ∘ Prod.swap) (y, x)
  simp only [iv, hg, wt_sq, Function.comp, Prod.swap, id, zpow_neg, zpow_ofNat, inv_pow] at l ⊢
  --> l : ‖y - g x‖ ≤ 2 * RR (i.insertNth y x)
  --> ⊢ (‖y - g x‖ ^ 2)⁻¹ * rexp (-(1 / 50) * RR (i.insertNth y x)) ≤ rexp (-(1 / 100) * RR x) * ((‖y - g x‖ ^ 2)⁻¹ * rexp (-(1 / 200) * ‖y - g x‖))
  rw [mul_left_comm, ← exp_add]; gcongr; /-> ⊢ -(1 / 50) * RR (i.insertNth y x) ≤ -(1 / 100) * RR x + -(1 / 200) * ‖y - g x‖ -/ linarith [norm_nonneg y]
lemma Pot.ivv (i j k l : Fin N) : Pot fun x => iv i j x * iv k l x :=
  ((Pot.iv2 i j).add (.iv2 k l)).mono (by fun_prop) fun x _ => abs_le.2 (by constructor <;> nlinarith [sq_nonneg (iv i j x - iv k l x), sq_nonneg (iv i j x + iv k l x)])
lemma Pot.iv (i j : Fin N) : Pot (iv i j) :=
  ((Pot.iv2 i j).add (.const 1)).mono (by fun_prop) fun x _ => by rw [abs_of_nonneg (iv0 ..)]; /-> ⊢ Z.iv i j x ≤ Z.iv i j x ^ 2 + 1 -/ nlinarith [sq_nonneg (Z.iv i j x - 1)]
def Dec (u : Fn N) := AEStronglyMeasurable u ∧ ∃ C, ∀ x ∈ Om N, |u x| ≤ C * wt x
lemma Sm.ae (h : Sm (Om N) u) : AEStronglyMeasurable u := by
  have := ContinuousOn.aestronglyMeasurable (μ := volume) (fun x hx => (h x hx).continuousAt.continuousWithinAt) omO.measurableSet
  --> this : AEStronglyMeasurable u (volume.restrict (Om N))
  rwa [Measure.restrict_eq_self_of_ae_mem omA] at this
lemma Nice.dec (h : Nice u) : Dec u := ⟨h.c.aestronglyMeasurable, h.b.imp fun _ a x _ => a x⟩
lemma Nice.dd (h : Nice u) (d) : Dec (dd d u) := ⟨(h.s.dd omO d).ae, h.d d⟩
lemma Pot.int (h : Pot U) (a : Dec u) (b : Dec v) : Integrable fun x => U x * (u x * v x) := by
  obtain ⟨A, ha⟩ := a.2; obtain ⟨B, hb⟩ := b.2
  --> A : ℝ;  ha : ∀ x ∈ Om N, |u x| ≤ A * wt x;  B : ℝ;  hb : ∀ x ∈ Om N, |v x| ≤ B * wt x
  refine (h.i.abs.const_mul (A*B)).mono' (h.m.aestronglyMeasurable.mul (a.1.mul b.1)) (omA.mono fun x hx => ?_)
  --> x : Cf N;  hx : x ∈ Om N  ⊢ ‖U x * (u x * v x)‖ ≤ A * B * |U x * wt x ^ 2|
  refine (mle le_rfl (mle (ha x hx) (hb x hx))).trans_eq ?_
  --> ⊢ |U x| * (A * wt x * (B * wt x)) = A * B * |U x * wt x ^ 2|
  simp [abs_mul]; /-> ⊢ |U x| * (A * wt x * (B * wt x)) = A * B * (|U x| * wt x ^ 2) -/ ring
lemma Pot.ni (h : Pot U) (a : Nice u) (b : Nice v) : Integrable fun x => U x * (u x * v x) := h.int a.dec b.dec
lemma Dec.int (a : Dec u) (b : Dec v) : Integrable fun x => u x * v x := by simpa using (Pot.const 1).int a b

def PF (U u v : Fn N) := ∫ x, U x * (u x * v x)
def ip (u v : Fn N) := ∫ x, u x * v x
def KK (i : Fin N) (u v : Fn N) := ∑ k, ip (dd (dir i k) u) (dd (dir i k) v)
lemma ip_c (u v : Fn N) : ip u v = ip v u := by simp only [ip, mul_comm]
lemma ip0 (u : Fn N) : 0 ≤ ip u u := integral_nonneg fun _ => mul_self_nonneg _
lemma KK0 (i) (u : Fn N) : 0 ≤ KK i u u := sum_nonneg fun _ _ => ip0 _
lemma PF0 (h : ∀ x, 0 ≤ U x) (u : Fn N) : 0 ≤ PF U u u := integral_nonneg fun x => mul_nonneg (h x) (mul_self_nonneg _)
structure Bil (B : Fn N → Fn N → ℝ) : Prop where
  c : ∀ u v, B u v = B v u
  al : ∀ {u v w}, Nice u → Nice v → Nice w → B (u+v) w = B u w + B v w
  ml : ∀ (c : ℝ) u v, B (c • u) v = c * B u v
variable {B B' : Fn N → Fn N → ℝ}
lemma Bil.ar (h : Bil B) (a : Nice u) (b : Nice v) (c : Nice w) : B w (u+v) = B w u + B w v := by simp only [h.c w, h.al a b c]
lemma Bil.mr (h : Bil B) (c : ℝ) (u v) : B u (c • v) = c * B u v := by simp only [h.c u, h.ml]
lemma Bil.sl (h : Bil B) (a : Nice u) (b : Nice v) (c : Nice w) : B (u-v) w = B u w - B v w := by
  rw [eq_sub_iff_add_eq, ← h.al (a.sub b) b c]; /-> ⊢ B (u - v + v) w = B u w -/ simp
lemma Bil.sr (h : Bil B) (a : Nice u) (b : Nice v) (c : Nice w) : B w (u-v) = B w u - B w v := by simp only [h.c w, h.sl a b c]
macro "bil" h:term:max l:(Lean.Parser.Tactic.location)? : tactic =>
  `(tactic| simp (disch := nice) only [Bil.al $h, Bil.ar $h, Bil.sl $h, Bil.sr $h, Bil.ml $h, Bil.mr $h] $[$l]?)
lemma Bil.suml (h : Bil B) {ι} (s : Finset ι) {f : ι → Fn N} (a : ∀ i, Nice (f i)) (b : Nice v) : B (∑ i ∈ s, f i) v = ∑ i ∈ s, B (f i) v := by
  classical
  induction s using Finset.induction with
  --> ⊢ B (∑ i ∈ ∅, f i) v = ∑ i ∈ ∅, B (f i) v
  | empty => simpa using h.ml 0 0 v
  --> i : ι;  n : i ∉ s;  ih : B (∑ i ∈ s, f i) v = ∑ i ∈ s, B (f i) v
  --> ⊢ B (∑ i ∈ insert i s, f i) v = ∑ i ∈ insert i s, B (f i) v
  | insert i s n ih => rw [sum_insert n, sum_insert n, h.al (a i) (.sum _ fun i _ => a i) b, ih]
lemma Bil.gram (h : Bil B) {ι} (s : Finset ι) {f : ι → Fn N} (a : ∀ i, Nice (f i)) (c : ι → ℝ) :
    B (∑ i ∈ s, c i • f i) (∑ i ∈ s, c i • f i) = ∑ i ∈ s, ∑ j ∈ s, c i * B (f i) (f j) * c j := by
  have b i := (a i).smul (c i)
  --> b : ∀ (i : ι), Nice (c i • f i)
  rw [h.suml s b (.sum _ fun i _ => b i)]; refine sum_congr rfl fun i _ => ?_
  --> i : ι;  x✝ : i ∈ s  ⊢ B (c i • f i) (∑ i ∈ s, c i • f i) = ∑ j ∈ s, c i * B (f i) (f j) * c j
  rw [h.c, h.suml s b (b i)]; refine sum_congr rfl fun j _ => ?_
  --> j : ι;  x✝ : j ∈ s  ⊢ B (c j • f j) (c i • f i) = c i * B (f i) (f j) * c j
  rw [h.ml, h.mr, h.c]; /-> ⊢ c j * (c i * B (f i) (f j)) = c i * B (f i) (f j) * c j -/ ring
lemma Pot.bil (h : Pot U) : Bil (PF U) :=
  ⟨fun u v => by simp only [PF, mul_comm], fun a b c => by simp only [PF]; rw [← integral_add (h.ni a c) (h.ni b c)]; /-> ⊢ ∫ (x : Cf N), U x * ((u✝ + v✝) x * w✝ x) = ∫ (a : Cf N), U a * (u✝ a * w✝ a) + U a * (v✝ a * w✝ a) -/ simp [add_mul, mul_add],
   fun c u v => by simp only [PF, ← integral_const_mul]; congr 1; ext; simp; /-> x✝ : Cf N  ⊢ U x✝ * (c * u x✝ * v x✝) = c * (U x✝ * (u x✝ * v x✝)) -/ ring⟩
lemma PF1 : PF (fun _ : Cf N => 1) = ip := by ext; /-> x✝¹ x✝ : Fn N  ⊢ PF (fun x => 1) x✝¹ x✝ = ip x✝¹ x✝ -/ simp [PF, ip]
lemma bip : Bil (ip (N := N)) := PF1 ▸ (Pot.const 1).bil
lemma bK (i : Fin N) : Bil (KK i) := by
  refine ⟨fun u v => by simp only [KK, ip_c], fun {u v w} a b c => ?_, fun c u v => ?_⟩
  --> u v w : Fn N;  a : Nice u;  b : Nice v;  c : Nice w  ⊢ KK i (u + v) w = KK i u w + KK i v w
  · simp only [KK, ip, ← sum_add_distrib]; refine sum_congr rfl fun k _ => ?_
    --> k : Fin 3;  x✝ : k ∈ univ
    --> ⊢ ∫ (x : Cf N), dd (dir i k) (u + v) x * dd (dir i k) w x = (∫ (x : Cf N), dd (dir i k) u x * dd (dir i k) w x) + ∫ (x : Cf N), dd (dir i k) v x * dd (dir i k) w x
    rw [← integral_add ((a.dd _).int (c.dd _)) ((b.dd _).int (c.dd _))]
    --> ⊢ … = ∫ (a : Cf N), dd (dir i k) u a * dd (dir i k) w a + dd (dir i k) v a * dd (dir i k) w a
    exact int_om fun x hx => by rw [← add_mul, ← ((a.s.hd hx _).add (b.s.hd hx _)).eq]; /-> x : Cf N;  hx : x ∈ Om N  ⊢ dd (dir i k) (u + v) x * dd (dir i k) w x = dd (dir i k) (fun x => u x + v x) x * dd (dir i k) w x -/ rfl
  --> c : ℝ;  u v : Fn N  ⊢ KK i (c • u) v = c * KK i u v
  · simp only [KK, ip, mul_sum, ← integral_const_mul, Pi.smul_def, smul_eq_mul, dd_cm, mul_assoc]
def sn (B : Fn N → Fn N → ℝ) (u : Fn N) := √(B u u)
lemma sn0 (B) (u : Fn N) : 0 ≤ sn B u := Real.sqrt_nonneg _
structure PS (B : Fn N → Fn N → ℝ) : Prop extends Bil B where
  p : ∀ u, 0 ≤ B u u
lemma PS.sq (h : PS B) (u) : B u u = sn B u ^ 2 := (Real.sq_sqrt (h.p u)).symm
lemma PS.cs (h : PS B) (a : Nice u) (b : Nice v) : |B u v| ≤ sn B u * sn B v := cs_q (h.p u) fun t => by
  --> ⊢ 0 ≤ B u u * (t * t) + 2 * B u v * t + B v v
  have := h.p (t • u + v); bil h.1 at this; rw [h.c v u] at this; /-> this : 0 ≤ t * (t * B u u) + t * B u v + (t * B u v + B v v) -/ linarith
lemma PS.add (h : PS B) (a : Nice u) (b : Nice v) : sn B (u+v) ≤ sn B u + sn B v := by
  refine Real.sqrt_le_iff.2 ⟨add_nonneg (sn0 ..) (sn0 ..), ?_⟩
  --> ⊢ B (u + v) (u + v) ≤ (sn B u + sn B v) ^ 2
  bil h.1; /-> ⊢ B u u + B u v + (B v u + B v v) ≤ (sn B u + sn B v) ^ 2 -/ linarith [h.c u v, h.sq u, h.sq v, (abs_le.1 (h.cs a b)).2]
lemma PS.smul (h : PS B) (c : ℝ) (u) : sn B (c • u) = |c| * sn B u := by
  rw [sn, h.ml, h.1.mr, ← mul_assoc, Real.sqrt_mul (mul_self_nonneg _), sqrt_mul_self_eq_abs, sn]
lemma PS.sub (h : PS B) (a : Nice u) (b : Nice v) : sn B (u-v) ≤ sn B u + sn B v := by
  have := h.add a (b.smul (-1)); rw [h.smul] at this; /-> this : sn B (u + -1 • v) ≤ sn B u + |(-1)| * sn B v -/ simpa [sub_eq_add_neg] using this
lemma pip : PS (ip (N := N)) := ⟨bip, ip0⟩
lemma pK (i : Fin N) : PS (KK i) := ⟨bK i, KK0 i⟩
lemma Pot.ps (h : Pot U) (p : ∀ x, 0 ≤ U x) : PS (PF U) := ⟨h.bil, PF0 p⟩
lemma Bil.add (h : Bil B) (g : Bil B') : Bil fun u v => B u v + B' u v :=
  ⟨fun u v => by rw [h.c, g.c], fun a b c => by rw [h.al a b c, g.al a b c]; ring, fun c u v => by rw [h.ml, g.ml]; /-> ⊢ c * B u v + c * B' u v = c * (B u v + B' u v) -/ ring⟩
lemma Bil.cm (h : Bil B) (t : ℝ) : Bil fun u v => t * B u v :=
  ⟨fun u v => by rw [h.c], fun a b c => by rw [h.al a b c]; ring, fun c u v => by rw [h.ml]; /-> ⊢ t * (c * B u v) = c * (t * B u v) -/ ring⟩

open Real in
def ph (n : ℕ) (t : ℝ) := smoothTransition (n*t-1) * smoothTransition (n-t)
def ct (n : ℕ) : Fn N := fun x => ∏ e : Fin N × Fin N, ph n (ed e.1 e.2 x)
lemma st_b (t) : |smoothTransition t| ≤ 1 := by rw [abs_of_nonneg (smoothTransition.nonneg _)]; exact smoothTransition.le_one _
lemma ph_b (n t) : |ph n t| ≤ 1 := (mle (st_b _) (st_b _)).trans (by simp)
lemma ph_s (n) : ContDiff ℝ ∞ (ph n) := (smoothTransition.contDiff.comp (by fun_prop)).mul (smoothTransition.contDiff.comp (by fun_prop))
lemma ph_d : ∃ C, ∀ n t, 0 < t → ∃ a, HasDerivAt (ph n) a t ∧ |a| ≤ C * (t⁻¹+1) := by
  have s : ContDiff ℝ 1 smoothTransition := smoothTransition.contDiff (n := 1)
  have c : HasCompactSupport (deriv smoothTransition) := .intro (isCompact_Icc (a := 0) (b := 1)) fun t h => by
    --> t : ℝ;  h : t ∉ Set.Icc 0 1  ⊢ deriv smoothTransition t = 0
    rcases lt_or_ge t 0 with a|a
    --> a : t < 0
    · exact IsLocalMin.deriv_eq_zero (.of_forall fun y => by simp [smoothTransition.zero_of_nonpos a.le, smoothTransition.nonneg])
    --> a : 0 ≤ t
    · exact IsLocalMax.deriv_eq_zero (.of_forall fun y => by simp [smoothTransition.one_of_one_le (x := t) (by grind), smoothTransition.le_one])
  obtain ⟨A, a⟩ := (s.continuous_deriv le_rfl).bounded_above_of_compact_support c
  --> A : ℝ;  a : ∀ (x : ℝ), ‖deriv smoothTransition x‖ ≤ A
  obtain ⟨B, b⟩ := ((s.continuous_deriv le_rfl).mul (continuous_add_const 1)).bounded_above_of_compact_support c.mul_right
  --> B : ℝ;  b : ∀ (x : ℝ), ‖(deriv smoothTransition * fun x => x + 1) x‖ ≤ B
  have d t := (s.differentiable (by simp) t).hasDerivAt
  --> d : ∀ (t : ℝ), HasDerivAt smoothTransition (deriv smoothTransition t) t
  refine ⟨max A B, fun n t h => ⟨_, ((d _).comp t (((hasDerivAt_id' t).const_mul (n:ℝ)).sub_const 1)).mul ((d _).comp t ((hasDerivAt_id' t).const_sub (n:ℝ))), ?_⟩⟩
  --> n : ℕ;  t : ℝ;  h : 0 < t
  --> ⊢ |deriv smoothTransition (↑n * t - 1) * (↑n * 1) * (↑n - t).smoothTransition + (smoothTransition ∘ fun x => ↑n * x - 1) t * (deriv smoothTransition (↑n - t) * -1)| ≤ max A B * (t⁻¹ + 1)
  refine (ale (mle (A := max A B * t⁻¹) ?_ (st_b _)) (mle (B := max A B) (st_b _) ?_)).trans_eq (by ring)
  --> ⊢ |deriv smoothTransition (↑n * t - 1) * (↑n * 1)| ≤ max A B * t⁻¹
  · rw [le_mul_inv_iff₀ h]; refine le_max_of_le_right ?_; /-> ⊢ |deriv smoothTransition (↑n * t - 1) * (↑n * 1)| * t ≤ B -/ simpa [abs_of_pos h, mul_assoc] using b (n*t-1)
  --> ⊢ |deriv smoothTransition (↑n - t) * -1| ≤ max A B
  · refine le_max_of_le_left ?_; /-> ⊢ |deriv smoothTransition (↑n - t) * -1| ≤ A -/ simpa using a (n-t)
lemma pr_b {ι} (s : Finset ι) (n) (f : ι → ℝ) : |∏ e ∈ s, ph n (f e)| ≤ 1 := by
  rw [abs_prod]; /-> ⊢ ∏ x ∈ s, |ph n (f x)| ≤ 1 -/ exact prod_le_one (by simp) fun _ _ => ph_b _ _
lemma ct_b (n) (x : Cf N) : |ct n x| ≤ 1 := pr_b ..
lemma ct_t (n) : Tst (Om N) (ct n) := by
  refine .mk' (K := {x | ∀ i j, 1 ≤ n * ed i j x ∧ ed i j x ≤ n}) (fun x hx => contDiffAt_prod fun e _ => (ph_s n).contDiffAt.comp x (ed_sm _ _ x hx)) ?_ ?_ ?_
  --> ⊢ IsCompact {x | ∀ (i j : Fin N), 1 ≤ ↑n * ed i j x ∧ ed i j x ≤ ↑n}
  · refine (isCompact_closedBall (0 : Cf N) n).of_isClosed_subset ?_ fun x hx => ?_
    --> ⊢ IsClosed {x | ∀ (i j : Fin N), 1 ≤ ↑n * ed i j x ∧ ed i j x ≤ ↑n}
    · simp only [Set.setOf_forall]
      --> ⊢ IsClosed (⋂ i, ⋂ i_1, {x | 1 ≤ ↑n * ed i i_1 x ∧ ed i i_1 x ≤ ↑n})
      exact isClosed_iInter fun i => isClosed_iInter fun j => (isClosed_le (f := fun _ => (1:ℝ)) (g := fun x => n * ed i j x) (by fun_prop) (by fun_prop)).inter (isClosed_le (ed_cont i j) continuous_const)
    --> x : Cf N;  hx : x ∈ {x | ∀ (i j : Fin N), 1 ≤ ↑n * ed i j x ∧ ed i j x ≤ ↑n}
    --> ⊢ x ∈ Metric.closedBall 0 ↑n
    · rw [mem_closedBall_zero_iff, pi_norm_le_iff_of_nonneg (by simp)]; /-> ⊢ ∀ (i : Fin N), ‖x i‖ ≤ ↑n -/ exact fun i => ed_ii i x ▸ (hx i i).2
  --> ⊢ {x | ∀ (i j : Fin N), 1 ≤ ↑n * ed i j x ∧ ed i j x ≤ ↑n} ⊆ Om N
  · exact fun x hx i j => pos_of_mul_pos_right (one_pos.trans_le (hx i j).1) (by simp)
  --> ⊢ ∀ (x : Cf N), ct n x ≠ 0 → x ∈ {x | ∀ (i j : Fin N), 1 ≤ ↑n * ed i j x ∧ ed i j x ≤ ↑n}
  · intro x hx i j
    --> x : Cf N;  hx : ct n x ≠ 0;  i j : Fin N  ⊢ 1 ≤ ↑n * ed i j x ∧ ed i j x ≤ ↑n
    have := prod_ne_zero_iff.1 hx (i,j) (by simp)
    --> this : ph n (ed (i, j).1 (i, j).2 x) ≠ 0
    simp [ph] at this; /-> this : 1 < ↑n * ed i j x ∧ ed i j x < ↑n -/ exact ⟨this.1.le, this.2.le⟩
lemma ct_e (h : x ∈ Om N) : ∀ᶠ n in atTop, ct n x = 1 := by
  have t := tendsto_natCast_atTop_atTop (R := ℝ)
  --> t : Tendsto Nat.cast atTop atTop
  have := eventually_all.2 fun e : Fin N × Fin N => ((t.atTop_mul_const (h e.1 e.2)).eventually_ge_atTop 2).and (t.eventually_ge_atTop (ed e.1 e.2 x+1))
  --> this : ∀ᶠ (x_1 : ℕ) in atTop, ∀ (i : Fin N × Fin N), 2 ≤ ↑x_1 * ed i.1 i.2 x ∧ ed i.1 i.2 x + 1 ≤ ↑x_1
  refine this.mono fun n h => prod_eq_one fun e _ => ?_
  --> n : ℕ;  h : ∀ (i : Fin N × Fin N), 2 ≤ ↑n * ed i.1 i.2 x ∧ ed i.1 i.2 x + 1 ≤ ↑n;  e : Fin N × Fin N
  --> x✝ : e ∈ univ  ⊢ ph n (ed e.1 e.2 x) = 1
  rw [ph, smoothTransition.one_of_one_le (by linarith [(h e).1]), smoothTransition.one_of_one_le (by linarith [(h e).2]), one_mul]
lemma ct_d (d : Cf N) : ∃ U, Pot U ∧ ∀ n, ∀ x ∈ Om N, dd d (ct n) x ^ 2 ≤ U x := by
  obtain ⟨C, hC⟩ := ph_d
  --> C : ℝ;  hC : ∀ (n : ℕ) (t : ℝ), 0 < t → ∃ a, HasDerivAt (ph n) a t ∧ |a| ≤ C * (t⁻¹ + 1)
  suffices ∀ s : Finset (Fin N × Fin N), ∃ U, Pot U ∧ ∀ n, ∀ x ∈ Om N, ∃ a, HD d (fun x => ∏ e ∈ s, ph n (ed e.1 e.2 x)) x a ∧ a^2 ≤ U x by
    --> this : ∀ (s : Finset (Fin N × Fin N)), ∃ U, Pot U ∧ ∀ (n : ℕ), ∀ x ∈ Om N, ∃ a, HD d (fun x => ∏ e ∈ s, ph n (ed e.1 e.2 x)) x a ∧ a ^ 2 ≤ U x
    obtain ⟨U, p, h⟩ := this univ
    --> U : Fn N;  p : Pot U
    --> h : ∀ (n : ℕ), ∀ x ∈ Om N, ∃ a, HD d (fun x => ∏ e, ph n (ed e.1 e.2 x)) x a ∧ a ^ 2 ≤ U x
    exact ⟨U, p, fun n x hx => by obtain ⟨a, h, g⟩ := h n x hx; /-> n : ℕ;  x : Cf N;  hx : x ∈ Om N;  a : ℝ;  h : HD d (fun x => ∏ e, ph n (ed e.1 e.2 x)) x a;  g : a ^ 2 ≤ U x -/ rwa [← h.eq] at g⟩
  intro s
  --> s : Finset (Fin N × Fin N)
  induction s using Finset.induction with
  --> ⊢ ∃ U, Pot U ∧ ∀ (n : ℕ), ∀ x ∈ Om N, ∃ a, HD d (fun x => ∏ e ∈ ∅, ph n (ed e.1 e.2 x)) x a ∧ a ^ 2 ≤ U x
  | empty => exact ⟨_, .const 0, fun n x _ => ⟨0, HD.const 1, by simp⟩⟩
  | insert e s ne ih =>
    --> e : Fin N × Fin N;  ne : e ∉ s
    --> ih : ∃ U, Pot U ∧ ∀ (n : ℕ), ∀ x ∈ Om N, ∃ a, HD d (fun x => ∏ e ∈ s, ph n (ed e.1 e.2 x)) x a ∧ a ^ 2 ≤ U x
    --> ⊢ ∃ U, Pot U ∧ ∀ (n : ℕ), ∀ x ∈ Om N, ∃ a, HD d (fun x => ∏ e ∈ insert e s, ph n (ed e.1 e.2 x)) x a ∧ a ^ 2 ≤ U x
    obtain ⟨U, p, h⟩ := ih
    --> U : Fn N;  p : Pot U
    --> h : ∀ (n : ℕ), ∀ x ∈ Om N, ∃ a, HD d (fun x => ∏ e ∈ s, ph n (ed e.1 e.2 x)) x a ∧ a ^ 2 ≤ U x
    refine ⟨_, (p.cm 2).add (((Pot.iv2 e.1 e.2).add (.const 1)).cm (4*(C*‖lin e.1 e.2 d‖)^2)), fun n x hx => ?_⟩
    --> n : ℕ;  x : Cf N;  hx : x ∈ Om N
    --> ⊢ ∃ a, … ∧ a ^ 2 ≤ 2 * U x + 4 * (C * ‖(lin e.1 e.2) d‖) ^ 2 * (iv e.1 e.2 x ^ 2 + 1)
    obtain ⟨a, h1, h2⟩ := h n x hx
    --> a : ℝ;  h1 : HD d (fun x => ∏ e ∈ s, ph n (ed e.1 e.2 x)) x a;  h2 : a ^ 2 ≤ U x
    obtain ⟨b, h3, h4⟩ := hC n _ (hx e.1 e.2)
    --> b : ℝ;  h3 : HasDerivAt (ph n) b (ed e.1 e.2 x);  h4 : |b| ≤ C * ((ed e.1 e.2 x)⁻¹ + 1)
    simp only [prod_insert ne]
    --> ⊢ ∃ a, HD d (fun x => ph n (ed e.1 e.2 x) * ∏ e ∈ s, ph n (ed e.1 e.2 x)) x a ∧ …
    refine ⟨_, (((ed_sm _ _).hd hx d).comp h3).mul h1, ?_⟩
    --> ⊢ (b * dd d (ed e.1 e.2) x * ∏ e ∈ s, ph n (ed e.1 e.2 x) + ph n (ed e.1 e.2 x) * a) ^ 2 ≤ …
    rw [← sq_abs]
    --> ⊢ |… + ph n (ed e.1 e.2 x) * a| ^ 2 ≤ …
    refine (pow_le_pow_left₀ (abs_nonneg _) (ale (mle (mle h4 (ed_bd hx _ _ d)) (pr_b ..)) (mle (ph_b _ _) le_rfl)) 2).trans (add_sq_le.trans ?_)
    --> ⊢ 2 * ((C * ((ed e.1 e.2 x)⁻¹ + 1) * ‖(lin e.1 e.2) d‖ * 1) ^ 2 + (1 * |a|) ^ 2) ≤ …
    simp only [iv, one_mul, sq_abs]; /-> ⊢ 2 * (… + a ^ 2) ≤ 2 * U x + 4 * (C * ‖(lin e.1 e.2) d‖) ^ 2 * ((ed e.1 e.2 x)⁻¹ ^ 2 + 1) -/ nlinarith [sq_nonneg (C*‖lin e.1 e.2 d‖*((ed e.1 e.2 x)⁻¹-1))]
lemma Nice.ct (h : Nice u) (n) : Tst (Om N) (ct n * u) := (ct_t n).mul h.s
lemma ct_lim (h : Integrable u) (m : ℕ) : Tendsto (fun n => ∫ x, ct n x ^ m * u x) atTop (𝓝 (∫ x, u x)) :=
  tendsto_integral_of_dominated_convergence _ (fun n => ((ct_t n).s.continuous.pow m).aestronglyMeasurable.mul h.1) (h.abs.const_mul 1)
    (fun n => .of_forall fun x => mle (by rw [abs_pow]; exact pow_le_one₀ (abs_nonneg _) (ct_b n x)) le_rfl)
    (omA.mono fun x hx => tendsto_const_nhds.congr' ((ct_e hx).mono fun n h => by simp [h]))
structure Good (B : Fn N → Fn N → ℝ) : Prop extends Bil B where
  z : ∀ {u}, Nice u → ∀ {v}, Nice v → Tendsto (fun n => B (ct n * u) (ct n * v)) atTop (𝓝 (B u v))
lemma Pot.good (h : Pot U) : Good (PF U) := ⟨h.bil, fun a _ b => (ct_lim (h.ni a b) 2).congr fun n => by unfold PF; congr 1; ext; simp; /-> b : Nice x✝¹;  x✝ : Cf N  ⊢ ct n x✝ ^ 2 * (U x✝ * (u✝ x✝ * x✝¹ x✝)) = U x✝ * (ct n x✝ * u✝ x✝ * (ct n x✝ * x✝¹ x✝)) -/ ring⟩
lemma gip : Good (ip (N := N)) := PF1 ▸ (Pot.const 1).good
lemma dd_lim (a : Nice u) (d) : ∃ U, Integrable U ∧ ∀ x ∈ Om N, (∀ n, dd d (ct n * u) x ^ 2 ≤ U x) ∧ ∀ᶠ n in atTop, dd d (ct n * u) x = dd d u x := by
  obtain ⟨U, p, h⟩ := ct_d d
  --> U : Fn N;  p : Pot U;  h : ∀ (n : ℕ), ∀ x ∈ Om N, dd d (ct n) x ^ 2 ≤ U x
  refine ⟨_, ((p.ni a a).add ((a.dd d).int (a.dd d))).const_mul 2, fun x hx => ?_⟩
  --> x : Cf N;  hx : x ∈ Om N
  --> ⊢ (∀ (n : ℕ), dd d (ct n * u) x ^ 2 ≤ 2 * ((fun x => U x * (u x * u x)) + fun x => dd d u x * dd d u x) x) ∧ …
  have e n : dd d (ct n * u) x = _ := (((ct_t n).sm.hd hx d).mul (a.s.hd hx d)).eq
  --> e : ∀ (n : ℕ), dd d (ct n * u) x = dd d (ct n) x * u x + ct n x * dd d u x
  refine ⟨fun n => ?_, (ct_e hx).mono fun n h => ?_⟩ <;> rw [e]
  --> n : ℕ  ⊢ (dd d (ct n) x * u x + ct n x * dd d u x) ^ 2 ≤ …
  · refine add_sq_le.trans ?_
    --> ⊢ 2 * ((dd d (ct n) x * u x) ^ 2 + (ct n x * dd d u x) ^ 2) ≤ …
    simp only [Pi.add_apply]
    --> ⊢ 2 * ((dd d (ct n) x * u x) ^ 2 + (ct n x * dd d u x) ^ 2) ≤ 2 * (U x * (u x * u x) + dd d u x * dd d u x)
    nlinarith [mul_le_mul_of_nonneg_right (h n x hx) (sq_nonneg (u x)), mul_le_mul_of_nonneg_right ((sq_le_one_iff_abs_le_one _).2 (ct_b n x)) (sq_nonneg (dd d u x))]
  --> n : ℕ;  h : ct n x = 1  ⊢ dd d (ct n) x * u x + ct n x * dd d u x = dd d u x
  · have : dd d (ct n) x = 0 := IsLocalMax.deriv_eq_zero (.of_forall fun y => by simpa [h] using (abs_le.1 (ct_b n _)).2)
    simp [this, h]
lemma gK (i : Fin N) : Good (KK i) := ⟨bK i, fun a _ b => tendsto_finset_sum _ fun k _ => by
  --> ⊢ Tendsto (fun n => ip (dd (dir i k) (ct n * u✝)) (dd (dir i k) (ct n * x✝¹))) atTop (𝓝 (ip (dd (dir i k) u✝) (dd (dir i k) x✝¹)))
  obtain ⟨A, ia, ha⟩ := dd_lim a (dir i k); obtain ⟨B, ib, hb⟩ := dd_lim b (dir i k)
  --> A : Cf N → ℝ;  ia : Integrable A volume
  --> ha : ∀ x ∈ Om N, (∀ (n : ℕ), dd (dir i k) (ct n * u✝) x ^ 2 ≤ A x) ∧ ∀ᶠ (n : ℕ) in atTop, dd (dir i k) (ct n * u✝) x = dd (dir i k) u✝ x
  --> B : Cf N → ℝ;  ib : Integrable B volume
  --> hb : ∀ x ∈ Om N, (∀ (n : ℕ), dd (dir i k) (ct n * x✝¹) x ^ 2 ≤ B x) ∧ ∀ᶠ (n : ℕ) in atTop, dd (dir i k) (ct n * x✝¹) x = dd (dir i k) x✝¹ x
  have q {a b A B : ℝ} (h : a^2 ≤ A) (g : b^2 ≤ B) : |a*b| ≤ A+B := abs_le.2 (by constructor <;> nlinarith [sq_nonneg (a+b), sq_nonneg (a-b)])
  exact tendsto_integral_of_dominated_convergence _ (fun n => ((a.ct n).nice.dd _).1.mul ((b.ct n).nice.dd _).1) (ia.add ib)
    (fun n => omA.mono fun x hx => q ((ha x hx).1 n) ((hb x hx).1 n))
    (omA.mono fun x hx => tendsto_const_nhds.congr' (((ha x hx).2.and (hb x hx).2).mono fun n h => by simp only [h.1, h.2]))⟩
lemma Good.add (h : Good B) (g : Good B') : Good fun u v => B u v + B' u v := ⟨h.1.add g.1, fun a _ b => (h.z a b).add (g.z a b)⟩
lemma Good.cm (h : Good B) (t : ℝ) : Good fun u v => t * B u v := ⟨h.1.cm t, fun a _ b => (h.z a b).const_mul t⟩
lemma Good.sub (h : Good B) (g : Good B') : Good fun u v => B u v - B' u v := by simpa [sub_eq_add_neg] using h.add (g.cm (-1))
lemma Good.sum {ι} (s : Finset ι) {B : ι → Fn N → Fn N → ℝ} (h : ∀ i, Good (B i)) : Good fun u v => ∑ i ∈ s, B i u v := by
  classical
  induction s using Finset.induction with
  --> ⊢ Good fun u v => ∑ i ∈ ∅, B i u v
  | empty => simpa using (gip (N := N)).cm 0
  --> i : ι;  n : i ∉ s;  ih : Good fun u v => ∑ i ∈ s, B i u v
  --> ⊢ Good fun u v => ∑ i ∈ insert i s, B i u v
  | insert i s n ih => simpa [n] using (h i).add ih
abbrev H2 (i j : Fin N) := PF fun x => iv i j x ^ 2
lemma pH (i j : Fin N) : PS (H2 i j) := (Pot.iv2 i j).ps fun _ => sq_nonneg _
lemma hardy' (a : Nice u) (i j) : H2 i j u u ≤ 4 * KK i u u := by
  refine le_of_tendsto_of_tendsto' ((Pot.iv2 i j).good.z a a) (((gK i).z a a).const_mul 4) fun n => ?_
  --> n : ℕ  ⊢ PF (fun x => iv i j x ^ 2) (ct n * u) (ct n * u) ≤ 4 * KK i (ct n * u) (ct n * u)
  have := (a.ct n).ric omO (dir i) (fun k x => lin i j x k / (2 * (ed i j x * ed i j x))) (fun k x hx => by
    --> k : Fin 3;  x : Cf N;  hx : x ∈ Om N
    --> ⊢ ContDiffAt ℝ ∞ (fun x => ((lin i j) x).ofLp k / (2 * (ed i j x * ed i j x))) x
    have := ed_sm i j x hx; have p := hx i j
    --> this : ContDiffAt ℝ ∞ (ed i j) x;  p : 0 < ed i j x
    exact ((EuclideanSpace.proj k).comp (lin i j)).contDiff.contDiffAt.div (contDiffAt_const.mul (this.mul this)) (by positivity)) (fun x => 4⁻¹ * iv i j x ^ 2) (fun x hx => by
    --> x : Cf N;  hx : x ∈ Om N
    --> ⊢ 4⁻¹ * iv i j x ^ 2 = ∑ k, (dd (dir i k) (fun x => ((lin i j) x).ofLp k / (2 * (ed i j x * ed i j x))) x - (((lin i j) x).ofLp k / (2 * (ed i j x * ed i j x))) ^ 2)
    have p := hx i j
    --> p : 0 < ed i j x
    simp only [fun k => ((hd_co (lin i j) k x (dir i k)).div (((hd_ed hx i j _).mul (hd_ed hx i j _)).cm 2) (by positivity)).eq]
    --> ⊢ 4⁻¹ * iv i j x ^ 2 = ∑ x_1, ((((lin i j) (dir i x_1)).ofLp x_1 * (2 * (ed i j x * ed i j x)) - ((lin i j) x).ofLp x_1 * (2 * (inner ℝ ((lin i j) x) ((lin i j) (dir i x_1)) / ed i j x * ed i j x + ed i j x * (inner ℝ ((lin i j) x) ((lin i j) (dir i x_1)) / ed i j x)))) / (2 * (ed i j x * ed i j x)) ^ 2 - (((lin i j) x).ofLp x_1 / (2 * (ed i j x * ed i j x))) ^ 2)
    have : ed i j x ^ 2 = _ := nsq _
    --> this : ed i j x ^ 2 = ((lin i j) x).ofLp 0 ^ 2 + ((lin i j) x).ofLp 1 ^ 2 + ((lin i j) x).ofLp 2 ^ 2
    simp [lin_dir, Fin.sum_univ_three, iv]; field_simp; /-> ⊢ ed i j x ^ 2 * 2 ^ 2 = 4 * (2 * (ed i j x ^ 2 - ((lin i j) x).ofLp 0 ^ 2 * (1 + 1) + (ed i j x ^ 2 - (1 + 1) * ((lin i j) x).ofLp 1 ^ 2) + (ed i j x ^ 2 - (1 + 1) * ((lin i j) x).ofLp 2 ^ 2)) - (((lin i j) x).ofLp 0 ^ 2 + ((lin i j) x).ofLp 1 ^ 2 + ((lin i j) x).ofLp 2 ^ 2)) -/ linarith)
  --> this : ∫ (x : Cf N), 4⁻¹ * iv i j x ^ 2 * (ct n * u) x ^ 2 ≤ ∑ k, ∫ (x : Cf N), dd (dir i k) (ct n * u) x ^ 2
  simp only [mul_assoc, integral_const_mul, KK, ip, PF, ← pow_two] at this ⊢; /-> this : 4⁻¹ * ∫ (a : Cf N), iv i j a ^ 2 * (ct n * u) a ^ 2 ≤ ∑ k, ∫ (x : Cf N), dd (dir i k) (ct n * u) x ^ 2  ⊢ ∫ (x : Cf N), iv i j x ^ 2 * (ct n * u) x ^ 2 ≤ 4 * ∑ k, ∫ (x : Cf N), dd (dir i k) (ct n * u) x ^ 2 -/ linarith
lemma hardy (a : Nice u) (i j) : sn (H2 i j) u ≤ 2 * sn (KK i) u :=
  Real.sqrt_le_iff.2 ⟨by linarith [sn0 (KK i) u], by linarith [hardy' a i j, (pK i).sq u]⟩
lemma iv_c (i j : Fin N) : iv i j = iv j i := by unfold iv; /-> ⊢ (fun x => (ed i j x)⁻¹) = fun x => (ed j i x)⁻¹ -/ rw [ed_c]
lemma hardyr (a : Nice u) (i j) : sn (H2 j i) u ≤ 2 * sn (KK i) u := by rw [H2, iv_c]; /-> ⊢ sn (PF fun x => iv i j x ^ 2) u ≤ 2 * sn (KK i) u -/ exact hardy a i j
def lap (i : Fin N) (u : Fn N) : Fn N := fun x => ∑ k, dd (dir i k) (dd (dir i k) u) x
lemma Sm.lap (a : Sm (Om N) u) (i) : Sm (Om N) (lap i u) := fun x hx => ContDiffAt.sum fun _ _ => (a.dd omO _).dd omO _ x hx
/-- residuals: functions that pair with every nice function -/
def Res (u : Fn N) := ∀ ⦃v⦄, Nice v → Integrable fun x => u x * v x
lemma Res.lim (h : Res u) (b : Nice v) : Tendsto (fun n => ip u (ct n * v)) atTop (𝓝 (ip u v)) :=
  (ct_lim (h b) 1).congr fun n => by unfold ip; congr 1; ext; simp; /-> x✝ : Cf N  ⊢ ct n x✝ * (u x✝ * v x✝) = u x✝ * (ct n x✝ * v x✝) -/ ring
lemma weak (a : Nice u) (b : Nice v) (i) (r : Res (lap i u)) : KK i u v = -ip (lap i u) v := by
  have : Tendsto (fun n => KK i u (ct n * v)) atTop (𝓝 (KK i u v)) := tendsto_finset_sum _ fun k _ => by
    --> k : Fin 3;  x✝ : k ∈ univ
    --> ⊢ Tendsto (fun n => ip (dd (dir i k) u) (dd (dir i k) (ct n * v))) atTop (𝓝 (ip (dd (dir i k) u) (dd (dir i k) v)))
    obtain ⟨B, ib, hb⟩ := dd_lim b (dir i k)
    --> B : Cf N → ℝ;  ib : Integrable B volume
    --> hb : ∀ x ∈ Om N, (∀ (n : ℕ), dd (dir i k) (ct n * v) x ^ 2 ≤ B x) ∧ ∀ᶠ (n : ℕ) in atTop, dd (dir i k) (ct n * v) x = dd (dir i k) v x
    have q {a b B : ℝ} (g : b^2 ≤ B) : |a*b| ≤ a*a+B := abs_le.2 (by constructor <;> nlinarith [sq_nonneg (a+b), sq_nonneg (a-b)])
    exact tendsto_integral_of_dominated_convergence _ (fun n => (a.dd _).1.mul ((b.ct n).nice.dd _).1) (((a.dd (dir i k)).int (a.dd (dir i k))).add ib)
      (fun n => omA.mono fun x hx => q ((hb x hx).1 n))
      (omA.mono fun x hx => tendsto_const_nhds.congr' ((hb x hx).2.mono fun n h => by simp only [h]))
  refine tendsto_nhds_unique this ((r.lim b).neg.congr fun n => ?_)
  --> n : ℕ  ⊢ -ip (lap i u) (ct n * v) = KK i u (ct n * v)
  simp only [KK, ip, lap, sum_mul, (b.ct n).ibp (a.s.dd omO _) omO, sum_neg_distrib]
  --> ⊢ -∫ (x : Cf N), ∑ i_1, dd (dir i i_1) (dd (dir i i_1) u) x * (ct n * v) x = -∑ x, ∫ (x_1 : Cf N), dd (dir i x) (dd (dir i x) u) x_1 * (ct n * v) x_1
  rw [integral_finset_sum _ fun k _ => ((b.ct n).mul' ((a.s.dd omO _).dd omO _)).int]
lemma Good.neg (h : Good B) {m} {f : Fin m → Fn N} (a : ∀ i, Nice (f i)) (p : ∀ c : Fin m → ℝ, c ≠ 0 → B (∑ i, c i • f i) (∑ i, c i • f i) < 0) :
    ∃ n, ∀ c : Fin m → ℝ, c ≠ 0 → B (ct n * ∑ i, c i • f i) (ct n * ∑ i, c i • f i) < 0 := by
  have t : Tendsto (fun n i j => B (ct n * f i) (ct n * f j)) atTop (𝓝 fun i j => B (f i) (f j)) := tendsto_pi_nhds.2 fun i => tendsto_pi_nhds.2 fun j => h.z (a i) (a j)
  obtain ⟨n, hn⟩ := (t.eventually ((isCompact_sphere (0 : Fin m → ℝ) 1).eventually_forall_of_forall_eventually
    (P := fun M c => ∑ i, ∑ j, c i * M i j * c j < 0) fun c hc =>
      ContinuousAt.eventually_lt (Continuous.continuousAt (by fun_prop)) continuousAt_const (by
        --> c : Fin m → ℝ;  hc : c ∈ Metric.sphere 0 1
        --> ⊢ ∑ i, ∑ j, (fun i j => B (f i) (f j), c).2 i * (fun i j => B (f i) (f j), c).1 i j * (fun i j => B (f i) (f j), c).2 j < 0
        rw [← h.1.gram _ a]; exact p c (by rintro rfl; simp at hc)))).exists
  --> n : ℕ
  --> hn : ∀ y ∈ Metric.sphere 0 1, ∑ i, ∑ j, y i * (fun i j => B (ct n * f i) (ct n * f j)) i j * y j < 0
  refine ⟨n, fun c hc => ?_⟩
  --> c : Fin m → ℝ;  hc : c ≠ 0
  simp only [mul_sum, mul_smul_comm]
  --> ⊢ B (∑ x, c x • (ct n * f x)) (∑ x, c x • (ct n * f x)) < 0
  rw [h.1.gram _ fun i => ((a i).ct n).nice]
  --> ⊢ ∑ i, ∑ j, c i * B (ct n * f i) (ct n * f j) * c j < 0
  have z := norm_pos_iff.2 hc
  --> z : 0 < ‖c‖
  refine lt_of_eq_of_lt ?_ (mul_neg_of_pos_of_neg (pow_pos z 2) (hn (‖c‖⁻¹ • c) (by simp [norm_smul, z.ne'])))
  --> ⊢ … = ‖c‖ ^ 2 * ∑ i, ∑ j, (‖c‖⁻¹ • c) i * (fun i j => B (ct n * f i) (ct n * f j)) i j * (‖c‖⁻¹ • c) j
  simp only [mul_sum, Pi.smul_apply, smul_eq_mul]; congr! 2; /-> x✝¹ : Fin m;  a✝¹ : x✝¹ ∈ univ;  x✝ : Fin m;  a✝ : x✝ ∈ univ  ⊢ c x✝¹ * B (ct n * f x✝¹) (ct n * f x✝) * c x✝ = ‖c‖ ^ 2 * (‖c‖⁻¹ * c x✝¹ * B (ct n * f x✝¹) (ct n * f x✝) * (‖c‖⁻¹ * c x✝)) -/ field_simp
lemma dd_pm (σ : Equiv.Perm (Fin N)) (i k) (u : Fn N) : dd (dir (σ i) k) (pm σ u) = pm σ (dd (dir i k) u) := by
  ext x; simp only [dd, pm]; congr! 3; funext j; /-> x : Cf N;  x✝ : ℝ;  j : Fin N  ⊢ ((x + x✝ • dir (σ i) k) ∘ ⇑σ) j = (x ∘ ⇑σ + x✝ • dir i k) j -/ simp [dir_ap]
lemma ip_pm (σ) (u v : Fn N) : ip (pm σ u) (pm σ v) = ip u v := int_pm σ fun x => u x * v x
lemma KK_pm (σ : Equiv.Perm (Fin N)) (i) (u v : Fn N) : KK (σ i) (pm σ u) (pm σ v) = KK i u v := by simp only [KK, dd_pm, ip_pm]
lemma PF_pm (σ) (U u v : Fn N) : PF (pm σ U) (pm σ u) (pm σ v) = PF U u v := int_pm σ fun x => U x * (u x * v x)
lemma iv_p (σ : Equiv.Perm (Fin N)) (x : Cf N) (i j) : iv i j (x ∘ σ) = iv (σ i) (σ j) x := by simp only [iv, ed_p]
lemma ct_p (σ : Equiv.Perm (Fin N)) (n) (x : Cf N) : ct n (x ∘ σ) = ct n x := by
  simp only [ct, ed_p]; /-> ⊢ ∏ x_1, ph n (ed (σ x_1.1) (σ x_1.2) x) = ∏ e, ph n (ed e.1 e.2 x) -/ exact Equiv.prod_comp (σ.prodCongr σ) fun e => ph n (ed e.1 e.2 x)
lemma ed_r (R : Space ≃ₗᵢ[ℝ] Space) (x : Cf N) (i j) : ed i j (R ∘ x) = ed i j x := by simp [ed_ap, ← map_sub]
lemma ct_r (R : Space ≃ₗᵢ[ℝ] Space) (n) (x : Cf N) : ct n (R ∘ x) = ct n x := by simp only [ct, ed_r]
end PartB
section PartH
abbrev O3 : Set Space := {0}ᶜ
abbrev T1 := Tst O3
variable {f g : Space → ℝ} {z : ℝ}
lemma n_sm : Sm O3 fun y => ‖y‖ := fun _ h => contDiffAt_norm ℝ h
lemma ni_sm (a b : ℝ) : Sm O3 fun y => a - b / ‖y‖ := fun y h => contDiffAt_const.sub (contDiffAt_const.div (n_sm y h) (by simpa using h))
lemma ex_sm (a : ℝ) : Sm O3 fun y => exp (a*‖y‖) := fun y h => (contDiffAt_const.mul (n_sm y h)).exp
def k1 (f : Space → ℝ) := ∑ k, ∫ y, dd (e3 k) f y ^ 2
def q1 (z : ℝ) (f : Space → ℝ) := k1 f + ∫ y, (z^2/4 - 2*z/‖y‖) * f y ^ 2
def l1 (z : ℝ) (f : Space → ℝ) := ∫ y, exp (-z*‖y‖) * f y
def n1 (f : Space → ℝ) := ∫ y, f y ^ 2
lemma n10 (f) : 0 ≤ n1 f := integral_nonneg fun _ => sq_nonneg _
lemma gr_n (h : T1 f) (y) : ‖fderiv ℝ f y‖^2 = ∑ k, dd (e3 k) f y ^ 2 := by
  rw [(EuclideanSpace.basisFun (Fin 3) ℝ).norm_dual]; /-> ⊢ ∑ i, (fderiv ℝ f y) ((EuclideanSpace.basisFun (Fin 3) ℝ) i) ^ 2 = ∑ k, dd (e3 k) f y ^ 2 -/ simp [dd_f h.s, e3]
lemma k1_n (h : T1 f) : k1 f = ∫ y, ‖fderiv ℝ f y‖^2 := by
  simp only [gr_n h]; /-> ⊢ k1 f = ∫ (y : Space), ∑ k, dd (e3 k) f y ^ 2 -/ exact (integral_finset_sum _ fun k _ => (h.dd _).sq.int).symm
abbrev Iso := Space ≃ₗᵢ[ℝ] Space
lemma Tst.iso (h : T1 f) (R : Iso) : T1 fun y => f (R y) := h.comp R.contDiff R.symm R.symm.continuous (by simp) (by simp)
lemma q1_iso (h : T1 f) (R : Iso) : q1 z (fun y => f (R y)) = q1 z f := by
  unfold q1; congr 1
  --> ⊢ (k1 fun y => f (R y)) = k1 f
  · rw [k1_n h, k1_n (h.iso R), ← int_iso R fun y => ‖fderiv ℝ f y‖^2]; congr! 3 with y
    --> y : Space  ⊢ ‖fderiv ℝ (fun y => f (R y)) y‖ = ‖fderiv ℝ f (R y)‖
    erw [R.toContinuousLinearEquiv.comp_right_fderiv (f := f)]
    --> ⊢ ‖fderiv ℝ f (↑R y) ∘SL ↑↑R‖ = ‖fderiv ℝ f (R y)‖
    exact ContinuousLinearMap.opNorm_comp_linearIsometryEquiv _ R
  --> ⊢ ∫ (y : Space), (z ^ 2 / 4 - 2 * z / ‖y‖) * (fun y => f (R y)) y ^ 2 = ∫ (y : Space), (z ^ 2 / 4 - 2 * z / ‖y‖) * f y ^ 2
  · symm; rw [← int_iso R]; /-> ⊢ ∫ (y : Space), (z ^ 2 / 4 - 2 * z / ‖R y‖) * f (R y) ^ 2 = … -/ simp
lemma q1_pl (h : T1 f) (hz : 0 < z) (o : ∀ y : Space, y 0 = 0 → f y = 0) : 0 ≤ q1 z f := by
  obtain ⟨C, hC⟩ := h.s.lipschitzWith_of_hasCompactSupport h.c (by simp)
  --> C : NNReal;  hC : LipschitzWith C f
  have b y : f y ^ 2 ≤ C^2 * y 0 ^ 2 := by
    have := hC.dist_le_mul y (y - y 0 • e3 0)
    --> this : dist (f y) (f (y - y.ofLp 0 • e3 0)) ≤ ↑C * dist y (y - y.ofLp 0 • e3 0)
    rw [o (y - _) (by simp)] at this
    --> this : dist (f y) 0 ≤ ↑C * dist y (y - y.ofLp 0 • e3 0)
    simpa [norm_smul, mul_pow] using pow_le_pow_left₀ dist_nonneg this 2
  let U (e : ℝ) (y : Space) := -(z^2/4 - 2*z/‖y‖) - z*(e/(y 0^2+e))/‖y‖ - e/(y 0^2+e)^2
  have A e (he : 0 < e) : ∫ y, U e y * f y ^ 2 ≤ k1 f := by
    refine h.ric isOpen_compl_singleton e3 (fun k y => z/2 * (y k/‖y‖) - e3 0 k * (y 0/(y 0*y 0+e))) (fun k y hy => ?_) _ fun y hy => ?_
    --> k : Fin 3;  y : Space;  hy : y ∈ O3
    --> ⊢ ContDiffAt ℝ ∞ (fun y => z / 2 * (y.ofLp k / ‖y‖) - (e3 0).ofLp k * (y.ofLp 0 / (y.ofLp 0 * y.ofLp 0 + e))) y
    all_goals have p : y 0*y 0+e ≠ 0 := by nlinarith [mul_self_nonneg (y 0)]
    --> p : y.ofLp 0 * y.ofLp 0 + e ≠ 0
    all_goals have n : ‖y‖ ≠ 0 := by simpa using hy
    --> n : ‖y‖ ≠ 0
    · have := n_sm y hy; /-> this : ContDiffAt ℝ ∞ (fun y => ‖y‖) y -/ fun_prop (disch := assumption)
    --> n : ‖y‖ ≠ 0
    --> ⊢ U e y = ∑ k, (dd (e3 k) … y - (z / 2 * (y.ofLp k / ‖y‖) - (e3 0).ofLp k * (y.ofLp 0 / (y.ofLp 0 * y.ofLp 0 + e))) ^ 2)
    simp only [fun k => ((((hd_x y k k).div (hd_r hy k) n).cm (z/2)).sub (((hd_x y k 0).div (((hd_x y k 0).mul (hd_x y k 0)).add (.const e)) p).cm (e3 0 k))).eq]
    --> ⊢ U e y = ∑ x, (z / 2 * (((e3 x).ofLp x * ‖y‖ - y.ofLp x * (y.ofLp x / ‖y‖)) / ‖y‖ ^ 2) - (e3 0).ofLp x * (((e3 x).ofLp 0 * (y.ofLp 0 * y.ofLp 0 + e) - y.ofLp 0 * ((e3 x).ofLp 0 * y.ofLp 0 + y.ofLp 0 * (e3 x).ofLp 0 + 0)) / (y.ofLp 0 * y.ofLp 0 + e) ^ 2) - (z / 2 * (y.ofLp x / ‖y‖) - (e3 0).ofLp x * …) ^ 2)
    have s : y 2 ^ 2 = ‖y‖^2 - y 0^2 - y 1^2 := by linarith [nsq y]
    simp [U, Fin.sum_univ_three]; field_simp; ring_nf; rw [s]; ring
  have I := (h.sq.mul' (ni_sm (z^2/4) (2*z))).int
  --> I : Integrable (fun x => (z ^ 2 / 4 - 2 * z / ‖x‖) * f x ^ 2) volume
  have : Tendsto (fun e => ∫ y, U e y * f y ^ 2) (𝓝[>] 0) (𝓝 (∫ y, -((z^2/4 - 2*z/‖y‖) * f y ^ 2))) := by
    have m := h.s.continuous.measurable
    --> m : Measurable f
    refine tendsto_integral_filter_of_dominated_convergence _ (.of_forall fun e => Measurable.aestronglyMeasurable (by simp only [U]; fun_prop)) ?_
      ((I.abs.add (h.sq.mul' (ni_sm 0 (-z))).int).add ((integrableOn_const (C := (C:ℝ)^2) (h.c.measure_ne_top)).integrable_indicator (isClosed_tsupport f).measurableSet)) (.of_forall fun y => ?_)
    --> ⊢ ∀ᶠ (n : ℝ) in 𝓝[>] 0, ∀ᵐ (a : Space), ‖U n a * f a ^ 2‖ ≤ (((fun a => |(z ^ 2 / 4 - 2 * z / ‖a‖) * f a ^ 2|) + fun x => (0 - -z / ‖x‖) * f x ^ 2) + (tsupport f).indicator fun x => ↑C ^ 2) a
    · filter_upwards [self_mem_nhdsWithin] with e (he : 0 < e); refine .of_forall fun y => ?_
      --> e : ℝ;  he : 0 < e;  y : Space  ⊢ ‖U e y * f y ^ 2‖ ≤ … y
      have l : e/(y 0^2+e) ≤ 1 := (div_le_one (by positivity)).2 (by nlinarith)
      by_cases t : y ∈ tsupport f
      swap; /-> t : y ∉ tsupport f -/ · simp [t, image_eq_zero_of_notMem_tsupport t]
      --> t : y ∈ tsupport f
      simp only [U, Pi.add_apply, Set.indicator_of_mem t]; rw [sub_mul, sub_mul]
      --> ⊢ ‖-(z ^ 2 / 4 - 2 * z / ‖y‖) * f y ^ 2 - z * (e / (y.ofLp 0 ^ 2 + e)) / ‖y‖ * f y ^ 2 - e / (y.ofLp 0 ^ 2 + e) ^ 2 * f y ^ 2‖ ≤ |(z ^ 2 / 4 - 2 * z / ‖y‖) * f y ^ 2| + (0 - -z / ‖y‖) * f y ^ 2 + ↑C ^ 2
      refine norm_sub_le_of_le (norm_sub_le_of_le (by rw [neg_mul, norm_neg]; rfl) ?_) ?_ <;> rw [norm_of_nonneg (by positivity)]
      --> ⊢ z * (e / (y.ofLp 0 ^ 2 + e)) / ‖y‖ * f y ^ 2 ≤ (0 - -z / ‖y‖) * f y ^ 2
      · grw [l]; apply le_of_eq; /-> ⊢ z * 1 / ‖y‖ * f y ^ 2 = (0 - -z / ‖y‖) * f y ^ 2 -/ ring
      --> ⊢ e / (y.ofLp 0 ^ 2 + e) ^ 2 * f y ^ 2 ≤ ↑C ^ 2
      · grw [b y]; rw [mul_left_comm]; refine mul_le_of_le_one_right (sq_nonneg _) ?_
        --> ⊢ e / (y.ofLp 0 ^ 2 + e) ^ 2 * y.ofLp 0 ^ 2 ≤ 1
        rw [div_mul_eq_mul_div, div_le_one (by positivity)]; /-> ⊢ e * y.ofLp 0 ^ 2 ≤ (y.ofLp 0 ^ 2 + e) ^ 2 -/ nlinarith [sq_nonneg (y 0), sq_nonneg (y 0^2)]
    --> y : Space  ⊢ Tendsto (fun n => U n y * f y ^ 2) (𝓝[>] 0) (𝓝 (-((z ^ 2 / 4 - 2 * z / ‖y‖) * f y ^ 2)))
    · by_cases t : y 0 = 0
      --> t : y.ofLp 0 = 0
      · simp [o y t]
      --> t : ¬y.ofLp 0 = 0
      have : ContinuousAt (fun e => U e y * f y^2) 0 := by simp only [U]; /-> ⊢ ContinuousAt (fun e => (-(z ^ 2 / 4 - 2 * z / ‖y‖) - z * (e / (y.ofLp 0 ^ 2 + e)) / ‖y‖ - e / (y.ofLp 0 ^ 2 + e) ^ 2) * f y ^ 2) 0 -/ fun_prop (disch := simpa)
      convert this.tendsto.mono_left nhdsWithin_le_nhds using 2; simp only [U]; /-> ⊢ -… = (-(z ^ 2 / 4 - 2 * z / ‖y‖) - z * (0 / (y.ofLp 0 ^ 2 + 0)) / ‖y‖ - 0 / (y.ofLp 0 ^ 2 + 0) ^ 2) * f y ^ 2 -/ ring
  have := le_of_tendsto this (eventually_nhdsWithin_of_forall A)
  --> this : ∫ (y : Space), -((z ^ 2 / 4 - 2 * z / ‖y‖) * f y ^ 2) ≤ k1 f
  rw [integral_neg] at this; unfold q1; /-> this : -∫ (a : Space), (z ^ 2 / 4 - 2 * z / ‖a‖) * f a ^ 2 ≤ k1 f  ⊢ 0 ≤ k1 f + ∫ (y : Space), (z ^ 2 / 4 - 2 * z / ‖y‖) * f y ^ 2 -/ linarith
def rf (v : Space) : Iso := (ℝ ∙ v)ᗮ.reflection
lemma q1_odd (h : T1 f) (hz : 0 < z) (v) : 0 ≤ q1 z fun y => f y - f (rf v y) := by
  obtain ⟨R, hR⟩ := ex_refl (y := ‖v‖ • e3 0) (z := v) (by simp [norm_smul])
  --> R : Space ≃ₗᵢ[ℝ] Space;  hR : R (‖v‖ • e3 0) = v
  have t := h.sub (h.iso (rf v))
  --> t : Tst O3 fun x => f x - f ((rf v) x)
  rw [← q1_iso t R]
  --> ⊢ 0 ≤ q1 z fun y => f (R y) - f ((rf v) (R y))
  refine q1_pl (t.iso R) hz fun y hy => ?_
  --> y : Space;  hy : y.ofLp 0 = 0  ⊢ f (R y) - f ((rf v) (R y)) = 0
  rw [rf, Submodule.reflection_mem_subspace_eq_self, sub_self]
  --> ⊢ R y ∈ (ℝ ∙ v)ᗮ
  rw [Submodule.mem_orthogonal_singleton_iff_inner_left, ← hR, R.inner_map_map]; /-> ⊢ inner ℝ y (‖v‖ • e3 0) = 0 -/ simp [inner_smul_right, hy]
lemma par {U} (s : Sm O3 U) (a : T1 f) (b : T1 g) : (∫ y, U y*(f y+g y)^2) + (∫ y, U y*(f y-g y)^2) = 2*((∫ y, U y*f y^2) + ∫ y, U y*g y^2) := by
  rw [← integral_add ((a.add b).sq.mul' s).int ((a.sub b).sq.mul' s).int, ← integral_add (a.sq.mul' s).int (b.sq.mul' s).int, ← integral_const_mul]
  --> ⊢ ∫ (a : Space), U a * (f a + g a) ^ 2 + U a * (f a - g a) ^ 2 = ∫ (a : Space), 2 * (U a * f a ^ 2 + U a * g a ^ 2)
  congr 1; ext; /-> x✝ : Space  ⊢ U x✝ * (f x✝ + g x✝) ^ 2 + U x✝ * (f x✝ - g x✝) ^ 2 = 2 * (U x✝ * f x✝ ^ 2 + U x✝ * g x✝ ^ 2) -/ ring
lemma par1 (a : T1 f) (b : T1 g) : n1 (fun y => f y+g y) + n1 (fun y => f y-g y) = 2*(n1 f+n1 g) := by
  simpa [n1] using par (U := fun _ => 1) (fun _ _ => contDiffAt_const) a b
lemma parq (a : T1 f) (b : T1 g) : q1 z (fun y => f y+g y) + q1 z (fun y => f y-g y) = 2*(q1 z f+q1 z g) := by
  have p k := par1 (a.dd (e3 k)) (b.dd (e3 k))
  --> p : ∀ (k : Fin 3), ((n1 fun y => dd (e3 k) f y + dd (e3 k) g y) + n1 fun y => dd (e3 k) f y - dd (e3 k) g y) = 2 * (n1 (dd (e3 k) f) + n1 (dd (e3 k) g))
  simp only [q1, k1, n1, fun d x => ((hd_d (x := x) a.s.contDiffAt d).add (hd_d b.s.contDiffAt d)).eq,
    fun d x => ((hd_d (x := x) a.s.contDiffAt d).sub (hd_d b.s.contDiffAt d)).eq, Fin.sum_univ_three] at p ⊢
  --> p : ∀ (k : Fin 3), (∫ (y : Space), (dd (e3 k) f y + dd (e3 k) g y) ^ 2) + ∫ (y : Space), (dd (e3 k) f y - dd (e3 k) g y) ^ 2 = 2 * ((∫ (y : Space), dd (e3 k) f y ^ 2) + ∫ (y : Space), dd (e3 k) g y ^ 2)
  --> ⊢ (long)
  linarith [p 0, p 1, p 2, par (ni_sm (z^2/4) (2*z)) a b]
lemma n1_iso (f) (R : Iso) : n1 (fun y => f (R y)) = n1 f := int_iso R fun y => f y^2
lemma near_all (a : T1 f) {t : ℝ} (h : ∀ v, n1 (fun y => f y - f (rf v y)) ≤ t) (R : Iso) : n1 (fun y => f y - f (R y)) ≤ 64*t := by
  have t0 := (n10 _).trans (h 0)
  --> t0 : 0 ≤ t
  obtain ⟨l, hl, rfl⟩ := R.reflections_generate_dim
  --> l : List Space;  hl : l.length ≤ Module.finrank ℝ Space
  --> ⊢ (n1 fun y => f y - f ((List.map (fun v => (ℝ ∙ v)ᗮ.reflection) l).prod y)) ≤ 64 * t
  suffices n1 (fun y => f y - f ((l.map rf).prod y)) ≤ 4^l.length*t by
    --> this : (n1 fun y => f y - f ((List.map rf l).prod y)) ≤ 4 ^ l.length * t
    simp at hl; refine this.trans ?_; gcongr; /-> hl : l.length ≤ 3  ⊢ 4 ^ l.length ≤ 64 -/ interval_cases l.length <;> norm_num
  clear hl
  induction l with
  --> ⊢ (n1 fun y => f y - f ((List.map rf []).prod y)) ≤ 4 ^ [].length * t
  | nil => simpa [n1]
  | cons v l ih =>
    --> v : Space;  ih : (n1 fun y => f y - f ((List.map rf l).prod y)) ≤ 4 ^ l.length * t
    --> ⊢ (n1 fun y => f y - f ((List.map rf (v :: l)).prod y)) ≤ 4 ^ (v :: l).length * t
    have := par1 (a.sub (a.iso (l.map rf).prod)) ((a.sub (a.iso (rf v))).iso (l.map rf).prod)
    --> this : ((n1 fun y => f y - f ((List.map rf l).prod y) + (f ((List.map rf l).prod y) - f ((rf v) ((List.map rf l).prod y)))) + n1 fun y => f y - f ((List.map rf l).prod y) - (f ((List.map rf l).prod y) - f ((rf v) ((List.map rf l).prod y)))) = 2 * ((n1 fun x => f x - f ((List.map rf l).prod x)) + n1 fun y => f ((List.map rf l).prod y) - f ((rf v) ((List.map rf l).prod y)))
    rw [n1_iso (fun y => f y - f (rf v y))] at this
    --> this : … = 2 * (… + n1 fun y => f y - f ((rf v) y))
    have o := le_mul_of_one_le_left t0 (one_le_pow₀ (n := l.length) (by norm_num : (1:ℝ) ≤ 4))
    --> o : t ≤ 4 ^ l.length * t
    have := (le_add_of_nonneg_right (n10 _)).trans this.le
    --> this : (n1 fun y => f y - f ((List.map rf l).prod y) + (f ((List.map rf l).prod y) - f ((rf v) ((List.map rf l).prod y)))) ≤ 2 * ((n1 fun x => f x - f ((List.map rf l).prod x)) + n1 fun y => f y - f ((rf v) y))
    simp [pow_succ] at this ⊢; /-> this : (n1 fun y => f y - f ((rf v) ((List.map rf l).prod y))) ≤ …  ⊢ (n1 fun y => f y - f ((rf v) ((List.map rf l).prod y))) ≤ 4 ^ l.length * 4 * t -/ linarith [h v]

lemma ray (hz : 0 < z) {v : ℝ → ℝ} (s : ContDiff ℝ ∞ v) (c : HasCompactSupport v) :
    0 ≤ (∫ r in Pos, r^2*(deriv v r^2 + (z^2/4-2*z/r)*v r^2)) + 3*z^5*(∫ r in Pos, r^2*(exp (-z*r)*v r))^2 := by
  obtain ⟨t, ht⟩ : ∃ t, v (2/z) - t*exp (-z*(2/z)) = 0 := ⟨v (2/z)/exp (-z*(2/z)), by field_simp; /-> ⊢ v (2 / z) * (1 - 1) = 0 -/ ring⟩
  have d r := (s.differentiable (by simp) r).hasDerivAt
  --> d : ∀ (r : ℝ), HasDerivAt v (deriv v r) r
  have cv := s.continuous; have cd := s.continuous_deriv (by simp)
  --> cv : Continuous v;  cd : Continuous (deriv v)
  have de (r : ℝ) := ((hasDerivAt_id' r).const_mul (-z)).exp
  --> de : ∀ (r : ℝ), HasDerivAt (fun x => rexp (-z * x)) (rexp (-z * r) * (-z * 1)) r
  have dw r := (d r).fun_sub ((de r).const_mul t)
  --> dw : ∀ (r : ℝ), HasDerivAt (fun i => v i - t * rexp (-z * i)) (deriv v r - t * (rexp (-z * r) * (-z * 1))) r
  have cw := cont_div (fun r => (dw r).differentiableAt) ht
  --> cw : Continuous fun r => (v r - t * rexp (-z * r)) ^ 2 / (r - 2 / z)
  let A r := r^2*(deriv v r^2 + (z^2/4)*v r^2) - 2*z*r*v r^2
  let B r := r^2*(exp (-z*r)*v r)
  have iA : IntegrableOn A Pos := (Continuous.integrable_of_hasCompactSupport (by fun_prop) (.intro (c.union c.deriv) fun r h => by
    --> r : ℝ;  h : r ∉ tsupport v ∪ tsupport (deriv v)  ⊢ A r = 0
    simp only [Set.mem_union, not_or] at h; simp [A, image_eq_zero_of_notMem_tsupport h.1, image_eq_zero_of_notMem_tsupport h.2])).integrableOn
  have iB : IntegrableOn B Pos := (Continuous.integrable_of_hasCompactSupport (by fun_prop) c.mul_left.mul_left).integrableOn
  have iC := gam_i 2 (a := 2*z) (by positivity)
  --> iC : IntegrableOn (fun r => r ^ 2 * rexp (-(2 * z) * r)) Pos volume
  have iD : IntegrableOn (fun r => A r + 3/2*z^2*t*B r) Pos := iA.add (iB.const_mul _)
  have : 0 ≤ ∫ r in Pos, (A r + 3/2*z^2*t*B r - 3/4*z^2*t^2*(r^2*exp (-(2*z)*r))) := by
    refine ge_of_tendsto (intervalIntegral_tendsto_integral_Ioi 0 (iD.sub (iC.const_mul _)) tendsto_id) ?_
    --> ⊢ ∀ᶠ (c : ℝ) in atTop, 0 ≤ ∫ (x : ℝ) in 0..id c, A x + 3 / 2 * z ^ 2 * t * B x - 3 / 4 * z ^ 2 * t ^ 2 * (x ^ 2 * rexp (-(2 * z) * x))
    obtain ⟨M, hM⟩ := c.isCompact.bddAbove
    --> M : ℝ;  hM : M ∈ upperBounds (tsupport v)
    filter_upwards [eventually_gt_atTop (2/z), eventually_gt_atTop M] with T hT hT'
    --> T : ℝ;  hT : 2 / z < T;  hT' : M < T  ⊢ 0 ≤ ∫ (x : ℝ) in 0..id T, …
    refine le_trans ?_ (picone {2/z} (K := fun r => r^2*((v r-t*exp (-z*r))^2/(r-2/z) + z/2*(v r-t*exp (-z*r))^2 - z*v r^2))
      ((continuous_pow 2).mul ((cw.add (by fun_prop)).sub (by fun_prop))) (by simp only [A, B]; fun_prop) T (le_trans (by positivity) hT.le) fun r hr n => ?_)
    --> ⊢ 0 ≤ T ^ 2 * ((v T - t * rexp (-z * T)) ^ 2 / (T - 2 / z) + z / 2 * (v T - t * rexp (-z * T)) ^ 2 - z * v T ^ 2) - 0 ^ 2 * ((v 0 - t * rexp (-z * 0)) ^ 2 / (0 - 2 / z) + z / 2 * (v 0 - t * rexp (-z * 0)) ^ 2 - z * v 0 ^ 2)
    · have := sub_pos.2 hT
      --> this : 0 < T - 2 / z
      simp [image_eq_zero_of_notMem_tsupport fun h => (hM h).not_gt hT']; /-> ⊢ 0 ≤ T ^ 2 * ((t * rexp (-(z * T))) ^ 2 / (T - 2 / z) + z / 2 * (t * rexp (-(z * T))) ^ 2) -/ positivity
    --> r : ℝ;  hr : 0 < r;  n : r ∉ {2 / z}
    --> ⊢ ∃ d, HasDerivAt (fun r => r ^ 2 * ((v r - t * rexp (-z * r)) ^ 2 / (r - 2 / z) + z / 2 * (v r - t * rexp (-z * r)) ^ 2 - z * v r ^ 2)) d r ∧ d ≤ A r + 3 / 2 * z ^ 2 * t * B r - 3 / 4 * z ^ 2 * t ^ 2 * (r ^ 2 * rexp (-(2 * z) * r))
    have n : r - 2/z ≠ 0 := sub_ne_zero.2 (by simpa using n)
    refine ⟨_, (hasDerivAt_pow 2 r).fun_mul (((((dw r).fun_pow 2).fun_div ((hasDerivAt_id' r).sub_const _) n).fun_add (((dw r).fun_pow 2).const_mul _)).fun_sub (((d r).fun_pow 2).const_mul z)), ?_⟩
    --> ⊢ ↑2 * r ^ (2 - 1) * … + r ^ 2 * ((↑2 * (v r - t * rexp (-z * r)) ^ (2 - 1) * (deriv v r - t * (rexp (-z * r) * (-z * 1))) * (r - 2 / z) - (v r - t * rexp (-z * r)) ^ 2 * 1) / (r - 2 / z) ^ 2 + z / 2 * (↑2 * (v r - t * rexp (-z * r)) ^ (2 - 1) * (deriv v r - t * (rexp (-z * r) * (-z * 1)))) - z * (↑2 * v r ^ (2 - 1) * deriv v r)) ≤ …
    refine (le_add_of_nonneg_right (sq_nonneg (r*(deriv v r+z*v r-(1/(r-2/z)+z/2)*(v r-t*exp (-z*r)))))).trans_eq ?_
    --> ⊢ … + (r * (deriv v r + z * v r - (1 / (r - 2 / z) + z / 2) * (v r - t * rexp (-z * r)))) ^ 2 = …
    simp only [A, B, Pi.sub_apply, show -(2*z)*r = -z*r + -z*r by ring, exp_add]
    --> ⊢ … = r ^ 2 * (deriv v r ^ 2 + z ^ 2 / 4 * v r ^ 2) - 2 * z * r * v r ^ 2 + 3 / 2 * z ^ 2 * t * (r ^ 2 * (rexp (-z * r) * v r)) - 3 / 4 * z ^ 2 * t ^ 2 * (r ^ 2 * (rexp (-z * r) * rexp (-z * r)))
    generalize exp (-z*r) = E, v r = V, deriv v r = D
    --> E V D : ℝ  ⊢ (long)
    obtain ⟨y, rfl⟩ : ∃ y, r = y+2/z := ⟨r-2/z, by ring⟩
    norm_num at n ⊢; field_simp; /-> n : ¬y = 0  ⊢ (long) -/ ring
  rw [integral_sub iD (iC.const_mul _), integral_add iA (iB.const_mul _), integral_const_mul, integral_const_mul, gam_v 2 (by positivity)] at this
  --> this : 0 ≤ ((∫ (a : ℝ) in Pos, A a) + 3 / 2 * z ^ 2 * t * ∫ (a : ℝ) in Pos, B a) - 3 / 4 * z ^ 2 * t ^ 2 * (↑(Nat.factorial 2) / (2 * z) ^ (2 + 1))
  rw [setIntegral_congr_fun (g := A) measurableSet_Ioi fun r (h : 0 < r) => by simp only [A]; field_simp; /-> r : ℝ;  h : 0 < r  ⊢ r * deriv v r ^ 2 * 4 + z * (r * z - 4 * 2) * v r ^ 2 = r * (deriv v r ^ 2 * 4 + z ^ 2 * v r ^ 2) - z * 4 * 2 * v r ^ 2 -/ ring]
  --> ⊢ 0 ≤ ∫ (x : ℝ) in Set.Ioi 0, A x ∂volume + 3 * z ^ 5 * (∫ (r : ℝ) in Pos, r ^ 2 * (rexp (-z * r) * v r)) ^ 2
  change 0 ≤ _ + _*(∫ r in Pos, B r)^2
  --> ⊢ 0 ≤ ∫ (x : ℝ) in Set.Ioi 0, A x ∂volume + 3 * z ^ 5 * (∫ (r : ℝ) in Pos, B r) ^ 2
  generalize (∫ r in Pos, B r) = b at *
  --> b : ℝ;  this : 0 ≤ (∫ (a : ℝ) in Pos, A a) + 3 / 2 * z ^ 2 * t * b - …
  --> ⊢ 0 ≤ ∫ (x : ℝ) in Set.Ioi 0, A x ∂volume + 3 * z ^ 5 * b ^ 2
  refine (add_nonneg this (by positivity : 0 ≤ 3/(16*z)*(4*z^3*b-t)^2)).trans_eq ?_
  --> ⊢ (∫ (a : ℝ) in Pos, A a) + 3 / 2 * z ^ 2 * t * b - 3 / 4 * z ^ 2 * t ^ 2 * (↑(Nat.factorial 2) / (2 * z) ^ (2 + 1)) + 3 / (16 * z) * (4 * z ^ 3 * b - t) ^ 2 = …
  norm_num; field_simp; /-> ⊢ (2 * z * ((∫ (a : ℝ) in Pos, A a) * 2 + 3 * z ^ 2 * t * b) * 4 - 3 * t ^ 2) * 16 + 3 * 2 ^ 2 * 4 * (z ^ 3 * b * 4 - t) ^ 2 = 2 ^ 2 * z * 4 * 16 * ((∫ (a : ℝ) in Pos, A a) + 3 * z ^ 5 * b ^ 2) -/ ring

abbrev GG := unitary (Space →L[ℝ] Space)
instance : ContinuousStar (Space →L[ℝ] Space) := ⟨(ContinuousLinearMap.adjoint (𝕜 := ℝ) (E := Space) (F := Space)).continuous⟩
def gi : GG ≃* Iso := Unitary.linearIsometryEquiv
instance : CompactSpace GG := isCompact_iff_compactSpace.1 <| (isCompact_closedBall (0 : Space →L[ℝ] Space) 1).of_isClosed_subset isClosed_unitary fun R h => by
  rw [mem_closedBall_zero_iff]; exact (CStarRing.norm_of_mem_unitary h).le
def hm : Measure GG := Measure.haarMeasure ⊤
instance : IsProbabilityMeasure hm := ⟨Measure.haarMeasure_self (K₀ := ⊤)⟩
instance : hm.IsMulLeftInvariant := by unfold hm; infer_instance
def ac (R : GG) (y : Space) := gi R⁻¹ y
@[fun_prop] lemma ac_c : Continuous fun p : GG × Space => ac p.1 p.2 :=
  (continuous_subtype_val.comp continuous_fst.inv).clm_apply continuous_snd
lemma ac_m (R S y) : ac (R*S) y = ac S (ac R y) := by simp [ac]
@[simp] lemma ac_n (R y) : ‖ac R y‖ = ‖y‖ := by simp [ac]
def ri (f : Space → ℝ) (R : GG) := ∫ r in Pos, r^2 * f (r • ac R (e3 0))
lemma ray_c {X : Type} [NormedAddCommGroup X] {f : Space → ℝ} (c : HasCompactSupport f) (F : X → GG → Space) (h : ∀ x R, ‖F x R‖ = ‖x‖) :
    ∃ M, ∀ x R, x ∉ Metric.closedBall 0 M → f (F x R) = 0 := by
  obtain ⟨M, hM⟩ := c.isCompact.isBounded.subset_closedBall 0
  --> M : ℝ;  hM : tsupport f ⊆ Metric.closedBall 0 M
  exact ⟨M, fun x R n => image_eq_zero_of_notMem_tsupport fun t => n (by simpa [h] using hM t)⟩
lemma ray_p (a : T1 f) : (∀ R, HasCompactSupport fun r : ℝ => f (r • ac R (e3 0))) ∧ Continuous (ri f) ∧ ∫ y, f y = 4*π*∫ R, ri f R ∂hm := by
  have c := a.s.continuous
  --> c : Continuous f
  obtain ⟨M, hM⟩ := ray_c a.c (fun (r : ℝ) R => r • ac R (e3 0)) (by simp [norm_smul])
  --> M : ℝ;  hM : ∀ (x : ℝ) (R : ↥GG), x ∉ Metric.closedBall 0 M → f (x • ac R (e3 0)) = 0
  obtain ⟨K, hK⟩ := ray_c a.c (fun y R => ac R y) (by simp)
  --> K : ℝ;  hK : ∀ (x : Space) (R : ↥GG), x ∉ Metric.closedBall 0 K → f (ac R x) = 0
  refine ⟨fun R => .intro (isCompact_closedBall 0 M) fun r => hM r R, ?_, ?_⟩
  --> ⊢ Continuous (ri f)
  · exact continuousOn_univ.1 (continuousOn_integral_of_compact_support (isCompact_closedBall 0 M) (Continuous.continuousOn (by fun_prop)) fun R r _ h => by simp [hM r R h])
  --> ⊢ ∫ (y : Space), f y = 4 * π * ∫ (R : ↥GG), ri f R ∂hm
  have : ∫ y, f y = ∫ R, (∫ y, f (ac R y)) ∂hm := by simp only [ac, int_iso]; /-> ⊢ ∫ (y : Space), f y = ∫ (R : ↥GG), ∫ (y : Space), f y ∂hm -/ simp
  rw [this, integral_integral_swap_of_hasCompactSupport (by fun_prop) (.intro (isCompact_univ.prod (isCompact_closedBall 0 K)) fun p h => by exact hK _ _ fun t => h ⟨trivial, t⟩)]
  --> ⊢ ∫ (y : Space), ∫ (x : ↥GG), f (ac x y) ∂hm = 4 * π * ∫ (R : ↥GG), ri f R ∂hm
  unfold ri; symm
  --> ⊢ 4 * π * ∫ (R : ↥GG), ∫ (r : ℝ) in Pos, r ^ 2 * f (r • ac R (e3 0)) ∂hm = …
  rw [integral_integral_swap_of_hasCompactSupport (by fun_prop) (.intro (isCompact_univ.prod (isCompact_closedBall 0 M)) fun p h => by exact mul_eq_zero_of_right _ (hM _ _ fun t => h ⟨trivial, t⟩))]
  --> ⊢ 4 * π * ∫ (y : ℝ) in Pos, ∫ (x : ↥GG), y ^ 2 * f (y • ac x (e3 0)) ∂hm = …
  simp only [integral_const_mul]; rw [← rad_v]; congr 1; ext y
  --> y : Space  ⊢ ∫ (a : ↥GG), f (‖y‖ • ac a (e3 0)) ∂hm = ∫ (x : ↥GG), f (ac x y) ∂hm
  obtain ⟨S, hS⟩ := ex_refl (y := y) (z := ‖y‖ • e3 0) (by simp [norm_smul])
  --> S : Space ≃ₗᵢ[ℝ] Space;  hS : S y = ‖y‖ • e3 0
  symm; rw [← integral_mul_left_eq_self _ (gi.symm S)⁻¹]; /-> ⊢ ∫ (x : ↥GG), f (ac ((gi.symm S)⁻¹ * x) y) ∂hm = ∫ (a : ↥GG), f (‖y‖ • ac a (e3 0)) ∂hm -/ simp [ac, hS]
lemma ray_i (a : T1 f) (R) : IntegrableOn (fun r : ℝ => r^2 * f (r • ac R (e3 0))) Pos :=
  have c := a.s.continuous
  (Continuous.integrable_of_hasCompactSupport (by fun_prop) ((ray_p a).1 R).mul_left).integrableOn
lemma gint {F : GG → ℝ} (h : Continuous F) : Integrable F hm := h.integrable_of_hasCompactSupport (.of_compactSpace _)
def Q1 (z : ℝ) (f : Space → ℝ) := q1 z f + 3*z^5/(4*π)*l1 z f^2
lemma near_q (a : T1 f) (hz : 0 < z) {t : ℝ} (h : ∀ R : Iso, n1 (fun y => f y - f (R y)) ≤ t) : -(z^2*t) ≤ Q1 z f := by
  have b := a.mul' (ex_sm (-z))
  --> b : Tst O3 fun x => rexp (-z * ‖x‖) * f x
  obtain ⟨-, cg, eg⟩ := ray_p b
  --> cg : Continuous (ri fun x => rexp (-z * ‖x‖) * f x)
  --> eg : ∫ (y : Space), rexp (-z * ‖y‖) * f y = 4 * π * ∫ (R : ↥GG), ri (fun x => rexp (-z * ‖x‖) * f x) R ∂hm
  set G := ri fun y => exp (-z*‖y‖)*f y
  have nr R (r : ℝ) (h : 0 < r) : ‖r • ac R (e3 0)‖ = r := by simp [norm_smul, h.le]
  have d1 := Tst.sum univ fun k => (a.dd (e3 k)).sq
  --> d1 : Tst O3 fun x => ∑ i, dd (e3 i) f x ^ 2
  have d2 := a.sq.mul' (ni_sm (z^2/4) (2*z))
  --> d2 : Tst O3 fun x => (z ^ 2 / 4 - 2 * z / ‖x‖) * f x ^ 2
  obtain ⟨-, cq, eq⟩ := ray_p (d1.add d2)
  --> cq : Continuous (ri fun x => ∑ i, dd (e3 i) f x ^ 2 + (z ^ 2 / 4 - 2 * z / ‖x‖) * f x ^ 2)
  --> eq : ∫ (y : Space), ∑ i, dd (e3 i) f y ^ 2 + (z ^ 2 / 4 - 2 * z / ‖y‖) * f y ^ 2 = 4 * π * ∫ (R : ↥GG), ri (fun x => ∑ i, dd (e3 i) f x ^ 2 + (z ^ 2 / 4 - 2 * z / ‖x‖) * f x ^ 2) R ∂hm
  rw [integral_add d1.int d2.int, integral_finset_sum _ fun k _ => (a.dd _).sq.int] at eq
  --> eq : (∑ i, ∫ (a : Space), dd (e3 i) f a ^ 2) + ∫ (a : Space), (z ^ 2 / 4 - 2 * z / ‖a‖) * f a ^ 2 = …
  have A : 0 ≤ q1 z f + 4*π*(3*z^5*∫ R, G R^2 ∂hm) := by
    rw [q1, k1, eq, ← mul_add, ← integral_const_mul, ← integral_add (gint cq) (gint (by fun_prop))]
    --> ⊢ 0 ≤ 4 * π * ∫ (a : ↥GG), ri (fun x => ∑ i, dd (e3 i) f x ^ 2 + (z ^ 2 / 4 - 2 * z / ‖x‖) * f x ^ 2) a + 3 * z ^ 5 * G a ^ 2 ∂hm
    refine mul_nonneg (by positivity) (integral_nonneg fun R => ?_)
    --> R : ↥GG
    --> ⊢ 0 R ≤ ri (fun x => ∑ i, dd (e3 i) f x ^ 2 + (z ^ 2 / 4 - 2 * z / ‖x‖) * f x ^ 2) R + 3 * z ^ 5 * G R ^ 2
    have dv (r : ℝ) : deriv (fun r : ℝ => f (r • ac R (e3 0))) r = dd (ac R (e3 0)) f (r • ac R (e3 0)) := by
      rw [dd_f a.s]; /-> ⊢ deriv (fun r => f (r • ac R (e3 0))) r = (fun x => (fderiv ℝ f x) (ac R (e3 0))) (r • ac R (e3 0)) -/ exact ((a.s.differentiable (by simp) _).hasFDerivAt.comp_hasDerivAt r ((hasDerivAt_id' r).smul_const _)).deriv.trans (by simp)
    refine (ray hz (a.s.comp (by fun_prop)) ((ray_p a).1 R)).trans (add_le_add ?_ (le_of_eq ?_)) <;> simp only [Function.comp_def, dv]
    --> ⊢ ∫ (r : ℝ) in Pos, r ^ 2 * (dd (ac R (e3 0)) f (r • ac R (e3 0)) ^ 2 + (z ^ 2 / 4 - 2 * z / r) * f (r • ac R (e3 0)) ^ 2) ≤ …
    · refine setIntegral_mono_on ((ray_i ((a.dd (ac R (e3 0))).sq.add d2) R).congr_fun (fun r h => by simp only [nr R r h]) measurableSet_Ioi) (ray_i (d1.add d2) R) measurableSet_Ioi fun r h => ?_
      --> r : ℝ;  h : r ∈ Pos  ⊢ … ≤ r ^ 2 * … (r • ac R (e3 0))
      simp only [nr R r h, ← gr_n a]; gcongr _*(?_+_)
      --> ⊢ dd (ac R (e3 0)) f (r • ac R (e3 0)) ^ 2 ≤ ‖fderiv ℝ f (r • ac R (e3 0))‖ ^ 2
      simpa [dd_f a.s] using pow_le_pow_left₀ (norm_nonneg _) ((fderiv ℝ f (r • ac R (e3 0))).le_opNorm (ac R (e3 0))) 2
    --> ⊢ 3 * z ^ 5 * (∫ (r : ℝ) in Pos, r ^ 2 * (rexp (-z * r) * f (r • ac R (e3 0)))) ^ 2 = 3 * z ^ 5 * G R ^ 2
    · congr 2; /-> ⊢ ∫ (r : ℝ) in Pos, r ^ 2 * (rexp (-z * r) * f (r • ac R (e3 0))) = G R -/ exact setIntegral_congr_fun measurableSet_Ioi fun r h => by simp only [nr R r h]
  have B S : ∫ R, (G R - G (R*S))^2 ∂hm ≤ t/(16*π*z^3) := by
    have s := (a.sub (a.iso (gi S⁻¹))).sq
    --> s : Tst O3 fun x => (f x - f ((gi S⁻¹) x)) ^ 2
    grw [← h (gi S⁻¹)]; rw [n1, (ray_p s).2.2, ← integral_const_mul, ← integral_div]
    --> ⊢ … ≤ ∫ (a : ↥GG), 4 * π * ri (fun x => (f x - f ((gi S⁻¹) x)) ^ 2) a / (16 * π * z ^ 3) ∂hm
    refine integral_mono (gint (by fun_prop)) (((gint (ray_p s).2.1).const_mul _).div_const _) fun R => ?_
    --> R : ↥GG
    --> ⊢ (G R - G (R * S)) ^ 2 ≤ 4 * π * ri (fun x => (f x - f ((gi S⁻¹) x)) ^ 2) R / (16 * π * z ^ 3)
    simp only [G, ri]; rw [← integral_sub (ray_i b _) (ray_i b _)]
    --> ⊢ (∫ (a : ℝ) in Pos, a ^ 2 * (rexp (-z * ‖a • ac R (e3 0)‖) * f (a • ac R (e3 0))) - a ^ 2 * (rexp (-z * ‖a • ac (R * S) (e3 0)‖) * f (a • ac (R * S) (e3 0)))) ^ 2 ≤ (4 * π * ∫ (r : ℝ) in Pos, r ^ 2 * (f (r • ac R (e3 0)) - f ((gi S⁻¹) (r • ac R (e3 0)))) ^ 2) / (16 * π * z ^ 3)
    refine (cs_sq (gam_i 2 (a := 2*z) (by positivity)) (ray_i s R) (ae_restrict_of_forall_mem measurableSet_Ioi fun r h => ⟨by positivity, by positivity, le_of_eq ?_⟩)).trans_eq ?_
    --> r : ℝ;  h : r ∈ Set.Ioi 0
    --> ⊢ (r ^ 2 * (rexp (-z * ‖r • ac R (e3 0)‖) * f (r • ac R (e3 0))) - r ^ 2 * (rexp (-z * ‖r • ac (R * S) (e3 0)‖) * f (r • ac (R * S) (e3 0)))) ^ 2 = r ^ 2 * rexp (-(2 * z) * r) * (r ^ 2 * …)
    · simp only [nr _ r h]; simp only [ac_m, map_smul, show -(2*z)*r = -z*r + -z*r by ring, exp_add]; unfold ac; /-> ⊢ (r ^ 2 * (rexp (-z * r) * f (r • (gi R⁻¹) (e3 0))) - r ^ 2 * (rexp (-z * r) * f (r • (gi S⁻¹) ((gi R⁻¹) (e3 0))))) ^ 2 = r ^ 2 * (rexp (-z * r) * rexp (-z * r)) * (r ^ 2 * (f (r • (gi R⁻¹) (e3 0)) - f (r • (gi S⁻¹) ((gi R⁻¹) (e3 0)))) ^ 2) -/ ring
    --> ⊢ (∫ (x : ℝ) in Pos, x ^ 2 * rexp (-(2 * z) * x)) * ∫ (x : ℝ) in Pos, x ^ 2 * (f (x • ac R (e3 0)) - f ((gi S⁻¹) (x • ac R (e3 0)))) ^ 2 = …
    · rw [gam_v 2 (by positivity)]; simp only [Nat.factorial_two]; field_simp; /-> ⊢ (↑2 * z ^ 3 * …) * 16 = ((2 * z) ^ (2 + 1) * ∫ (x : ℝ) in Pos, x ^ 2 * (f (x • ac R (e3 0)) - f ((gi S⁻¹) (x • ac R (e3 0)))) ^ 2) * 4 -/ ring
  have C := integral_mono_of_nonneg (μ := hm) (.of_forall fun S => integral_nonneg fun _ => sq_nonneg _) (integrable_const _) (.of_forall B)
  --> C : ∫ (a : ↥GG), ∫ (x : ↥GG), (G x - G (x * a)) ^ 2 ∂hm ∂hm ≤ ∫ (a : ↥GG), t / (16 * π * z ^ 3) ∂hm
  rw [integral_integral_swap_of_hasCompactSupport (by fun_prop) (.of_compactSpace _)] at C
  --> C : ∫ (y : ↥GG), ∫ (x : ↥GG), (G y - G (y * x)) ^ 2 ∂hm ∂hm ≤ ∫ (a : ↥GG), t / (16 * π * z ^ 3) ∂hm
  simp only [fun R => integral_mul_left_eq_self (μ := hm) (fun S => (G R - G S)^2) R] at C
  --> C : ∫ (y : ↥GG), ∫ (x : ↥GG), (G y - G x) ^ 2 ∂hm ∂hm ≤ ∫ (a : ↥GG), t / (16 * π * z ^ 3) ∂hm
  simp (disch := exact gint (by fun_prop)) only [sub_sq, integral_add, integral_sub, integral_const_mul, integral_mul_const, integral_const, probReal_univ, one_smul] at C
  --> C : ∫ (a : ↥GG), G a ^ 2 ∂hm - (2 * ∫ (a : ↥GG), G a ∂hm) * ∫ (a : ↥GG), G a ∂hm + ∫ (a : ↥GG), G a ^ 2 ∂hm ≤ t / (16 * π * z ^ 3)
  rw [le_div_iff₀ (by positivity)] at C
  --> C : (… + ∫ (a : ↥GG), G a ^ 2 ∂hm) * (16 * π * z ^ 3) ≤ t
  have t0 := (n10 _).trans (h 1)
  --> t0 : 0 ≤ t
  have : 3*z^5/(4*π)*l1 z f^2 = 12*π*z^5*(∫ R, G R ∂hm)^2 := by rw [l1, eg]; field_simp; /-> ⊢ 3 * 4 * (∫ (R : ↥GG), G R ∂hm) ^ 2 = (∫ (R : ↥GG), G R ∂hm) ^ 2 * 12 -/ ring
  rw [Q1, this]; /-> ⊢ -(z ^ 2 * t) ≤ q1 z f + 12 * π * z ^ 5 * (∫ (R : ↥GG), G R ∂hm) ^ 2 -/ nlinarith [mul_le_mul_of_nonneg_left C (sq_nonneg z), mul_nonneg (sq_nonneg z) t0]
theorem hyd (hz : 0 < z) (a : T1 f) : 0 ≤ Q1 z f := by
  let S := {m : ℝ | 0 ≤ m ∧ ∀ f, T1 f → 0 ≤ Q1 z f + m*n1 f}
  have ne : 4*z^2 ∈ S := ⟨by positivity, fun f a => by
    --> a✝ : T1 f✝  ⊢ 0 ≤ Q1 z f + 4 * z ^ 2 * n1 f
    linarith [near_q a hz (t := 4*n1 f) fun R => by linarith [par1 a (a.iso R), n1_iso f R, n10 fun y => f y + f (R y)]]⟩
  have cl : IsClosed S := by
    simp only [S, Set.setOf_and, Set.setOf_forall]
    --> ⊢ IsClosed ({a | 0 ≤ a} ∩ ⋂ i, ⋂ (_ : T1 i), {x | 0 ≤ Q1 z i + x * n1 i})
    exact isClosed_Ici.inter (isClosed_iInter fun f => isClosed_iInter fun _ => isClosed_le (by fun_prop) (by fun_prop))
  obtain ⟨⟨m0, hm⟩, hl⟩ := cl.isLeast_csInf ⟨_, ne⟩ ⟨0, fun _ h => h.1⟩
  --> hl : sInf S ∈ lowerBounds S;  m0 : 0 ≤ sInf S
  --> hm : ∀ (f : Space → ℝ), T1 f → 0 ≤ Q1 z f + sInf S * n1 f
  generalize sInf S = m at *
  --> m : ℝ;  hl : m ∈ lowerBounds S;  m0 : 0 ≤ m;  hm : ∀ (f : Space → ℝ), T1 f → 0 ≤ Q1 z f + m * n1 f
  rcases m0.eq_or_lt with rfl|m0
  --> hl : 0 ∈ lowerBounds S;  m0 : 0 ≤ 0;  hm : ∀ (f : Space → ℝ), T1 f → 0 ≤ Q1 z f + 0 * n1 f
  · simpa using hm f a
  --> m0 : 0 < m
  have : m ≤ m*(256*z^2/(256*z^2+m)) := hl ⟨by positivity, fun f a => by
    --> a✝ : T1 f✝  ⊢ 0 ≤ Q1 z f + m * (256 * z ^ 2 / (256 * z ^ 2 + m)) * n1 f
    have := near_q a hz (near_all a (t := 4*(Q1 z f+m*n1 f)/m) fun v => by
      --> v : Space  ⊢ (n1 fun y => f y - f ((rf v) y)) ≤ 4 * (Q1 z f + m * n1 f) / m
      have b := a.iso (rf v)
      --> b : T1 fun y => f ((rf v) y)
      have l : l1 z (fun y => f y+f (rf v y)) = 2*l1 z f := by
        simp only [l1, mul_add]; rw [integral_add (a.mul' (ex_sm _)).int (b.mul' (ex_sm _)).int, ← int_iso (rf v) fun y => _*f y]; /-> ⊢ (∫ (y : Space), rexp (-z * ‖(rf v) y‖) * f ((rf v) y)) + ∫ (a : Space), rexp (-z * ‖a‖) * f ((rf v) a) = 2 * ∫ (y : Space), rexp (-z * ‖(rf v) y‖) * f ((rf v) y) -/ simp [two_mul]
      have p := hm _ (a.add b)
      --> p : 0 ≤ (Q1 z fun x => f x + f ((rf v) x)) + m * n1 fun x => f x + f ((rf v) x)
      have q := par1 a b
      --> q : ((n1 fun y => f y + f ((rf v) y)) + n1 fun y => f y - f ((rf v) y)) = 2 * (n1 f + n1 fun y => f ((rf v) y))
      rw [Q1, l] at p; rw [n1_iso] at q; rw [le_div_iff₀ m0, Q1]
      --> p : 0 ≤ (q1 z fun x => f x + f ((rf v) x)) + 3 * z ^ 5 / (4 * π) * (2 * l1 z f) ^ 2 + m * n1 fun x => f x + f ((rf v) x)
      --> q : ((n1 fun y => f y + f ((rf v) y)) + n1 fun y => f y - f ((rf v) y)) = 2 * (n1 f + n1 f)
      --> ⊢ (n1 fun y => f y - f ((rf v) y)) * m ≤ 4 * (q1 z f + 3 * z ^ 5 / (4 * π) * l1 z f ^ 2 + m * n1 f)
      nlinarith [parq (z := z) a b, q1_iso (z := z) a (rf v), q1_odd a hz v, congrArg (m*·) q])
    --> this : -(z ^ 2 * (64 * (4 * (Q1 z f + m * n1 f) / m))) ≤ Q1 z f
    refine (mul_nonneg (sub_nonneg.2 this) (by positivity : 0 ≤ m/(256*z^2+m))).trans_eq ?_
    --> ⊢ (Q1 z f - -(z ^ 2 * (64 * (4 * (Q1 z f + m * n1 f) / m)))) * (m / (256 * z ^ 2 + m)) = …
    field_simp; /-> ⊢ Q1 z f * m - -(z ^ 2 * 64 * 4 * (Q1 z f + m * n1 f)) = Q1 z f * (z ^ 2 * 256 + m) + z ^ 2 * m * n1 f * 256 -/ ring⟩
  exact absurd this (mul_lt_of_lt_one_right m0 ((div_lt_one (by positivity)).2 (by linarith))).not_ge
end PartH
section PartI
open Set in
lemma cut0 (f : ℝ → ℝ) : ∫ r in Pos, f r = ∫ r, if 0 < r then f r else 0 := by rw [← integral_indicator measurableSet_Ioi]; /-> ⊢ ∫ (x : ℝ), (Set.Ioi 0).indicator f x = ∫ (r : ℝ), if 0 < r then f r else 0 -/ rfl
def cy (p : ℝ × ℝ × ℝ) : Space := !₂[p.1, p.2.1, p.2.2]
def cyE : (ℝ × ℝ × ℝ) ≃ᵐ Space := ((MeasurableEquiv.refl ℝ).prodCongr MeasurableEquiv.finTwoArrow.symm).trans ((MeasurableEquiv.piFinSuccAbove (fun _ : Fin 3 => ℝ) 0).symm.trans (MeasurableEquiv.toLp 2 _))
lemma cyE_e (p) : cyE p = cy p := by ext i; /-> i : Fin 3  ⊢ (cyE p).ofLp i = (cy p).ofLp i -/ fin_cases i <;> rfl
lemma cy_mp : MeasurePreserving cyE :=
  ((PiLp.volume_preserving_toLp (Fin 3)).comp (volume_preserving_piFinSuccAbove (fun _ : Fin 3 => ℝ) 0).symm).comp ((MeasurePreserving.id volume).prod (volume_preserving_finTwoArrow ℝ).symm)
def cc (s : ℕ) : ℝ := if s % 2 = 0 then ∏ i ∈ range (s/2), (2*(i:ℝ)+1)/(2*i+2) else 0
lemma cc_v (s : ℕ) : ∫ t in -π..π, cos t ^ s = 2*π*cc s := by
  induction s using Nat.twoStepInduction with
  --> ⊢ ∫ (t : ℝ) in -π..π, cos t ^ 0 = 2 * π * cc 0
  | zero => simp [cc]; /-> ⊢ π + π = 2 * π -/ ring
  --> ⊢ ∫ (t : ℝ) in -π..π, cos t ^ 1 = 2 * π * cc 1
  | one => simp [cc]
  | more n ih _ =>
    --> n : ℕ;  ih : ∫ (t : ℝ) in -π..π, cos t ^ n = 2 * π * cc n
    --> a✝ : ∫ (t : ℝ) in -π..π, cos t ^ (n + 1) = 2 * π * cc (n + 1)
    --> ⊢ ∫ (t : ℝ) in -π..π, cos t ^ (n + 2) = 2 * π * cc (n + 2)
    rw [integral_cos_pow, ih]; simp only [cc, Nat.add_mod_right, Nat.add_div_right _ two_pos, prod_range_succ]
    --> ⊢ (cos π ^ (n + 1) * sin π - cos (-π) ^ (n + 1) * sin (-π)) / (↑n + 2) + (↑n + 1) / (↑n + 2) * (2 * π * if n % 2 = 0 then ∏ i ∈ range (n / 2), (2 * ↑i + 1) / (2 * ↑i + 2) else 0) = 2 * π * if n % 2 = 0 then (∏ i ∈ range (n / 2), (2 * ↑i + 1) / (2 * ↑i + 2)) * ((2 * ↑(n / 2) + 1) / (2 * ↑(n / 2) + 2)) else 0
    split_ifs with h
    --> h : n % 2 = 0  ⊢ … + (↑n + 1) / (↑n + 2) * (2 * π * …) = 2 * π * (… * …)
    · have : 2*((n/2:ℕ):ℝ) = n := by norm_cast; /-> ⊢ 2 * (n / 2) = n -/ omega
      rw [this]; simp only [sin_pi, sin_neg]; /-> ⊢ (cos π ^ (n + 1) * 0 - cos (-π) ^ (n + 1) * -0) / (↑n + 2) + … = 2 * π * (… * ((↑n + 1) / (↑n + 2))) -/ ring
    --> h : ¬n % 2 = 0  ⊢ … + (↑n + 1) / (↑n + 2) * (2 * π * 0) = 2 * π * 0
    · simp
lemma pol2 (G : ℝ → ℝ) (s : ℕ) (a b : ℝ) : ∫ p : ℝ × ℝ, G (p.1^2+p.2^2) * (p.1*a+p.2*b)^s = 2*π*cc s*√(a^2+b^2)^s * ∫ r in Pos, r * (G (r^2) * r^s) := by
  obtain ⟨t, ha, hb⟩ : ∃ t, √(a^2+b^2)*cos t = a ∧ √(a^2+b^2)*sin t = b := by
    have := Complex.norm_eq_sqrt_sq_add_sq ⟨a,b⟩
    --> this : ‖{ re := a, im := b }‖ = √({ re := a, im := b }.re ^ 2 + { re := a, im := b }.im ^ 2)
    exact ⟨_, this ▸ Complex.norm_mul_cos_arg ⟨a,b⟩, this ▸ Complex.norm_mul_sin_arg ⟨a,b⟩⟩
  generalize √(a^2+b^2) = n at *
  --> n : ℝ;  ha : n * cos t = a;  hb : n * sin t = b  ⊢ … = 2 * π * cc s * n ^ s * …
  have e : ∫ x in Set.Ioo (-π) π, cos (x-t)^s = 2*π*cc s := by
    rw [← integral_Ioc_eq_integral_Ioo, ← intervalIntegral.integral_of_le (by linarith [pi_pos]), intervalIntegral.integral_comp_sub_right (fun x => cos x^s), ← cc_v]
    --> ⊢ ∫ (x : ℝ) in -π - t..π - t, cos x ^ s = ∫ (t : ℝ) in -π..π, cos t ^ s
    convert (cos_periodic.comp (·^s)).intervalIntegral_add_eq (-π-t) (-π) using 2 <;> first | rfl | ring
  rw [← integral_comp_polarCoord_symm, ← e, mul_comm, ← integral_mul_const (n^s), ← setIntegral_prod_mul]
  --> ⊢ ∫ (p : ℝ × ℝ) in polarCoord.target, p.1 • (G ((↑polarCoord.symm p).1 ^ 2 + (↑polarCoord.symm p).2 ^ 2) * ((↑polarCoord.symm p).1 * a + (↑polarCoord.symm p).2 * b) ^ s) = ∫ (z : ℝ × ℝ) in Pos ×ˢ Set.Ioo (-π) π, z.1 * (G (z.1 ^ 2) * z.1 ^ s) * (cos (z.2 - t) ^ s * n ^ s) ∂volume.prod volume
  refine setIntegral_congr_fun (measurableSet_Ioi.prod measurableSet_Ioo) fun p _ => ?_
  --> p : ℝ × ℝ;  x✝ : p ∈ polarCoord.target
  --> ⊢ … = p.1 * (G (p.1 ^ 2) * p.1 ^ s) * (cos (p.2 - t) ^ s * n ^ s)
  simp only [polarCoord_symm_apply, smul_eq_mul]
  --> ⊢ p.1 * (G ((p.1 * cos p.2) ^ 2 + (p.1 * sin p.2) ^ 2) * (p.1 * cos p.2 * a + p.1 * sin p.2 * b) ^ s) = …
  rw [show p.1*cos p.2*a+p.1*sin p.2*b = p.1*cos (p.2-t)*n by rw [cos_sub, ← ha, ← hb]; /-> ⊢ p.1 * cos p.2 * (n * cos t) + p.1 * sin p.2 * (n * sin t) = p.1 * (cos p.2 * cos t + sin p.2 * sin t) * n -/ ring]
  --> ⊢ p.1 * (… * (p.1 * cos (p.2 - t) * n) ^ s) = …
  simp only [mul_pow, ← mul_add, cos_sq_add_sin_sq, mul_one]; /-> ⊢ p.1 * (G (p.1 ^ 2) * (p.1 ^ s * cos (p.2 - t) ^ s * n ^ s)) = … -/ ring
lemma cy_n (z) (p : ℝ × ℝ) : ‖cy (z,p)‖ = √(z^2+(p.1^2+p.2^2)) := by rw [← Real.sqrt_sq (norm_nonneg _), nsq]; /-> ⊢ √((cy (z, p)).ofLp 0 ^ 2 + (cy (z, p)).ofLp 1 ^ 2 + (cy (z, p)).ofLp 2 ^ 2) = √(z ^ 2 + (p.1 ^ 2 + p.2 ^ 2)) -/ simp [cy, add_assoc]
lemma cyl_v {F : Space → ℝ} (h : Integrable F) : ∫ y, F y = ∫ z, ∫ p, F (cy (z,p)) := by
  rw [← cy_mp.integral_comp']; simp only [← cyE_e]; /-> ⊢ ∫ (x : ℝ × ℝ × ℝ), F (cyE x) ∂volume = ∫ (z : ℝ) (p : ℝ × ℝ), F (cyE (z, p)) -/ exact integral_prod _ (cy_mp.integrable_comp_of_integrable h)
/-- averaging over the azimuth -/
lemma azi (G : ℝ → ℝ → ℝ) (s : ℕ) (a b : ℝ) (h : Integrable fun y : Space => G ‖y‖ (y 0) * (y 1*a+y 2*b)^s)
    (g : Integrable fun y : Space => G ‖y‖ (y 0) * (y 1^2+y 2^2)^(s/2)) :
    ∫ y : Space, G ‖y‖ (y 0) * (y 1*a+y 2*b)^s = cc s * (a^2+b^2)^(s/2) * ∫ y : Space, G ‖y‖ (y 0) * (y 1^2+y 2^2)^(s/2) := by
  rw [cyl_v h, cyl_v g, ← integral_const_mul]; congr 1; ext z
  --> z : ℝ
  --> ⊢ ∫ (p : ℝ × ℝ), G ‖cy (z, p)‖ ((cy (z, p)).ofLp 0) * ((cy (z, p)).ofLp 1 * a + (cy (z, p)).ofLp 2 * b) ^ s = cc s * (a ^ 2 + b ^ 2) ^ (s / 2) * ∫ (p : ℝ × ℝ), G ‖cy (z, p)‖ ((cy (z, p)).ofLp 0) * ((cy (z, p)).ofLp 1 ^ 2 + (cy (z, p)).ofLp 2 ^ 2) ^ (s / 2)
  have A := pol2 (fun t => G √(z^2+t) z) s a b
  --> A : ∫ (p : ℝ × ℝ), G (√(z ^ 2 + (p.1 ^ 2 + p.2 ^ 2))) z * (p.1 * a + p.2 * b) ^ s = 2 * π * cc s * √(a ^ 2 + b ^ 2) ^ s * ∫ (r : ℝ) in Pos, r * (G (√(z ^ 2 + r ^ 2)) z * r ^ s)
  have B := pol2 (fun t => G √(z^2+t) z * t^(s/2)) 0 0 0
  --> B : ∫ (p : ℝ × ℝ), G (√(z ^ 2 + (p.1 ^ 2 + p.2 ^ 2))) z * (p.1 ^ 2 + p.2 ^ 2) ^ (s / 2) * (p.1 * 0 + p.2 * 0) ^ 0 = 2 * π * cc 0 * √(0 ^ 2 + 0 ^ 2) ^ 0 * ∫ (r : ℝ) in Pos, r * (G (√(z ^ 2 + r ^ 2)) z * (r ^ 2) ^ (s / 2) * r ^ 0)
  simp only [cy_n]; simp [cy] at B ⊢; rw [A, B]
  --> B : ∫ (p : ℝ × ℝ), … = 2 * π * cc 0 * ∫ (r : ℝ) in Pos, r * (G (√(z ^ 2 + r ^ 2)) z * (r ^ 2) ^ (s / 2))
  --> ⊢ 2 * π * cc s * √(a ^ 2 + b ^ 2) ^ s * ∫ (r : ℝ) in Pos, r * (G (√(z ^ 2 + r ^ 2)) z * r ^ s) = cc s * (a ^ 2 + b ^ 2) ^ (s / 2) * (2 * π * cc 0 * ∫ (r : ℝ) in Pos, r * (G (√(z ^ 2 + r ^ 2)) z * (r ^ 2) ^ (s / 2)))
  by_cases e : s % 2 = 0
  --> e : s % 2 = 0
  · obtain ⟨q, rfl⟩ := Nat.dvd_of_mod_eq_zero e
    --> q : ℕ;  h : Integrable (fun y => G ‖y‖ (y.ofLp 0) * (y.ofLp 1 * a + y.ofLp 2 * b) ^ (2 * q)) volume
    --> g : Integrable (fun y => G ‖y‖ (y.ofLp 0) * (y.ofLp 1 ^ 2 + y.ofLp 2 ^ 2) ^ (2 * q / 2)) volume
    --> A : ∫ (p : ℝ × ℝ), … * (p.1 * a + p.2 * b) ^ (2 * q) = 2 * π * cc (2 * q) * √(a ^ 2 + b ^ 2) ^ (2 * q) * ∫ (r : ℝ) in Pos, r * (G (√(z ^ 2 + r ^ 2)) z * r ^ (2 * q))
    --> B : ∫ (p : ℝ × ℝ), … * (p.1 ^ 2 + p.2 ^ 2) ^ (2 * q / 2) = 2 * π * cc 0 * ∫ (r : ℝ) in Pos, r * (G (√(z ^ 2 + r ^ 2)) z * (r ^ 2) ^ (2 * q / 2))
    --> e : 2 * q % 2 = 0
    --> ⊢ 2 * π * cc (2 * q) * √(a ^ 2 + b ^ 2) ^ (2 * q) * ∫ (r : ℝ) in Pos, r * (G (√(z ^ 2 + r ^ 2)) z * r ^ (2 * q)) = cc (2 * q) * (a ^ 2 + b ^ 2) ^ (2 * q / 2) * (2 * π * cc 0 * ∫ (r : ℝ) in Pos, r * (G (√(z ^ 2 + r ^ 2)) z * (r ^ 2) ^ (2 * q / 2)))
    simp [pow_mul, Real.sq_sqrt (by positivity : 0 ≤ a^2+b^2), show cc 0 = 1 by simp [cc]]; /-> ⊢ 2 * π * cc (2 * q) * (a ^ 2 + b ^ 2) ^ q * ∫ (r : ℝ) in Pos, r * (G (√(z ^ 2 + r ^ 2)) z * (r ^ 2) ^ q) = cc (2 * q) * (a ^ 2 + b ^ 2) ^ q * (2 * π * ∫ (r : ℝ) in Pos, r * (G (√(z ^ 2 + r ^ 2)) z * (r ^ 2) ^ q)) -/ ring
  --> e : ¬s % 2 = 0
  · simp [cc, e]
lemma shell (G : ℝ → ℝ) (z : ℝ) : ∫ p : ℝ × ℝ, G √(z^2+(p.1^2+p.2^2)) = 2*π*∫ r, if |z| < r then r*G r else 0 := by
  have A := pol2 (fun t => G √(z^2+t)) 0 0 0
  --> A : ∫ (p : ℝ × ℝ), G √(z ^ 2 + (p.1 ^ 2 + p.2 ^ 2)) * (p.1 * 0 + p.2 * 0) ^ 0 = 2 * π * cc 0 * √(0 ^ 2 + 0 ^ 2) ^ 0 * ∫ (r : ℝ) in Pos, r * (G √(z ^ 2 + r ^ 2) * r ^ 0)
  simp [cc] at A; rw [A]; congr 1
  --> A : ∫ (p : ℝ × ℝ), G √(z ^ 2 + (p.1 ^ 2 + p.2 ^ 2)) = 2 * π * ∫ (r : ℝ) in Pos, r * G √(z ^ 2 + r ^ 2)
  --> ⊢ ∫ (r : ℝ) in Pos, r * G √(z ^ 2 + r ^ 2) = ∫ (r : ℝ), if |z| < r then r * G r else 0
  have im : (fun r => √(z^2+r^2)) '' Pos = Set.Ioi |z| := by
    ext r; constructor
    --> r : ℝ  ⊢ r ∈ (fun r => √(z ^ 2 + r ^ 2)) '' Pos → r ∈ Set.Ioi |z|
    · rintro ⟨r, h : 0 < r, rfl⟩; /-> h : 0 < r  ⊢ (fun r => √(z ^ 2 + r ^ 2)) r ∈ Set.Ioi |z| -/ exact Real.lt_sqrt_of_sq_lt (by simp; /-> ⊢ 0 < r ^ 2 -/ positivity)
    --> r : ℝ  ⊢ r ∈ Set.Ioi |z| → r ∈ (fun r => √(z ^ 2 + r ^ 2)) '' Pos
    · intro (h : |z| < r)
      --> h : |z| < r
      have : 0 < r^2-z^2 := by nlinarith [abs_nonneg z, sq_abs z]
      exact ⟨_, Real.sqrt_pos.2 this, by simp [Real.sq_sqrt this.le, Real.sqrt_sq ((abs_nonneg z).trans h.le)]⟩
  have := integral_image_eq_integral_abs_deriv_smul (s := Pos) measurableSet_Ioi (fun r (h : 0 < r) => (((hasDerivAt_pow 2 r).const_add (z^2)).sqrt (by positivity)).hasDerivWithinAt)
    (StrictMonoOn.injOn fun a (h : 0 < a) b _ l => by gcongr) fun r => r*G r
  --> this : ∫ (x : ℝ) in (fun y => √(z ^ 2 + y ^ 2)) '' Pos, x * G x = ∫ (x : ℝ) in Pos, |↑2 * x ^ (2 - 1) / (2 * √(z ^ 2 + x ^ 2))| • (√(z ^ 2 + x ^ 2) * G √(z ^ 2 + x ^ 2))
  rw [im, ← integral_indicator measurableSet_Ioi] at this
  --> this : ∫ (x : ℝ), (Set.Ioi |z|).indicator (fun x => x * G x) x = …
  refine Eq.trans (setIntegral_congr_fun measurableSet_Ioi fun r (h : 0 < r) => ?_) this.symm
  --> r : ℝ;  h : 0 < r
  --> ⊢ r * G √(z ^ 2 + r ^ 2) = |↑2 * r ^ (2 - 1) / (2 * √(z ^ 2 + r ^ 2))| • (√(z ^ 2 + r ^ 2) * G √(z ^ 2 + r ^ 2))
  rw [abs_of_pos (by positivity)]; simp; /-> ⊢ r * G √(z ^ 2 + r ^ 2) = 2 * r / (2 * √(z ^ 2 + r ^ 2)) * (√(z ^ 2 + r ^ 2) * G √(z ^ 2 + r ^ 2)) -/ field_simp
lemma sph (G : ℝ → ℝ → ℝ) (m : Measurable fun p : ℝ × ℝ => G p.1 p.2) (h : Integrable fun y : Space => G ‖y‖ (y 0)) :
    ∫ y : Space, G ‖y‖ (y 0) = 2*π*∫ r in Pos, r^2 * ∫ u in -1..1, G r (r*u) := by
  have I : Integrable (fun p : ℝ × ℝ × ℝ => G √(p.1^2+(p.2.1^2+p.2.2^2)) p.1) (volume.prod volume) :=
    (cy_mp.integrable_comp_of_integrable h).congr (.of_forall fun ⟨z,p⟩ => by simp only [Function.comp, cyE_e, cy_n]; /-> x✝ : ℝ × ℝ × ℝ;  z : ℝ;  p : ℝ × ℝ  ⊢ G (√(z ^ 2 + (p.1 ^ 2 + p.2 ^ 2))) ((cy (z, p)).ofLp 0) = G (√(z ^ 2 + (p.1 ^ 2 + p.2 ^ 2))) z -/ rfl)
  have nn (z r : ℝ) : ‖if |z| < r then r*G r z else 0‖ = if |z| < r then r*‖G r z‖ else 0 := by
    split_ifs with h <;> simp; left; /-> h : |z| < r  ⊢ 0 ≤ r -/ exact (abs_nonneg z).trans h.le
  have M : Measurable fun p : ℝ × ℝ => if |p.1| < p.2 then p.2*G p.2 p.1 else 0 :=
    Measurable.ite (measurableSet_lt (by fun_prop) (by fun_prop)) (measurable_snd.mul (m.comp measurable_swap)) measurable_const
  have J : Integrable (fun p : ℝ × ℝ => if |p.1| < p.2 then p.2*G p.2 p.1 else 0) (volume.prod volume) := by
    refine (integrable_prod_iff M.aestronglyMeasurable).2 ⟨I.prod_right_ae.mono fun z hz => ?_, ?_⟩
    --> z : ℝ
    --> hz : Integrable (fun y => G √((z, y).1 ^ 2 + ((z, y).2.1 ^ 2 + (z, y).2.2 ^ 2)) (z, y).1) volume
    --> ⊢ Integrable (fun y => if |(z, y).1| < (z, y).2 then (z, y).2 * G (z, y).2 (z, y).1 else 0) volume
    · have e : Integrable fun p : ℝ × ℝ => exp (-(√(z^2+(p.1^2+p.2^2)))^2) := by
        have g := integrable_exp_neg_mul_sq one_pos
        --> g : Integrable (fun x => rexp (-1 * x ^ 2)) volume
        refine ((g.mul_prod g).const_mul (exp (-z^2))).congr (.of_forall fun p => ?_)
        --> p : ℝ × ℝ  ⊢ (fun x => rexp (-z ^ 2) * (rexp (-1 * x.1 ^ 2) * rexp (-1 * x.2 ^ 2))) p = … p
        simp only [← exp_add]; rw [Real.sq_sqrt (by positivity)]; congr 1; /-> ⊢ -z ^ 2 + (-1 * p.1 ^ 2 + -1 * p.2 ^ 2) = -(z ^ 2 + (p.1 ^ 2 + p.2 ^ 2)) -/ ring
      have p := (integral_exp_pos e).trans_le (integral_mono e (hz.norm.add e) fun p => by simp)
      --> p : 0 < ∫ (x : ℝ × ℝ), ((fun a => ‖G √((z, a).1 ^ 2 + ((z, a).2.1 ^ 2 + (z, a).2.2 ^ 2)) (z, a).1‖) + fun p => rexp (-√(z ^ 2 + (p.1 ^ 2 + p.2 ^ 2)) ^ 2)) x
      erw [shell (fun r => ‖G r z‖ + exp (-r^2))] at p
      --> p : 0 < 2 * π * ∫ (r : ℝ), if |z| < r then r * (‖G r z‖ + rexp (-r ^ 2)) else 0
      refine (Integrable.of_integral_ne_zero (right_ne_zero_of_mul p.ne')).mono' (M.comp measurable_prodMk_left).aestronglyMeasurable (.of_forall fun r => ?_)
      --> r : ℝ
      --> ⊢ ‖if |(z, r).1| < (z, r).2 then (z, r).2 * G (z, r).2 (z, r).1 else 0‖ ≤ if |z| < r then r * (‖G r z‖ + rexp (-r ^ 2)) else 0
      simp only [nn]; split_ifs with h
      --> h : |z| < r  ⊢ r * ‖G r z‖ ≤ r * (‖G r z‖ + rexp (-r ^ 2))
      · nlinarith [exp_pos (-r^2), abs_nonneg z]
      --> h : ¬|z| < r  ⊢ 0 ≤ 0
      · rfl
    --> ⊢ Integrable (fun x => ∫ (y : ℝ), ‖if |(x, y).1| < (x, y).2 then (x, y).2 * G (x, y).2 (x, y).1 else 0‖ ∂volume) volume
    · refine (I.integral_norm_prod_left.div_const (2*π)).congr (.of_forall fun z => ?_)
      --> z : ℝ
      --> ⊢ (fun x => (∫ (y : ℝ × ℝ), ‖G √((x, y).1 ^ 2 + ((x, y).2.1 ^ 2 + (x, y).2.2 ^ 2)) (x, y).1‖) / (2 * π)) z = … z
      simp only [nn]; rw [shell (fun r => ‖G r z‖)]; /-> ⊢ (2 * π * ∫ (r : ℝ), if |z| < r then r * ‖G r z‖ else 0) / (2 * π) = ∫ (y : ℝ), if |z| < y then y * ‖G y z‖ else 0 ∂volume -/ field_simp
  rw [cyl_v h]; simp only [cy_n, show ∀ z p, cy (z,p) 0 = z from fun _ _ => rfl, fun z => shell (fun r => G r z) z]
  --> ⊢ (∫ (z : ℝ), 2 * π * ∫ (r : ℝ), if |z| < r then r * G r z else 0) = …
  rw [integral_const_mul, integral_integral_swap J, cut0]; congr 2; ext r
  --> r : ℝ
  --> ⊢ (∫ (x : ℝ), if |x| < r then r * G r x else 0) = if 0 < r then r ^ 2 * ∫ (u : ℝ) in -1..1, G r (r * u) else 0
  split_ifs with h
  --> h : 0 < r  ⊢ (∫ (x : ℝ), if |x| < r then r * G r x else 0) = r ^ 2 * ∫ (u : ℝ) in -1..1, G r (r * u)
  · rw [pow_two, mul_assoc, intervalIntegral.mul_integral_comp_mul_left (f := G r), intervalIntegral.integral_of_le (by linarith), integral_Ioc_eq_integral_Ioo, ← integral_const_mul, ← integral_indicator measurableSet_Ioo]
    --> ⊢ … = ∫ (x : ℝ), (Set.Ioo (r * -1) (r * 1)).indicator (fun a => r * G r a) x ∂volume
    simp [Set.indicator, abs_lt]
  --> h : ¬0 < r  ⊢ (∫ (x : ℝ), if |x| < r then r * G r x else 0) = 0
  · simp [fun z : ℝ => ((not_lt.1 h).trans (abs_nonneg z)).not_gt]

def Bm (d k : ℕ) : ℝ := ∑ l ∈ range (k+1), (k.choose l : ℝ) * (-1)^l * (if d % 2 = 0 then 1/((d+2*l+1 : ℕ) : ℝ) else 0)
lemma bin1 (x : ℝ) (k : ℕ) : (1-x^2)^k = ∑ l ∈ range (k+1), (k.choose l : ℝ) * (-1)^l * x^(2*l) := by
  rw [sub_eq_neg_add, add_pow]; congr 1; ext; rw [neg_pow, pow_mul]; ring
macro "ici" : term => `(fun _ _ => Continuous.intervalIntegrable (by fun_prop) _ _)
lemma Bm_v (d k : ℕ) : ∫ y in (-1:ℝ)..1, y^d*(1-y^2)^k = 2*Bm d k := by
  simp only [bin1, mul_sum, Bm, mul_left_comm (_^d), ← pow_add]
  --> ⊢ ∫ (y : ℝ) in -1..1, ∑ x ∈ range (k + 1), ↑(k.choose x) * (-1) ^ x * y ^ (d + 2 * x) = ∑ i ∈ range (k + 1), 2 * (↑(k.choose i) * (-1) ^ i * if d % 2 = 0 then 1 / ↑(d + 2 * i + 1) else 0)
  rw [intervalIntegral.integral_finset_sum ici]; congr 1; ext l
  --> l : ℕ
  --> ⊢ ∫ (x : ℝ) in -1..1, ↑(k.choose l) * (-1) ^ l * x ^ (d + 2 * l) = 2 * (↑(k.choose l) * (-1) ^ l * if d % 2 = 0 then 1 / ↑(d + 2 * l + 1) else 0)
  rw [intervalIntegral.integral_const_mul, integral_pow]; split_ifs with h
  --> h : d % 2 = 0
  --> ⊢ ↑(k.choose l) * (-1) ^ l * ((1 ^ (d + 2 * l + 1) - (-1) ^ (d + 2 * l + 1)) / (↑(d + 2 * l) + 1)) = 2 * (↑(k.choose l) * (-1) ^ l * (1 / ↑(d + 2 * l + 1)))
  · rw [Odd.neg_one_pow (n := d+2*l+1) (by grind)]; push_cast; /-> ⊢ ↑(k.choose l) * (-1) ^ l * ((1 ^ (d + 2 * l + 1) - -1) / (↑d + 2 * ↑l + 1)) = 2 * (↑(k.choose l) * (-1) ^ l * (1 / (↑d + 2 * ↑l + 1))) -/ ring
  --> h : ¬d % 2 = 0
  --> ⊢ ↑(k.choose l) * (-1) ^ l * ((1 ^ (d + 2 * l + 1) - (-1) ^ (d + 2 * l + 1)) / (↑(d + 2 * l) + 1)) = 2 * (↑(k.choose l) * (-1) ^ l * 0)
  · rw [Even.neg_one_pow (n := d+2*l+1) (by grind)]; /-> ⊢ ↑(k.choose l) * (-1) ^ l * ((1 ^ (d + 2 * l + 1) - 1) / (↑(d + 2 * l) + 1)) = 2 * (↑(k.choose l) * (-1) ^ l * 0) -/ simp
def nu (a p e : ℕ) : ℝ := ∑ k ∈ range (p+1), ∑ l ∈ range (a+1), if k+l = e then (p.choose k : ℝ) * a.choose l * (-1)^(p-k) / 2^k * Bm (p-k+l) k else 0
def mu (a p q e : ℕ) : ℝ := ∑ l ∈ range (q+1), (q.choose l : ℝ) * (-1)^l * nu a (p+2*l) e
lemma mu_odd {a p q e} (h : (p+e) % 2 = 1) : mu a p q e = 0 :=
  sum_eq_zero fun j _ => mul_eq_zero_of_right _ <| sum_eq_zero fun k hk => sum_eq_zero fun l _ => by
    --> ⊢ (if k + l = e then ↑((p + 2 * j).choose k) * ↑(a.choose l) * (-1) ^ (p + 2 * j - k) / 2 ^ k * Bm (p + 2 * j - k + l) k else 0) = 0
    split_ifs
    --> h✝ : k + l = e
    --> ⊢ ↑((p + 2 * j).choose k) * ↑(a.choose l) * (-1) ^ (p + 2 * j - k) / 2 ^ k * Bm (p + 2 * j - k + l) k = 0
    · have : ¬ (p+2*j-k+l) % 2 = 0 := by grind
      simp only [Bm, if_neg this]; /-> ⊢ … * ∑ x ∈ range (k + 1), ↑(k.choose x) * (-1) ^ x * 0 = 0 -/ simp
    --> h✝ : ¬k + l = e  ⊢ 0 = 0
    · rfl
lemma nu_v (a p n : ℕ) (h : a+p < n) (t : ℝ) : ∫ y in (-1:ℝ)..1, (t*(1-y^2)/2 + -y)^p * (t*y+1)^a = 2*∑ e ∈ range n, nu a p e * t^e := by
  simp only [add_pow _ _ p, add_pow _ _ a, sum_mul_sum]; simp only [nu, sum_mul]
  --> ⊢ ∫ (y : ℝ) in -1..1, ∑ i ∈ range (p + 1), ∑ j ∈ range (a + 1), (t * (1 - y ^ 2) / 2) ^ i * (-y) ^ (p - i) * ↑(p.choose i) * ((t * y) ^ j * 1 ^ (a - j) * ↑(a.choose j)) = 2 * ∑ e ∈ range n, ∑ x ∈ range (p + 1), ∑ i ∈ range (a + 1), (if x + i = e then ↑(p.choose x) * ↑(a.choose i) * (-1) ^ (p - x) / 2 ^ x * Bm (p - x + i) x else 0) * t ^ e
  rw [intervalIntegral.integral_finset_sum ici, sum_comm, mul_sum]; refine sum_congr rfl fun k hk => ?_
  --> k : ℕ;  hk : k ∈ range (p + 1)
  --> ⊢ ∫ (x : ℝ) in -1..1, ∑ j ∈ range (a + 1), (t * (1 - x ^ 2) / 2) ^ k * (-x) ^ (p - k) * ↑(p.choose k) * ((t * x) ^ j * 1 ^ (a - j) * ↑(a.choose j)) = 2 * ∑ x ∈ range n, ∑ i ∈ range (a + 1), (if k + i = x then ↑(p.choose k) * ↑(a.choose i) * (-1) ^ (p - k) / 2 ^ k * Bm (p - k + i) k else 0) * t ^ x
  rw [intervalIntegral.integral_finset_sum ici, sum_comm, mul_sum]; refine sum_congr rfl fun l hl => ?_
  --> l : ℕ;  hl : l ∈ range (a + 1)
  --> ⊢ ∫ (x : ℝ) in -1..1, … * ((t * x) ^ l * 1 ^ (a - l) * ↑(a.choose l)) = 2 * ∑ x ∈ range n, (if k + l = x then ↑(p.choose k) * ↑(a.choose l) * (-1) ^ (p - k) / 2 ^ k * Bm (p - k + l) k else 0) * t ^ x
  simp only [ite_mul, zero_mul, sum_ite_eq]; rw [if_pos (by grind)]
  --> ⊢ … = 2 * (… * t ^ (k + l))
  trans ((p.choose k : ℝ) * a.choose l * (-1)^(p-k) / 2^k * t^(k+l)) * (2*Bm (p-k+l) k)
  --> ⊢ … = … * t ^ (k + l) * (2 * Bm (p - k + l) k)
  · rw [← Bm_v, ← intervalIntegral.integral_const_mul]; congr 1; ext y; rw [neg_pow y, div_pow, mul_pow]; /-> y : ℝ  ⊢ t ^ k * (1 - y ^ 2) ^ k / 2 ^ k * ((-1) ^ (p - k) * y ^ (p - k)) * ↑(p.choose k) * ((t * y) ^ l * 1 ^ (a - l) * ↑(a.choose l)) = … * (y ^ (p - k + l) * (1 - y ^ 2) ^ k) -/ ring
  --> ⊢ … * t ^ (k + l) * (2 * Bm (p - k + l) k) = 2 * (↑(p.choose k) * ↑(a.choose l) * (-1) ^ (p - k) / 2 ^ k * Bm (p - k + l) k * t ^ (k + l))
  · ring
lemma sum_par (m n : ℕ) (f : ℕ → ℝ) (h : ∀ e, (m+e) % 2 = 1 → f e = 0) : ∑ e ∈ range (n+m+1), f e = ∑ h ∈ range (n/2+m/2+1), f (m%2+2*h) := by
  refine (sum_of_injOn (fun h => m%2+2*h) (fun a _ b _ h => by simp only at h; omega) (fun a h => by simp at h ⊢; omega) (fun e he n => h e ?_) fun _ _ => rfl).symm
  --> e : ℕ;  he : e ∈ range (n✝ + m + 1)
  --> n : e ∉ (fun h => m % 2 + 2 * h) '' ↑(range (n✝ / 2 + m / 2 + 1))  ⊢ (m + e) % 2 = 1
  by_contra c; /-> c : ¬(m + e) % 2 = 1  ⊢ False -/ exact n ⟨e/2, by simp at he ⊢; omega, by simp only; /-> ⊢ m % 2 + 2 * (e / 2) = e -/ omega⟩
lemma mu_v (a p q m : ℕ) (hm : m = p+2*q) {r s : ℝ} (h : 0 < r) (l : r < s) :
    ∫ u in (-1:ℝ)..1, √(r^2+s^2-2*r*s*u)^((a:ℤ)-1) * (u^p*(1-u^2)^q) =
    2*∑ h ∈ range (a/2+m/2+1), mu a p q (m%2+2*h) * (r^(m%2+2*h) * s^((a:ℤ)-1-(m%2+2*h : ℕ))) := by
  have s0 := h.trans l
  --> s0 : 0 < s
  obtain ⟨t, rfl⟩ : ∃ t, r = t*s := ⟨r/s, by field_simp⟩
  --> ⊢ ∫ (u : ℝ) in -1..1, √((t * s) ^ 2 + s ^ 2 - 2 * (t * s) * s * u) ^ (↑a - 1) * (u ^ p * (1 - u ^ 2) ^ q) = 2 * ∑ h ∈ range (a / 2 + m / 2 + 1), mu a p q (m % 2 + 2 * h) * ((t * s) ^ (m % 2 + 2 * h) * s ^ (↑a - 1 - ↑(m % 2 + 2 * h)))
  have t0 : 0 < t := by nlinarith
  have t1 : t < 1 := by nlinarith
  have ps y (hy : -1 ≤ y) : 0 < t*y+1 := by nlinarith
  have e y (hy : -1 ≤ y) : √((t*s)^2+s^2-2*(t*s)*s*(t*(1-y^2)/2 + -y)) = s*(t*y+1) := by
    rw [← Real.sqrt_sq (mul_pos s0 (ps y hy)).le]; congr 1; /-> ⊢ (t * s) ^ 2 + s ^ 2 - 2 * (t * s) * s * (t * (1 - y ^ 2) / 2 + -y) = (s * (t * y + 1)) ^ 2 -/ ring
  have := intervalIntegral.integral_comp_mul_deriv' (a := -1) (b := 1) (f := fun y => t*(1-y^2)/2 + -y) (f' := fun y => -(t*y+1))
    (g := fun u => √((t*s)^2+s^2-2*(t*s)*s*u)^((a:ℤ)-1) * (u^p*(1-u^2)^q))
    (fun y _ => (((((hasDerivAt_pow 2 y).const_sub 1).const_mul t).div_const 2).add (hasDerivAt_neg y)).congr_deriv (by norm_num; ring)) (by fun_prop)
    (.mul (.zpow₀ (by fun_prop) _ (by rintro _ ⟨y, hy, rfl⟩; simp at hy; left; simp only [e y hy.1]; exact (mul_pos s0 (ps y hy.1)).ne')) (by fun_prop))
  --> this : ∫ (x : ℝ) in -1..1, ((fun u => √((t * s) ^ 2 + s ^ 2 - 2 * (t * s) * s * u) ^ (↑a - 1) * (u ^ p * (1 - u ^ 2) ^ q)) ∘ fun y => t * (1 - y ^ 2) / 2 + -y) x * -(t * x + 1) = ∫ (x : ℝ) in t * (1 - (-1) ^ 2) / 2 + - -1..t * (1 - 1 ^ 2) / 2 + -1, √((t * s) ^ 2 + s ^ 2 - 2 * (t * s) * s * x) ^ (↑a - 1) * (x ^ p * (1 - x ^ 2) ^ q)
  simp only [show t*(1-(-1)^2)/2 + - -1 = 1 by ring, show t*(1-1^2)/2 + -1 = -1 by ring] at this
  --> this : … = ∫ (u : ℝ) in 1..-1, √((t * s) ^ 2 + s ^ 2 - 2 * (t * s) * s * u) ^ (↑a - 1) * (u ^ p * (1 - u ^ 2) ^ q)
  rw [intervalIntegral.integral_symm, ← this, ← intervalIntegral.integral_neg,
    intervalIntegral.integral_congr (g := fun y => ∑ l ∈ range (q+1), s^((a:ℤ)-1)*(q.choose l : ℝ) * (-1)^l * ((t*(1-y^2)/2 + -y)^(p+2*l) * (t*y+1)^a)),
    intervalIntegral.integral_finset_sum ici, ← sum_par m a (fun e => mu a p q e * ((t*s)^e * s^((a:ℤ)-1-e))) fun e h => by rw [mu_odd (by omega), zero_mul]]
  --> ⊢ ∑ i ∈ range (q + 1), ∫ (x : ℝ) in -1..1, s ^ (↑a - 1) * ↑(q.choose i) * (-1) ^ i * ((t * (1 - x ^ 2) / 2 + -x) ^ (p + 2 * i) * (t * x + 1) ^ a) = 2 * ∑ e ∈ range (a + m + 1), mu a p q e * ((t * s) ^ e * s ^ (↑a - 1 - ↑e))
  · simp only [mu, sum_mul]; rw [sum_comm, mul_sum]; refine sum_congr rfl fun l hl => ?_
    --> l : ℕ;  hl : l ∈ range (q + 1)
    --> ⊢ ∫ (x : ℝ) in -1..1, s ^ (↑a - 1) * ↑(q.choose l) * (-1) ^ l * ((t * (1 - x ^ 2) / 2 + -x) ^ (p + 2 * l) * (t * x + 1) ^ a) = 2 * ∑ x ∈ range (a + m + 1), ↑(q.choose l) * (-1) ^ l * nu a (p + 2 * l) x * ((t * s) ^ x * s ^ (↑a - 1 - ↑x))
    rw [intervalIntegral.integral_const_mul, nu_v _ _ (a+m+1) (by grind)]; simp only [mul_sum]; congr 1; ext e
    --> e : ℕ
    --> ⊢ … * (2 * (nu a (p + 2 * l) e * t ^ e)) = 2 * (↑(q.choose l) * (-1) ^ l * nu a (p + 2 * l) e * ((t * s) ^ e * s ^ (↑a - 1 - ↑e)))
    rw [zpow_sub₀ s0.ne' _ e, zpow_natCast, mul_pow]; /-> ⊢ … = 2 * (… * (t ^ e * s ^ e * (s ^ (↑a - 1) / s ^ e))) -/ field_simp
  --> ⊢ Set.EqOn (fun x => -(((fun u => …) ∘ fun y => t * (1 - y ^ 2) / 2 + -y) x * -(t * x + 1))) (fun y => ∑ l ∈ range (q + 1), s ^ (↑a - 1) * ↑(q.choose l) * (-1) ^ l * ((t * (1 - y ^ 2) / 2 + -y) ^ (p + 2 * l) * (t * y + 1) ^ a)) (Set.uIcc (-1) 1)
  · intro y hy; simp at hy
    --> y : ℝ;  hy : -1 ≤ y ∧ y ≤ 1
    --> ⊢ (fun x => -(((fun u => √((t * s) ^ 2 + s ^ 2 - 2 * (t * s) * s * u) ^ (↑a - 1) * (u ^ p * (1 - u ^ 2) ^ q)) ∘ fun y => t * (1 - y ^ 2) / 2 + -y) x * -(t * x + 1))) y = (fun y => ∑ l ∈ range (q + 1), s ^ (↑a - 1) * ↑(q.choose l) * (-1) ^ l * ((t * (1 - y ^ 2) / 2 + -y) ^ (p + 2 * l) * (t * y + 1) ^ a)) y
    have := ps y hy.1
    --> this : 0 < t * y + 1
    simp only [Function.comp, e y hy.1, bin1 _ q, mul_neg, neg_neg, mul_sum, sum_mul, mul_zpow, zpow_sub_one₀ this.ne', zpow_natCast, pow_add]
    --> ⊢ ∑ i ∈ range (q + 1), s ^ (↑a - 1) * ((t * y + 1) ^ a * (t * y + 1)⁻¹) * ((t * (1 - y ^ 2) / 2 + -y) ^ p * (↑(q.choose i) * (-1) ^ i * (t * (1 - y ^ 2) / 2 + -y) ^ (2 * i))) * (t * y + 1) = ∑ x ∈ range (q + 1), s ^ (↑a - 1) * ↑(q.choose x) * (-1) ^ x * ((t * (1 - y ^ 2) / 2 + -y) ^ p * (t * (1 - y ^ 2) / 2 + -y) ^ (2 * x) * (t * y + 1) ^ a)
    congr 1; ext; generalize t*(1-y^2)/2 + -y = U; /-> U : ℝ  ⊢ … * (U ^ p * (↑(q.choose x✝) * (-1) ^ x✝ * U ^ (2 * x✝))) * (t * y + 1) = s ^ (↑a - 1) * ↑(q.choose x✝) * (-1) ^ x✝ * (U ^ p * U ^ (2 * x✝) * (t * y + 1) ^ a) -/ field_simp
def pe (n : ℤ) (a r : ℝ) := r^n * exp (-a*r)
@[fun_prop] lemma pe_m (n a) : Measurable (pe n a) := by unfold pe; /-> ⊢ Measurable fun r => r ^ n * rexp (-a * r) -/ fun_prop
lemma pe0 (n a) {r : ℝ} (h : 0 ≤ r) : 0 ≤ pe n a r := by unfold pe; /-> ⊢ 0 ≤ r ^ n * rexp (-a * r) -/ positivity
def LL (j : ℤ) (b r : ℝ) := ∫ s in 0..r, pe j b s
def UU (j : ℤ) (b r : ℝ) := ∫ s in Set.Ioi r, pe j b s
lemma pe_c {j} (h : 0 ≤ j) (b) : Continuous (pe j b) := by lift j to ℕ using h; unfold pe; simp only [zpow_natCast]; /-> j : ℕ  ⊢ Continuous fun r => r ^ j * rexp (-b * r) -/ fun_prop
lemma pe_I {j} (h : 0 ≤ j) {b} (hb : 0 < b) : IntegrableOn (pe j b) Pos := by lift j to ℕ using h; unfold pe; /-> j : ℕ  ⊢ IntegrableOn (fun r => r ^ ↑j * rexp (-b * r)) Pos volume -/ simpa using gam_i j hb
lemma pe_z (j k b) {r : ℝ} (h : 0 < r) : pe (j+k) b r = pe j b r * r^k := by simp only [pe, zpow_add₀ h.ne']; /-> ⊢ r ^ j * r ^ k * rexp (-b * r) = r ^ j * rexp (-b * r) * r ^ k -/ ring
lemma pe_U (j) {b r} (hb : 0 < b) (h : 0 < r) : IntegrableOn (pe j b) (Set.Ioi r) := by
  refine (((pe_I (j := j+j.natAbs) (by omega) hb).mono_set (Set.Ioi_subset_Ioi h.le)).div_const (r^j.natAbs)).mono' (pe_m ..).aestronglyMeasurable (ae_restrict_of_forall_mem measurableSet_Ioi fun s (l : r < s) => ?_)
  --> s : ℝ;  l : r < s  ⊢ ‖pe j b s‖ ≤ pe (j + ↑j.natAbs) b s / r ^ j.natAbs
  have p := pe0 j b (h.trans l).le
  --> p : 0 ≤ pe j b s
  rw [norm_of_nonneg p, pe_z _ _ _ (h.trans l), le_div_iff₀ (by positivity), zpow_natCast]; /-> ⊢ pe j b s * r ^ j.natAbs ≤ pe j b s * s ^ j.natAbs -/ gcongr
/-- the weight of one leg; `a` is the power of the distance plus one -/
def lg (j : ℤ) (b : ℝ) (a : ℕ) (x y : Space) := pe j b ‖y‖ * ‖x-y‖^((a:ℤ)-1)
lemma lg0 (j b a x y) : 0 ≤ lg j b a x y := by unfold lg pe; /-> ⊢ 0 ≤ ‖y‖ ^ j * rexp (-b * ‖y‖) * ‖x - y‖ ^ (↑a - 1) -/ positivity
lemma ae_ne (x : Space) : ∀ᵐ y : Space, 0 < ‖x-y‖ := (Measure.ae_ne volume x).mono fun y h => norm_pos_iff.2 (sub_ne_zero.2 h.symm)
lemma ae_n0 : ∀ᵐ y : Space, 0 < ‖y‖ := by simpa using ae_ne 0
lemma lg_i {j b} (hj : -2 ≤ j) (hb : 0 < b) (a) {x : Space} (hx : 0 < ‖x‖) : Integrable (lg j b a x) := by
  have M j a : AEStronglyMeasurable (lg j b a x) := Measurable.aestronglyMeasurable (by unfold lg; /-> hj : -2 ≤ j✝  ⊢ Measurable fun y => pe j b ‖y‖ * ‖x - y‖ ^ (↑a - 1) -/ fun_prop)
  induction a generalizing j with
  | succ a ih =>
    --> ih : ∀ {j : ℤ}, -2 ≤ j → Integrable (lg j b a x) volume  ⊢ Integrable (lg j b (a + 1) x) volume
    refine (((ih hj).const_mul ‖x‖).add (ih (j := j+1) (by omega))).mono' (M ..) ?_
    --> ⊢ ∀ᵐ (a_1 : Space), ‖lg j b (a + 1) x a_1‖ ≤ ((fun x_1 => ‖x‖ * lg j b a x x_1) + lg (j + 1) b a x) a_1
    filter_upwards [ae_ne x, ae_n0] with y h g
    --> y : Space;  h : 0 < ‖x - y‖;  g : 0 < ‖y‖
    --> ⊢ ‖lg j b (a + 1) x y‖ ≤ ((fun x_1 => ‖x‖ * lg j b a x x_1) + lg (j + 1) b a x) y
    rw [norm_of_nonneg (lg0 ..)]
    --> ⊢ lg j b (a + 1) x y ≤ ((fun x_1 => ‖x‖ * lg j b a x x_1) + lg (j + 1) b a x) y
    refine le_trans (le_of_eq ?_) ((mul_le_mul_of_nonneg_left (norm_sub_le x y) (lg0 j b a x y)).trans_eq ?_) <;> simp [lg, pe_z _ _ _ g, zpow_sub_one₀ h.ne'] <;> field_simp
  | zero =>
    --> ⊢ Integrable (lg j b 0 x) volume
    have s := ((pe_i (-2) le_rfl hb).comp_sub_left x).const_mul (exp (b*‖x‖))
    --> s : Integrable (fun x_1 => rexp (b * ‖x‖) * (‖x - x_1‖ ^ (-2) * rexp (-b * ‖x - x_1‖))) volume
    refine ((((pe_i j hj hb).add (pe_i (2*(j+1)) (by omega) hb)).add s).div_const ‖x‖).mono' (M ..) ?_
    --> ⊢ ∀ᵐ (a : Space), ‖lg j b 0 x a‖ ≤ (((fun y => ‖y‖ ^ j * rexp (-b * ‖y‖)) + fun y => ‖y‖ ^ (2 * (j + 1)) * rexp (-b * ‖y‖)) + fun x_1 => rexp (b * ‖x‖) * (‖x - x_1‖ ^ (-2) * rexp (-b * ‖x - x_1‖))) a / ‖x‖
    filter_upwards [ae_ne x, ae_n0] with y h g
    --> y : Space;  h : 0 < ‖x - y‖;  g : 0 < ‖y‖  ⊢ ‖lg j b 0 x y‖ ≤ … y / ‖x‖
    have e : exp (-b*‖y‖) ≤ exp (b*‖x‖)*exp (-b*‖x-y‖) := by rw [← exp_add]; gcongr; /-> ⊢ -b * ‖y‖ ≤ b * ‖x‖ + -b * ‖x - y‖ -/ nlinarith [norm_sub_le x y]
    rw [norm_of_nonneg (lg0 ..), le_div_iff₀ hx]; simp only [Pi.add_apply, mul_left_comm (exp (b*‖x‖))]
    --> ⊢ lg j b 0 x y * ‖x‖ ≤ ‖y‖ ^ j * rexp (-b * ‖y‖) + … + ‖x - y‖ ^ (-2) * (rexp (b * ‖x‖) * rexp (-b * ‖x - y‖))
    grw [← e]; refine (mul_le_mul_of_nonneg_left (norm_le_insert' x y) (lg0 ..)).trans ?_
    --> ⊢ lg j b 0 x y * (‖y‖ + ‖x - y‖) ≤ … + ‖x - y‖ ^ (-2) * rexp (-b * ‖y‖)
    simp only [lg, pe, zpow_mul', zpow_add_one₀ g.ne']; generalize ‖y‖^j = p; simp; field_simp
    --> p : ℝ  ⊢ p * ‖x - y‖ * (‖y‖ + ‖x - y‖) ≤ p * ‖x - y‖ ^ 2 * (1 + p * ‖y‖ ^ 2) + 1
    nlinarith [sq_nonneg (p*‖y‖*‖x-y‖-1), sq_nonneg (p*‖y‖*‖x-y‖)]
lemma lg_p {j b} (hj : -2 ≤ j) (hb : 0 < b) (a) {x : Space} (hx : 0 < ‖x‖) {P : Space → ℝ} (c : Continuous P) (m : ℕ) (C : ℝ) (h : ∀ y, |P y| ≤ C*‖y‖^m) :
    Integrable fun y => lg j b a x y * P y := by
  refine ((lg_i (j := j+m) (by omega) hb a hx).const_mul C).mono' ((lg_i hj hb a hx).1.mul c.aestronglyMeasurable) (ae_n0.mono fun y g => ?_)
  --> y : Space;  g : 0 < ‖y‖  ⊢ ‖lg j b a x y * P y‖ ≤ C * lg (j + ↑m) b a x y
  rw [norm_mul, norm_of_nonneg (lg0 ..)]; refine (mul_le_mul_of_nonneg_left (h y) (lg0 ..)).trans_eq ?_
  --> ⊢ lg j b a x y * (C * ‖y‖ ^ m) = C * lg (j + ↑m) b a x y
  simp only [lg, pe_z _ _ _ g, zpow_natCast]; /-> ⊢ pe j b ‖y‖ * ‖x - y‖ ^ (↑a - 1) * (C * ‖y‖ ^ m) = C * (pe j b ‖y‖ * ‖y‖ ^ m * ‖x - y‖ ^ (↑a - 1)) -/ ring
def Leg (j : ℤ) (b : ℝ) (a e : ℕ) (r : ℝ) := r^((a:ℤ)-1-e) * LL (j+2+e) b r + r^(e:ℤ) * UU (j+1+a-e) b r
lemma d_ax (r : ℝ) (y : Space) : ‖r • e3 0 - y‖ = √(‖y‖^2+r^2-2*r*y 0) := by
  rw [← Real.sqrt_sq (norm_nonneg _), nsq, nsq]; simp; congr 1; /-> ⊢ (r - y.ofLp 0) ^ 2 + y.ofLp 1 ^ 2 + y.ofLp 2 ^ 2 = y.ofLp 0 ^ 2 + y.ofLp 1 ^ 2 + y.ofLp 2 ^ 2 + r ^ 2 - 2 * r * y.ofLp 0 -/ ring
lemma n_ax {r : ℝ} (h : 0 < r) : ‖r • e3 0‖ = r := by simp [norm_smul, h.le]
section
variable {j : ℤ} {b r : ℝ} (hj : -2 ≤ j) (hb : 0 < b) (a : ℕ) (hr : 0 < r)
include hj hb hr
lemma mom_i (p q : ℕ) : Integrable fun y => lg j b a (r • e3 0) y * (y 0^p*(y 1^2+y 2^2)^q) :=
  lg_p hj hb a (by rwa [n_ax hr]) (by fun_prop) (p+2*q) 1 fun y => by
    --> ⊢ |y.ofLp 0 ^ p * (y.ofLp 1 ^ 2 + y.ofLp 2 ^ 2) ^ q| ≤ 1 * ‖y‖ ^ (p + 2 * q)
    rw [one_mul, pow_add, pow_mul, abs_mul, abs_pow, abs_pow, abs_of_nonneg (a := _+_) (by positivity)]
    --> ⊢ |y.ofLp 0| ^ p * (y.ofLp 1 ^ 2 + y.ofLp 2 ^ 2) ^ q ≤ ‖y‖ ^ p * (‖y‖ ^ 2) ^ q
    gcongr; exact co_le y 0; /-> ⊢ y.ofLp 1 ^ 2 + y.ofLp 2 ^ 2 ≤ ‖y‖ ^ 2 -/ nlinarith [nsq y]
lemma mom_v (p q m : ℕ) (hm : m = p+2*q) : ∫ y, lg j b a (r • e3 0) y * (y 0^p*(y 1^2+y 2^2)^q) =
    4*π*∑ h ∈ range (a/2+m/2+1), mu a p q (m%2+2*h) * Leg (j+m) b a (m%2+2*h) r := by
  have I := mom_i hj hb a hr p q
  --> I : Integrable (fun y => lg j b a (r • e3 0) y * (y.ofLp 0 ^ p * (y.ofLp 1 ^ 2 + y.ofLp 2 ^ 2) ^ q)) volume
  have e (y : Space) : y 1^2+y 2^2 = ‖y‖^2-y 0^2 := by linarith [nsq y]
  simp only [lg, d_ax, e] at I ⊢
  --> I : Integrable (fun y => pe j b ‖y‖ * √(‖y‖ ^ 2 + r ^ 2 - 2 * r * y.ofLp 0) ^ (↑a - 1) * (y.ofLp 0 ^ p * (‖y‖ ^ 2 - y.ofLp 0 ^ 2) ^ q)) volume
  --> ⊢ ∫ (y : Space), pe j b ‖y‖ * √(‖y‖ ^ 2 + r ^ 2 - 2 * r * y.ofLp 0) ^ (↑a - 1) * (y.ofLp 0 ^ p * (‖y‖ ^ 2 - y.ofLp 0 ^ 2) ^ q) = …
  rw [sph (fun s z => pe j b s * √(s^2+r^2-2*r*z)^((a:ℤ)-1) * (z^p*(s^2-z^2)^q)) (by fun_prop) I]
  --> ⊢ 2 * π * ∫ (r_1 : ℝ) in Pos, r_1 ^ 2 * ∫ (u : ℝ) in -1..1, pe j b r_1 * √(r_1 ^ 2 + r ^ 2 - 2 * r * (r_1 * u)) ^ (↑a - 1) * ((r_1 * u) ^ p * (r_1 ^ 2 - (r_1 * u) ^ 2) ^ q) = …
  let F s := pe (j+m+2) b s * ∫ u in (-1:ℝ)..1, √(s^2+r^2-2*s*r*u)^((a:ℤ)-1) * (u^p*(1-u^2)^q)
  rw [setIntegral_congr_fun (g := F) measurableSet_Ioi fun s (h : 0 < s) => by
    --> s : ℝ;  h : 0 < s
    --> ⊢ s ^ 2 * ∫ (u : ℝ) in -1..1, pe j b s * √(s ^ 2 + r ^ 2 - 2 * r * (s * u)) ^ (↑a - 1) * ((s * u) ^ p * (s ^ 2 - (s * u) ^ 2) ^ q) = F s
    simp only [F, ← intervalIntegral.integral_const_mul, pe_z _ _ _ h, zpow_natCast, zpow_ofNat]; congr 1; ext u
    --> u : ℝ
    --> ⊢ s ^ 2 * (… * …) = pe j b s * s ^ m * s ^ 2 * (√(s ^ 2 + r ^ 2 - 2 * s * r * u) ^ (↑a - 1) * (u ^ p * (1 - u ^ 2) ^ q))
    rw [show s^2-(s*u)^2 = s^2*(1-u^2) by ring, show 2*r*(s*u) = 2*s*r*u by ring, mul_pow _ _ q, hm]; /-> ⊢ s ^ 2 * (pe j b s * … * ((s * u) ^ p * ((s ^ 2) ^ q * (1 - u ^ 2) ^ q))) = pe j b s * s ^ (p + 2 * q) * s ^ 2 * (√(s ^ 2 + r ^ 2 - 2 * s * r * u) ^ (↑a - 1) * (u ^ p * (1 - u ^ 2) ^ q)) -/ ring]
  --> ⊢ 2 * π * ∫ (x : ℝ) in Set.Ioi 0, F x ∂volume = …
  have A : Set.EqOn F (fun s => ∑ h ∈ range (a/2+m/2+1), 2*mu a p q (m%2+2*h) * r^((a:ℤ)-1-(m%2+2*h : ℕ)) * pe (j+m+2+(m%2+2*h : ℕ)) b s) (Set.Ioo 0 r) := fun s h => by
    --> s : ℝ;  h : s ∈ Set.Ioo 0 r
    --> ⊢ F s = (fun s => ∑ h ∈ range (a / 2 + m / 2 + 1), 2 * mu a p q (m % 2 + 2 * h) * r ^ (↑a - 1 - ↑(m % 2 + 2 * h)) * pe (j + ↑m + 2 + ↑(m % 2 + 2 * h)) b s) s
    simp only [F, mu_v a p q m hm h.1 h.2, mul_sum, pe_z (j+m+2) _ _ h.1, zpow_natCast]; congr 1; ext; /-> ⊢ pe (j + ↑m + 2) b s * (2 * (mu a p q (m % 2 + 2 * x✝) * (s ^ (m % 2 + 2 * x✝) * r ^ (↑a - 1 - ↑(m % 2 + 2 * x✝))))) = 2 * mu a p q (m % 2 + 2 * x✝) * r ^ (↑a - 1 - ↑(m % 2 + 2 * x✝)) * (pe (j + ↑m + 2) b s * s ^ (m % 2 + 2 * x✝)) -/ ring
  have B : Set.EqOn F (fun s => ∑ h ∈ range (a/2+m/2+1), 2*mu a p q (m%2+2*h) * r^(m%2+2*h) * pe (j+m+1+a-(m%2+2*h : ℕ)) b s) (Set.Ioi r) := fun s h => by
    --> s : ℝ;  h : s ∈ Set.Ioi r
    --> ⊢ F s = (fun s => ∑ h ∈ range (a / 2 + m / 2 + 1), 2 * mu a p q (m % 2 + 2 * h) * r ^ (m % 2 + 2 * h) * pe (j + ↑m + 1 + ↑a - ↑(m % 2 + 2 * h)) b s) s
    simp only [F, add_comm (s^2), mul_right_comm 2 s r, mu_v a p q m hm hr h, mul_sum]; congr 1; ext e
    --> e : ℕ
    --> ⊢ pe (j + ↑m + 2) b s * (2 * (mu a p q (m % 2 + 2 * e) * (r ^ (m % 2 + 2 * e) * s ^ (↑a - 1 - ↑(m % 2 + 2 * e))))) = 2 * mu a p q (m % 2 + 2 * e) * r ^ (m % 2 + 2 * e) * pe (j + ↑m + 1 + ↑a - ↑(m % 2 + 2 * e)) b s
    rw [show j+m+1+a-(m%2+2*e : ℕ) = j+m+2+((a:ℤ)-1-(m%2+2*e : ℕ)) by ring, pe_z (j+m+2) _ _ (hr.trans h)]; /-> ⊢ … = … * (pe (j + ↑m + 2) b s * s ^ (↑a - 1 - ↑(m % 2 + 2 * e))) -/ ring
  have i1 (e : ℕ) (c : ℝ) := ((pe_I (j := j+m+2+e) (by omega) hb).mono_set (show Set.Ioo 0 r ⊆ Pos from Set.Ioo_subset_Ioi_self)).const_mul c
  --> i1 : ∀ (e : ℕ) (c : ℝ), Integrable (fun x => c * pe (j + ↑m + 2 + ↑e) b x) (volume.restrict (Set.Ioo 0 r))
  have i2 k (c : ℝ) := (pe_U k hb hr).const_mul c
  --> i2 : ∀ (k : ℤ) (c : ℝ), Integrable (fun x => c * pe k b x) (volume.restrict (Set.Ioi r))
  rw [← Set.Ioc_union_Ioi_eq_Ioi hr.le, setIntegral_union Set.Ioc_disjoint_Ioi_same measurableSet_Ioi
    ((integrableOn_Ioc_iff_integrableOn_Ioo).2 (IntegrableOn.congr_fun (integrable_finset_sum _ fun _ _ => i1 _ _) A.symm measurableSet_Ioo))
    (IntegrableOn.congr_fun (integrable_finset_sum _ fun _ _ => i2 _ _) B.symm measurableSet_Ioi), integral_Ioc_eq_integral_Ioo,
    setIntegral_congr_fun measurableSet_Ioo A, setIntegral_congr_fun measurableSet_Ioi B, integral_finset_sum _ fun _ _ => i1 _ _, integral_finset_sum _ fun _ _ => i2 _ _, ← sum_add_distrib, mul_sum, mul_sum]
  --> ⊢ ∑ i ∈ range (a / 2 + m / 2 + 1), 2 * π * ((∫ (a_1 : ℝ) in Set.Ioo 0 r, 2 * mu a p q (m % 2 + 2 * i) * r ^ (↑a - 1 - ↑(m % 2 + 2 * i)) * pe (j + ↑m + 2 + ↑(m % 2 + 2 * i)) b a_1) + ∫ (a_1 : ℝ) in Set.Ioi r, 2 * mu a p q (m % 2 + 2 * i) * r ^ (m % 2 + 2 * i) * pe (j + ↑m + 1 + ↑a - ↑(m % 2 + 2 * i)) b a_1) = ∑ i ∈ range (a / 2 + m / 2 + 1), 4 * π * (mu a p q (m % 2 + 2 * i) * Leg (j + ↑m) b a (m % 2 + 2 * i) r)
  congr 1; ext; simp only [integral_const_mul, Leg, LL, UU, intervalIntegral.integral_of_le hr.le, integral_Ioc_eq_integral_Ioo, zpow_natCast]; ring
lemma mom_z (m : ℕ) (z : Space) : ∫ y, lg j b a (r • e3 0) y * inner ℝ y z ^ m = ∑ q ∈ range (m/2+1),
    (m.choose (2*q) * cc (2*q) * ∫ y, lg j b a (r • e3 0) y * (y 0^(m-2*q)*(y 1^2+y 2^2)^q)) * (z 0^(m-2*q)*(z 1^2+z 2^2)^q) := by
  have I p s : Integrable fun y => lg j b a (r • e3 0) y * (y 0^p*(y 1*z 1+y 2*z 2)^s) :=
    lg_p hj hb a (by rwa [n_ax hr]) (by fun_prop) (p+s) ((2*‖z‖)^s) fun y => by
      --> p s : ℕ;  y : Space
      --> ⊢ |y.ofLp 0 ^ p * (y.ofLp 1 * z.ofLp 1 + y.ofLp 2 * z.ofLp 2) ^ s| ≤ (2 * ‖z‖) ^ s * ‖y‖ ^ (p + s)
      rw [abs_mul, abs_pow, abs_pow]; grw [abs_add_le, abs_mul, abs_mul, co_le y 0, co_le y 1, co_le y 2, co_le z 1, co_le z 2]; apply le_of_eq; /-> ⊢ ‖y‖ ^ p * (‖y‖ * ‖z‖ + ‖y‖ * ‖z‖) ^ s = (2 * ‖z‖) ^ s * ‖y‖ ^ (p + s) -/ ring
  have A p s : ∫ y, lg j b a (r • e3 0) y * (y 0^p*(y 1*z 1+y 2*z 2)^s) = cc s*(z 1^2+z 2^2)^(s/2)*∫ y, lg j b a (r • e3 0) y * (y 0^p*(y 1^2+y 2^2)^(s/2)) := by
    have i := I p s; have i' := mom_i hj hb a hr p (s/2)
    --> i : Integrable (fun y => lg j b a (r • e3 0) y * (y.ofLp 0 ^ p * (y.ofLp 1 * z.ofLp 1 + y.ofLp 2 * z.ofLp 2) ^ s)) volume
    --> i' : Integrable (fun y => lg j b a (r • e3 0) y * (y.ofLp 0 ^ p * (y.ofLp 1 ^ 2 + y.ofLp 2 ^ 2) ^ (s / 2))) volume
    simp only [lg, d_ax, ← mul_assoc] at i i' ⊢
    --> i : Integrable (fun y => pe j b ‖y‖ * √(‖y‖ ^ 2 + r ^ 2 - 2 * r * y.ofLp 0) ^ (↑a - 1) * y.ofLp 0 ^ p * …) volume
    --> i' : Integrable (fun y => pe j b ‖y‖ * √(‖y‖ ^ 2 + r ^ 2 - 2 * r * y.ofLp 0) ^ (↑a - 1) * y.ofLp 0 ^ p * …) volume
    --> ⊢ ∫ (y : Space), pe j b ‖y‖ * √(‖y‖ ^ 2 + r ^ 2 - 2 * r * y.ofLp 0) ^ (↑a - 1) * y.ofLp 0 ^ p * … = … * ∫ (y : Space), pe j b ‖y‖ * √(‖y‖ ^ 2 + r ^ 2 - 2 * r * y.ofLp 0) ^ (↑a - 1) * y.ofLp 0 ^ p * …
    exact azi (fun s z => pe j b s * √(s^2+r^2-2*r*z)^((a:ℤ)-1) * z^p) s _ _ i i'
  trans ∫ y, ∑ s ∈ range (m+0+1), (m.choose s * z 0^(m-s)) * (lg j b a (r • e3 0) y * (y 0^(m-s)*(y 1*z 1+y 2*z 2)^s))
  --> ⊢ … = ∫ (y : Space), ∑ s ∈ range (m + 0 + 1), ↑(m.choose s) * z.ofLp 0 ^ (m - s) * (lg j b a (r • e3 0) y * (y.ofLp 0 ^ (m - s) * (y.ofLp 1 * z.ofLp 1 + y.ofLp 2 * z.ofLp 2) ^ s))
  · congr 1; ext y; rw [in3, add_assoc, add_comm, add_pow, mul_sum]; congr 1; ext; /-> y : Space  ⊢ lg j b a (r • e3 0) y * (… ^ x✝ * (y.ofLp 0 * z.ofLp 0) ^ (m - x✝) * ↑(m.choose x✝)) = ↑(m.choose x✝) * z.ofLp 0 ^ (m - x✝) * (lg j b a (r • e3 0) y * (y.ofLp 0 ^ (m - x✝) * (y.ofLp 1 * z.ofLp 1 + y.ofLp 2 * z.ofLp 2) ^ x✝)) -/ ring
  --> ⊢ ∫ (y : Space), ∑ s ∈ range (m + 0 + 1), ↑(m.choose s) * z.ofLp 0 ^ (m - s) * (lg j b a (r • e3 0) y * (y.ofLp 0 ^ (m - s) * (y.ofLp 1 * z.ofLp 1 + y.ofLp 2 * z.ofLp 2) ^ s)) = …
  rw [integral_finset_sum _ fun _ _ => (I _ _).const_mul _]; simp only [integral_const_mul, A]
  rw [sum_par 0 m _ fun e h => by simp at h; simp [cc, h]]; simp; congr 1; ext; /-> ⊢ ↑(m.choose (2 * x✝)) * z.ofLp 0 ^ (m - 2 * x✝) * (cc (2 * x✝) * (z.ofLp 1 ^ 2 + z.ofLp 2 ^ 2) ^ x✝ * ∫ (y : Space), lg j b a (r • e3 0) y * (y.ofLp 0 ^ (m - 2 * x✝) * (y.ofLp 1 ^ 2 + y.ofLp 2 ^ 2) ^ x✝)) = (↑(m.choose (2 * x✝)) * cc (2 * x✝) * ∫ (y : Space), lg j b a (r • e3 0) y * (y.ofLp 0 ^ (m - 2 * x✝) * (y.ofLp 1 ^ 2 + y.ofLp 2 ^ 2) ^ x✝)) * (z.ofLp 0 ^ (m - 2 * x✝) * (z.ofLp 1 ^ 2 + z.ofLp 2 ^ 2) ^ x✝) -/ ring
end
def Cc (a b m e f : ℕ) : ℝ := ∑ q ∈ range (m/2+1), (m.choose (2*q) : ℝ) * cc (2*q) * mu a (m-2*q) q e * mu b (m-2*q) q f
lemma lg_iso (R : Space ≃ₗᵢ[ℝ] Space) (j b a x y) : lg j b a (R x) (R y) = lg j b a x y := by simp [lg, ← map_sub]
lemma two_leg {j k : ℤ} {β γ : ℝ} (hj : -2 ≤ j) (hk : -2 ≤ k) (hb : 0 < β) (hc : 0 < γ) (a b m : ℕ) {x : Space} (hx : 0 < ‖x‖) :
    ∫ z, lg k γ b x z * ∫ y, lg j β a x y * inner ℝ y z ^ m = (4*π)^2 * ∑ h ∈ range (a/2+m/2+1), ∑ g ∈ range (b/2+m/2+1),
    Cc a b m (m%2+2*h) (m%2+2*g) * (Leg (j+m) β a (m%2+2*h) ‖x‖ * Leg (k+m) γ b (m%2+2*g) ‖x‖) := by
  obtain ⟨R, hR⟩ := ex_refl (n_ax hx)
  --> R : Space ≃ₗᵢ[ℝ] Space;  hR : R (‖x‖ • e3 0) = x
  generalize ‖x‖ = r at *; subst hR
  --> r : ℝ;  hx : 0 < r
  --> ⊢ ∫ (z : Space), lg k γ b (R (r • e3 0)) z * ∫ (y : Space), lg j β a (R (r • e3 0)) y * inner ℝ y z ^ m = (4 * π) ^ 2 * ∑ h ∈ range (a / 2 + m / 2 + 1), ∑ g ∈ range (b / 2 + m / 2 + 1), … * (Leg (j + ↑m) β a (m % 2 + 2 * h) r * Leg (k + ↑m) γ b (m % 2 + 2 * g) r)
  rw [← int_iso R]; conv_lhs => enter [2, z, 2]; rw [← int_iso R]
  --> ⊢ ∫ (z : Space), lg k γ b (R (r • e3 0)) (R z) * ∫ (y : Space), lg j β a (R (r • e3 0)) (R y) * inner ℝ (R y) (R z) ^ m = …
  simp only [lg_iso, R.inner_map_map, mom_z hj hb a hx, mul_sum]
  conv_lhs => enter [2, z, 2, q]; rw [mul_left_comm]
  rw [integral_finset_sum _ fun _ _ => (mom_i hk hc b hx _ _).const_mul _]
  simp only [Cc, sum_mul, mul_sum]; rw [sum_comm_cycle]; refine sum_congr rfl fun q hq => ?_
  --> q : ℕ;  hq : q ∈ range (m / 2 + 1)  ⊢ (long)
  rw [integral_const_mul, mom_v hj hb a hx _ _ m (by grind), mom_v hk hc b hx _ _ m (by grind)]
  simp only [mul_sum, sum_mul]; rw [sum_comm]; congr! 2; ring
lemma newton {x : Space} (hx : 0 < ‖x‖) : ∫ y, exp (-2*‖y‖) * ‖x-y‖⁻¹ ≤ π ∧ ∫ y, exp (-2*‖y‖) * ‖x-y‖⁻¹ ≤ π/‖x‖ := by
  obtain ⟨R, hR⟩ := ex_refl (n_ax hx)
  --> R : Space ≃ₗᵢ[ℝ] Space;  hR : R (‖x‖ • e3 0) = x
  generalize ‖x‖ = r at *; subst hR
  --> r : ℝ;  hx : 0 < r
  --> ⊢ ∫ (y : Space), rexp (-2 * ‖y‖) * ‖R (r • e3 0) - y‖⁻¹ ≤ π ∧ ∫ (y : Space), rexp (-2 * ‖y‖) * ‖R (r • e3 0) - y‖⁻¹ ≤ π / r
  have : ∫ y, exp (-2*‖y‖) * ‖R (r • e3 0)-y‖⁻¹ = 4*π*(r⁻¹*LL 2 2 r+UU 1 2 r) := by
    rw [← int_iso R]; simp only [← map_sub, R.norm_map]
    --> ⊢ ∫ (y : Space), rexp (-2 * ‖y‖) * ‖r • e3 0 - y‖⁻¹ = 4 * π * (r⁻¹ * LL 2 2 r + UU 1 2 r)
    simpa [lg, pe, Leg, mu, nu, Bm] using mom_v (j := 0) (by simp) two_pos 0 hx 0 0 0 rfl
  have s j (h : 0 ≤ j) : LL j 2 r + UU j 2 r = ∫ s in Pos, pe j 2 s := intervalIntegral.integral_interval_add_Ioi (pe_I h two_pos) (pe_U _ two_pos hx)
  have s1 := s 1 (by simp); have s2 := s 2 (by simp)
  --> s1 : LL 1 2 r + UU 1 2 r = ∫ (s : ℝ) in Pos, pe 1 2 s
  --> s2 : LL 2 2 r + UU 2 2 r = ∫ (s : ℝ) in Pos, pe 2 2 s
  simp only [pe, zpow_ofNat, gam_v _ two_pos] at s1 s2; norm_num at s1 s2
  --> s1 : LL 1 2 r + UU 1 2 r = 1 / 4;  s2 : LL 2 2 r + UU 2 2 r = 1 / 4
  have a : LL 2 2 r ≤ r*LL 1 2 r := by
    rw [LL, LL, ← intervalIntegral.integral_const_mul]
    --> ⊢ ∫ (s : ℝ) in 0..r, pe 2 2 s ≤ ∫ (x : ℝ) in 0..r, r * pe 1 2 x
    refine intervalIntegral.integral_mono_on hx.le ((pe_c (by simp) _).intervalIntegrable _ _) (((pe_c (by simp) _).intervalIntegrable _ _).const_mul _) fun s ⟨h, g⟩ => ?_
    --> s : ℝ;  x✝ : s ∈ Set.Icc 0 r;  h : 0 ≤ s;  g : s ≤ r  ⊢ pe 2 2 s ≤ r * pe 1 2 s
    simp only [pe, zpow_ofNat, ← mul_assoc]; gcongr; /-> ⊢ s ^ 2 ≤ r * s ^ 1 -/ nlinarith
  have b : r*UU 1 2 r ≤ UU 2 2 r := by
    rw [UU, UU, ← integral_const_mul]
    --> ⊢ ∫ (a : ℝ) in Set.Ioi r, r * pe 1 2 a ≤ ∫ (s : ℝ) in Set.Ioi r, pe 2 2 s
    refine setIntegral_mono_on ((pe_U _ two_pos hx).const_mul _) (pe_U _ two_pos hx) measurableSet_Ioi fun s (h : r < s) => ?_
    --> s : ℝ;  h : r < s  ⊢ r * pe 1 2 s ≤ pe 2 2 s
    simp only [pe, zpow_ofNat, ← mul_assoc]; gcongr; /-> ⊢ r * s ^ 1 ≤ s ^ 2 -/ nlinarith
  rw [this]; /-> ⊢ 4 * π * (r⁻¹ * LL 2 2 r + UU 1 2 r) ≤ π ∧ 4 * π * (r⁻¹ * LL 2 2 r + UU 1 2 r) ≤ π / r -/ constructor <;> field_simp <;> nlinarith
end PartI
section PartC
open Function
variable {N : ℕ} {u v w : Fn N}
def es (y : Space) := exp (-1*‖y‖)
@[fun_prop] lemma es_c : Continuous es := by unfold es; /-> ⊢ Continuous fun y => rexp (-1 * ‖y‖) -/ fun_prop
lemma es0 (y) : 0 < es y := exp_pos _
lemma es_i : Integrable es := ex_i one_pos
lemma es2 (y) : es y * es y = exp (-2*‖y‖) := by rw [es, ← exp_add]; congr 1; /-> ⊢ -1 * ‖y‖ + -1 * ‖y‖ = -2 * ‖y‖ -/ ring
lemma es_v : ∫ y, es y * es y = π := by simp only [es2]; rw [ex_v two_pos]; /-> ⊢ 8 * π / 2 ^ 3 = π -/ ring
lemma hyd2 {f} (a : T1 f) : 2.16 * ∫ y, ‖y‖⁻¹ * (f y * f y) ≤ k1 f + 0.3266 * n1 f + 0.98 * ((∫ y, es y * f y)^2/π) := by
  have h := hyd (z := 1.08) (by norm_num) a
  --> h : 0 ≤ Q1 1.08 f
  have e (y : Space) : (exp (-1.08*‖y‖) - 0.889*es y)^2 = exp (-2.16*‖y‖) - 1.778*exp (-2.08*‖y‖) + 0.889^2*exp (-2*‖y‖) := by
    rw [← es2, show -2.16*‖y‖ = -1.08*‖y‖ + -1.08*‖y‖ by ring, show -2.08*‖y‖ = -1.08*‖y‖ + -1*‖y‖ by ring, exp_add, exp_add, es]; /-> ⊢ (rexp (-1.08 * ‖y‖) - 0.889 * rexp (-1 * ‖y‖)) ^ 2 = rexp (-1.08 * ‖y‖) * rexp (-1.08 * ‖y‖) - 1.778 * (rexp (-1.08 * ‖y‖) * rexp (-1 * ‖y‖)) + 0.889 ^ 2 * (rexp (-1 * ‖y‖) * rexp (-1 * ‖y‖)) -/ ring
  have i1 := ex_i (a := 2.16) (by norm_num); have i2 := (ex_i (a := 2.08) (by norm_num)).const_mul 1.778; have i3 := (ex_i two_pos).const_mul (0.889^2)
  --> i1 : Integrable (fun y => rexp (-2.16 * ‖y‖)) volume
  --> i2 : Integrable (fun x => 1.778 * rexp (-2.08 * ‖x‖)) volume
  --> i3 : Integrable (fun x => 0.889 ^ 2 * rexp (-2 * ‖x‖)) volume
  have c := cs_sq (F := fun y => exp (-1.08*‖y‖)*f y - 0.889*(es y*f y)) ((i1.sub i2).add i3) a.sq.int (.of_forall fun y => by
    --> y : Space
    --> ⊢ 0 ≤ (((fun y => rexp (-2.16 * ‖y‖)) - fun x => 1.778 * rexp (-2.08 * ‖x‖)) + fun x => 0.889 ^ 2 * rexp (-2 * ‖x‖)) y ∧ 0 ≤ f y ^ 2 ∧ (rexp (-1.08 * ‖y‖) * f y - 0.889 * (es y * f y)) ^ 2 ≤ (((fun y => rexp (-2.16 * ‖y‖)) - fun x => 1.778 * rexp (-2.08 * ‖x‖)) + fun x => 0.889 ^ 2 * rexp (-2 * ‖x‖)) y * f y ^ 2
    simp only [Pi.add_apply, Pi.sub_apply, ← e]; /-> ⊢ 0 ≤ (rexp (-1.08 * ‖y‖) - 0.889 * es y) ^ 2 ∧ 0 ≤ f y ^ 2 ∧ … ≤ (rexp (-1.08 * ‖y‖) - 0.889 * es y) ^ 2 * f y ^ 2 -/ exact ⟨sq_nonneg _, sq_nonneg _, le_of_eq (by ring)⟩)
  --> c : (∫ (x : Space), rexp (-1.08 * ‖x‖) * f x - 0.889 * (es x * f x) ∂volume) ^ 2 ≤ (∫ (x : Space), (((fun y => rexp (-2.16 * ‖y‖)) - fun x => 1.778 * rexp (-2.08 * ‖x‖)) + fun x => 0.889 ^ 2 * rexp (-2 * ‖x‖)) x ∂volume) * ∫ (x : Space), f x ^ 2 ∂volume
  rw [integral_add' (i1.sub i2) i3, integral_sub' i1 i2, integral_sub (a.mul' (ex_sm _)).int (by exact (a.mul' (ex_sm _)).int.const_mul _)] at c
  --> c : ((∫ (a : Space), rexp (-1.08 * ‖a‖) * f a) - ∫ (a : Space), 0.889 * (es a * f a)) ^ 2 ≤ (((∫ (a : Space), rexp (-2.16 * ‖a‖)) - ∫ (a : Space), 1.778 * rexp (-2.08 * ‖a‖)) + ∫ (a : Space), 0.889 ^ 2 * rexp (-2 * ‖a‖)) * ∫ (x : Space), f x ^ 2 ∂volume
  simp (disch := norm_num) only [integral_const_mul, ex_v] at c
  --> c : (… - 0.889 * ∫ (a : Space), es a * f a) ^ 2 ≤ (8 * π / 2.16 ^ 3 - 1.778 * (8 * π / 2.08 ^ 3) + 0.889 ^ 2 * (8 * π / 2 ^ 3)) * ∫ (x : Space), f x ^ 2 ∂volume
  have q : ∫ y, (1.08^2/4 - 2*1.08/‖y‖) * f y ^ 2 = 0.2916 * n1 f - 2.16 * ∫ y, ‖y‖⁻¹ * (f y * f y) := by
    rw [n1, ← integral_const_mul, ← integral_const_mul, ← integral_sub (a.sq.cm _).int (((a.mul a.sm).mul' (by simpa [neg_div] using ni_sm 0 (-1))).cm _).int]
    --> ⊢ … = ∫ (a : Space), 0.2916 * f a ^ 2 - 2.16 * (‖a‖⁻¹ * (f a * f a))
    congr 1; ext; /-> x✝ : Space  ⊢ (1.08 ^ 2 / 4 - 2 * 1.08 / ‖x✝‖) * f x✝ ^ 2 = 0.2916 * f x✝ ^ 2 - 2.16 * (‖x✝‖⁻¹ * (f x✝ * f x✝)) -/ ring
  rw [Q1, q1, q] at h
  --> h : 0 ≤ k1 f + (0.2916 * n1 f - 2.16 * ∫ (y : Space), ‖y‖⁻¹ * (f y * f y)) + 3 * 1.08 ^ 5 / (4 * π) * l1 1.08 f ^ 2
  change (l1 1.08 f - _)^2 ≤ _ * n1 f at c
  --> c : (l1 1.08 f - 0.889 * ∫ (a : Space), es a * f a) ^ 2 ≤ … * n1 f
  generalize (∫ y, es y * f y) = b at *
  --> b : ℝ;  c : (l1 1.08 f - 0.889 * b) ^ 2 ≤ …
  --> ⊢ 2.16 * ∫ (y : Space), ‖y‖⁻¹ * (f y * f y) ≤ k1 f + 0.3266 * n1 f + 0.98 * (b ^ 2 / π)
  have : l1 1.08 f^2/π ≤ 0.8892*(b^2/π) + 0.0317*n1 f := by
    rw [div_le_iff₀ pi_pos, add_mul, mul_assoc, div_mul_cancel₀ _ pi_ne_zero]
    --> ⊢ l1 1.08 f ^ 2 ≤ 0.8892 * b ^ 2 + 317e-4 * n1 f * π
    generalize l1 1.08 f = l at c ⊢
    --> l : ℝ
    --> c : (l - 0.889 * b) ^ 2 ≤ (8 * π / 2.16 ^ 3 - 1.778 * (8 * π / 2.08 ^ 3) + 0.889 ^ 2 * (8 * π / 2 ^ 3)) * n1 f
    --> ⊢ l ^ 2 ≤ 0.8892 * b ^ 2 + 317e-4 * n1 f * π
    norm_num at c
    --> c : (l - 889 / 1000 * b) ^ 2 ≤ (8 * π / (157464 / 15625) - 889 / 500 * (8 * π / (140608 / 15625)) + 790321 / 1000000 * π) * n1 f
    nlinarith [sq_nonneg (l - 0.889*1.125*b), mul_nonneg pi_pos.le (n10 f), sq_nonneg b]
  have p : 0 ≤ b^2/π := by positivity
  linear_combination h + 3*1.08^5/4*this + (0.98-3*1.08^5/4*0.8892)*p + (0.035-3*1.08^5/4*0.0317)*n10 f
def Db (u : Fn N) := Measurable u ∧ ∃ C, ∀ x, |u x| ≤ C * wt x
lemma Nice.db (h : Nice u) : Db u := ⟨h.c.measurable, h.b⟩
lemma Db.dec (h : Db u) : Dec u := ⟨h.1.aestronglyMeasurable, h.2.imp fun _ a x _ => a x⟩
lemma Db.int (h : Db u) (g : Db v) : Integrable fun x => u x * v x := h.dec.int g.dec
def Av (i : Fin N) (u : Fn N) : Fn N := fun x => ∫ y, es y * u (update x i y)
def PP (i : Fin N) (u : Fn N) : Fn N := fun x => es (x i) * Av i u x / π
@[simp] lemma Av_u (i) (u : Fn N) (x y) : Av i u (update x i y) = Av i u x := by simp [Av]
lemma wt1 (x : Cf N) : wt x ≤ 1 := exp_le_one_iff.2 (by linarith [RR0 x])
lemma RR_u (x : Cf N) (i y) : RR (update x i y) = RR x - ‖x i‖ + ‖y‖ := by
  simp only [RR, ← sum_erase_add _ _ (mem_univ i), update_self, add_sub_cancel_right]; congr 1
  --> ⊢ ∑ i_1 ∈ univ.erase i, ‖update x i y i_1‖ = ∑ i ∈ univ.erase i, ‖x i‖
  exact sum_congr rfl fun j h => by rw [update_of_ne (ne_of_mem_erase h)]
lemma Db.pp (h : Db u) (i) : Db (PP i u) := by
  obtain ⟨m, C, h⟩ := h
  --> m : Measurable u;  C : ℝ;  h : ∀ (x : Cf N), |u x| ≤ C * wt x
  have : Measurable (Av i u) := (StronglyMeasurable.integral_prod_right (f := fun x y => es y * u (update x i y)) ((es_c.measurable.comp measurable_snd).mul (m.comp measurable_update')).stronglyMeasurable).measurable
  refine ⟨((es_c.measurable.comp (measurable_pi_apply i)).mul this).div_const _, (∫ y, es y)*|C|/π, fun x => ?_⟩
  --> x : Cf N  ⊢ |PP i u x| ≤ (∫ (y : Space), es y) * |C| / π * wt x
  rw [PP, abs_div, abs_of_pos pi_pos, div_mul_eq_mul_div, Av, ← integral_const_mul, mul_assoc, ← integral_mul_const]
  --> ⊢ |∫ (a : Space), es (x i) * (es a * u (update x i a))| / π ≤ (∫ (a : Space), es a * (|C| * wt x)) / π
  gcongr; refine norm_integral_le_of_norm_le (G := ℝ) (es_i.mul_const _) (.of_forall fun y => ?_)
  --> y : Space  ⊢ ‖es (x i) * (es y * u (update x i y))‖ ≤ es y * (|C| * wt x)
  rw [mul_left_comm]; refine mle (abs_of_pos (es0 _)).le ((mle (abs_of_pos (es0 _)).le ((h _).trans (mul_le_mul_of_nonneg_right (le_abs_self C) (wt0 _).le))).trans ?_)
  --> ⊢ es (x i) * (|C| * wt (update x i y)) ≤ |C| * wt x
  rw [mul_left_comm, es, wt, wt, ← exp_add, RR_u]; gcongr; /-> ⊢ -1 * ‖x i‖ + -(RR x - ‖x i‖ + ‖y‖) / 100 ≤ -RR x / 100 -/ linarith [norm_nonneg y, norm_nonneg (x i)]
lemma pp_s (i) (u v : Fn N) (x) : ∫ y, PP i u (update x i y) * v (update x i y) = Av i u x * Av i v x / π := by
  simp only [PP, Av_u, update_self]; rw [show Av i v x = ∫ y, _ from rfl, ← integral_const_mul, ← integral_div]; congr 1; ext; /-> x✝ : Space  ⊢ es x✝ * Av i u x / π * v (update x i x✝) = Av i u x * (es x✝ * v (update x i x✝)) / π -/ ring
lemma Av_pp (i) (u : Fn N) (x) : Av i (PP i u) x = Av i u x := by
  rw [Av]; simp only [PP, Av_u, update_self, ← mul_div_assoc, ← mul_assoc, integral_div, integral_mul_const, es_v]; /-> ⊢ π * Av i u x / π = Av i u x -/ field_simp
lemma pp_sa (a : Db u) (b : Db v) (i) : ip (PP i u) v = ip (PP i u) (PP i v) :=
  slice_eq i ((a.pp i).int b) ((a.pp i).int (b.pp i)) fun x => by simp only [pp_s, Av_pp]
lemma ip_cs (a : Dec u) (b : Dec v) : |ip u v| ≤ sn ip u * sn ip v :=
  cs_int (a.int a) (b.int b) (.of_forall fun _ => ⟨mul_self_nonneg _, mul_self_nonneg _, le_of_eq (by ring)⟩)
lemma pp_sym (a : Db u) (b : Db v) (i) : ip (PP i u) v = ip (PP i v) u := by rw [pp_sa a b, pp_sa b a, ip_c]
lemma pp_le (a : Db u) (i) : sn ip (PP i u) ≤ sn ip u := by
  have := (abs_le.1 (ip_cs (a.pp i).dec a.dec)).2
  --> this : ip (PP i u) u ≤ sn ip (PP i u) * sn ip u
  rw [pp_sa a a, pip.sq] at this; by_contra! h; /-> this : sn ip (PP i u) ^ 2 ≤ sn ip (PP i u) * sn ip u;  h : sn ip u < sn ip (PP i u)  ⊢ False -/ nlinarith [sn0 ip u]
lemma ip_sub (a : Dec u) (b : Dec v) (c : Dec w) : ip u (v-w) = ip u v - ip u w := by
  simp only [ip, Pi.sub_apply, mul_sub]; /-> ⊢ ∫ (x : Cf N), u x * v x - u x * w x = (∫ (x : Cf N), u x * v x) - ∫ (x : Cf N), u x * w x -/ exact integral_sub (a.int b) (a.int c)
lemma hydN (a : Nice u) (i) : 2.16 * PF (iv i i) u u ≤ KK i u u + 0.3266 * ip u u + 0.98 * ip (PP i u) u := by
  have T {u : Fn N} (t : Tst (Om N) u) : 2.16 * PF (iv i i) u u ≤ KK i u u + 0.3266 * ip u u + 0.98 * ip (PP i u) u := by
    have a := t.nice
    --> a : Nice u
    have i0 k := (t.dd (dir i k)).sq.int
    --> i0 : ∀ (k : Fin 3), Integrable (fun x => dd (dir i k) u x ^ 2) volume
    have i1 := integrable_finset_sum univ fun k _ => i0 k
    --> i1 : Integrable (fun a => ∑ i_1, dd (dir i i_1) u a ^ 2) volume
    have i2 := t.sq.int.const_mul 0.3266; have i3 := ((a.db.pp i).int a.db).const_mul 0.98
    --> i2 : Integrable (fun x => 0.3266 * u x ^ 2) volume
    --> i3 : Integrable (fun x => 0.98 * (PP i u x * u x)) volume
    have := slice_le i ((Pot.iv i i).ni a a |>.const_mul 2.16) ((i1.add i2).add i3) fun x _ => by
      --> x : Cf N;  x✝ : ∀ (j : Fin N), j ≠ i → x j ≠ 0
      --> ⊢ ∫ (y : Space), 2.16 * (iv i i (update x i y) * (u (update x i y) * u (update x i y))) ≤ ∫ (y : Space), (((fun a => ∑ i_1, dd (dir i i_1) u a ^ 2) + fun x => 0.3266 * u x ^ 2) + fun x => 0.98 * (PP i u x * u x)) (update x i y)
      have s : T1 fun y => u (update x i y) := t.comp (contDiff_update _ x i) (· i) (by fun_prop) (by simp) fun y h => by simpa using om_n h i
      have d k y : dd (dir i k) u (update x i y) = dd (e3 k) (fun y => u (update x i y)) y := by
        simp only [dd]; congr! 3; funext j; /-> x✝ : ℝ;  j : Fin N  ⊢ (update x i y + x✝ • dir i k) j = update x i (y + x✝ • e3 k) j -/ by_cases h : j = i <;> simp [dir_ap, h]
      have j1 := Tst.sum univ fun k => (s.dd (e3 k)).sq
      --> j1 : Tst O3 fun x_1 => ∑ i_1, dd (e3 i_1) (fun y => u (update x i y)) x_1 ^ 2
      simp only [Pi.add_apply, d]
      --> ⊢ … ≤ ∫ (y : Space), ∑ x_1, dd (e3 x_1) (fun y => u (update x i y)) y ^ 2 + 0.3266 * u (update x i y) ^ 2 + 0.98 * (PP i u (update x i y) * u (update x i y))
      rw [integral_add (j1.add (s.sq.cm _)).int ((s.mul' (by simp only [PP, Av_u, update_self]; exact fun y h => ((ex_sm _ y h).mul contDiffAt_const).div_const _)).cm _).int,
        integral_add j1.int (s.sq.cm _).int, integral_finset_sum _ fun k _ => (s.dd _).sq.int]
      --> ⊢ … ≤ ((∑ i_1, ∫ (a : Space), dd (e3 i_1) (fun y => u (update x i y)) a ^ 2) + ∫ (a : Space), 0.3266 * u (update x i a) ^ 2) + ∫ (a : Space), 0.98 * (PP i u (update x i a) * u (update x i a))
      simp only [integral_const_mul, pp_s, iv, ed_ii, update_self, ← pow_two (Av _ _ _)]; /-> ⊢ 2.16 * ∫ (a : Space), ‖a‖⁻¹ * (u (update x i a) * u (update x i a)) ≤ (… + 0.3266 * ∫ (a : Space), u (update x i a) ^ 2) + 0.98 * (Av i u x ^ 2 / π) -/ exact hyd2 s
    --> this : ∫ (x : Cf N), 2.16 * (iv i i x * (u x * u x)) ≤ ∫ (x : Cf N), (((fun a => ∑ i_1, dd (dir i i_1) u a ^ 2) + fun x => 0.3266 * u x ^ 2) + fun x => 0.98 * (PP i u x * u x)) x
    rw [integral_add' (i1.add i2) i3, integral_add' i1 i2, integral_finset_sum _ fun k _ => i0 k] at this
    --> this : … ≤ ((∑ i_1, ∫ (a : Cf N), dd (dir i i_1) u a ^ 2) + ∫ (a : Cf N), 0.3266 * u a ^ 2) + ∫ (a : Cf N), 0.98 * (PP i u a * u a)
    simpa only [integral_const_mul, pow_two, PF, KK, ip] using this
  have r : Res (PP i u) := fun _ b => (a.db.pp i).int b.db
  have r' : Res u := fun _ b => a.db.int b.db
  have l := gip.z a a
  --> l : Tendsto (fun n => ip (ct n * u) (ct n * u)) atTop (𝓝 (ip u u))
  have := le_of_tendsto_of_tendsto' (((Pot.iv i i).good.z a a).const_mul 2.16) ((((gK i).z a a).add (l.const_mul 0.3266)).add
    (((((r.lim a).const_mul 2).sub_const (ip (PP i u) u)).add ((l.sub ((r'.lim a).const_mul 2)).add_const (ip u u))).const_mul 0.98)) fun n => by
    --> n : ℕ
    --> ⊢ 2.16 * PF (iv i i) (ct n * u) (ct n * u) ≤ KK i (ct n * u) (ct n * u) + 0.3266 * ip (ct n * u) (ct n * u) + 0.98 * (2 * ip (PP i u) (ct n * u) - ip (PP i u) u + (ip (ct n * u) (ct n * u) - 2 * ip u (ct n * u) + ip u u))
    have b := (a.ct n).nice; have t := T (a.ct n)
    --> b : Nice (ct n * u)
    --> t : 2.16 * PF (iv i i) (ct n * u) (ct n * u) ≤ KK i (ct n * u) (ct n * u) + 0.3266 * ip (ct n * u) (ct n * u) + 0.98 * ip (PP i (ct n * u)) (ct n * u)
    generalize ct n * u = v at *
    --> v : Fn N;  b : Nice v;  t : 2.16 * PF (iv i i) v v ≤ KK i v v + 0.3266 * ip v v + 0.98 * ip (PP i v) v
    --> ⊢ 2.16 * PF (iv i i) v v ≤ KK i v v + 0.3266 * ip v v + 0.98 * (2 * ip (PP i u) v - ip (PP i u) u + (ip v v - 2 * ip u v + ip u u))
    have d := b.sub a
    --> d : Nice (v - u)
    have := pow_le_pow_left₀ (sn0 ..) (pp_le d.db i) 2
    --> this : sn ip (PP i (v - u)) ^ 2 ≤ sn ip (v - u) ^ 2
    rw [← pip.sq, ← pip.sq, ← pp_sa d.db d.db, ip_sub (d.db.pp i).dec b.dec a.dec, pp_sym d.db b.db, pp_sym d.db a.db,
      ip_sub (b.db.pp i).dec b.dec a.dec, ip_sub (a.db.pp i).dec b.dec a.dec, pp_sym b.db a.db] at this
    --> this : ip (PP i v) v - ip (PP i u) v - (ip (PP i u) v - ip (PP i u) u) ≤ ip (v - u) (v - u)
    bil bip at this; /-> this : ip (PP i v) v - ip (PP i u) v - (ip (PP i u) v - ip (PP i u) u) ≤ ip v v - ip v u - (ip u v - ip u u) -/ linarith [ip_c u v]
  --> this : 2.16 * PF (iv i i) u u ≤ KK i u u + 0.3266 * ip u u + 0.98 * (2 * ip (PP i u) u - ip (PP i u) u + (ip u u - 2 * ip u u + ip u u))
  linarith
lemma bessel (a : Nice w) (o : ∀ i j, i ≠ j → ∀ x, Av i (Av j w) x = 0) : ∑ i, ip (PP i w) w ≤ ip w w := by
  have d := a.db.pp
  --> d : ∀ (i : Fin N), Db (PP i w)
  have z i j (h : j ≠ i) : ip (PP i w) (PP j w) = 0 := by
    refine (slice_eq i ((d i).int (d j)) (integrable_zero _ _ _) fun x => ?_).trans (by simp)
    --> x : Cf N
    --> ⊢ ∫ (y : Space), PP i w (update x i y) * PP j w (update x i y) = ∫ (y : Space), 0 (update x i y)
    have := o i j h.symm x
    --> this : Av i (Av j w) x = 0
    have : Av i (PP j w) x = 0 := by
      rw [Av] at this ⊢; simp only [PP, update_of_ne h, ← mul_div_assoc, integral_div, mul_left_comm _ (es (x j)), integral_const_mul, this]; /-> this : ∫ (y : Space), es y * Av j w (update x i y) = 0  ⊢ es (x j) * 0 / π = 0 -/ simp
    simp [pp_s, this]
  have i1 := integrable_finset_sum univ fun i _ => (d i).int a.db
  --> i1 : Integrable (fun a => ∑ i, PP i w a * w a) volume
  have i2 i := integrable_finset_sum univ fun j _ => (d i).int (d j)
  --> i2 : ∀ (i : Fin N), Integrable (fun a => ∑ i_1, PP i w a * PP i_1 w a) volume
  have i3 := integrable_finset_sum univ fun i _ => i2 i
  --> i3 : Integrable (fun a => ∑ i, ∑ i_1, PP i w a * PP i_1 w a) volume
  have := integral_mono (i1.const_mul 2) (i3.add (a.db.int a.db)) fun x => by
    --> x : Cf N
    --> ⊢ 2 * ∑ i, PP i w x * w x ≤ ((fun a => ∑ i, ∑ i_1, PP i w a * PP i_1 w a) + fun x => w x * w x) x
    simp only [Pi.add_apply, ← mul_sum, ← sum_mul]; /-> ⊢ 2 * ((∑ i, PP i w x) * w x) ≤ (∑ i, PP i w x) * ∑ i, PP i w x + w x * w x -/ linarith [sq_nonneg (∑ i, PP i w x - w x)]
  --> this : ∫ (x : Cf N), 2 * ∑ i, PP i w x * w x ≤ ∫ (x : Cf N), ((fun a => ∑ i, ∑ i_1, PP i w a * PP i_1 w a) + fun x => w x * w x) x
  rw [integral_const_mul, integral_add' i3 (a.db.int a.db), integral_finset_sum _ fun i _ => i2 i, integral_finset_sum _ fun i _ => (d i).int a.db] at this
  --> this : 2 * ∑ i, ∫ (a : Cf N), PP i w a * w a ≤ (∑ i, ∫ (a : Cf N), ∑ i_1, PP i w a * PP i_1 w a) + ∫ (a : Cf N), w a * w a
  have e i : ∫ x, ∑ j, PP i w x * PP j w x = ip (PP i w) w := by
    rw [integral_finset_sum _ fun j _ => (d i).int (d j), pp_sa a.db a.db]; /-> ⊢ ∑ i_1, ∫ (a : Cf N), PP i w a * PP i_1 w a = ip (PP i w) (PP i w) -/ exact Fintype.sum_eq_single i (z i)
  simp only [e, ip] at this ⊢; /-> this : 2 * ∑ i, ∫ (a : Cf N), PP i w a * w a ≤ (∑ i, ∫ (x : Cf N), PP i w x * w x) + ∫ (a : Cf N), w a * w a  ⊢ ∑ i, ∫ (x : Cf N), PP i w x * w x ≤ ∫ (x : Cf N), w x * w x -/ linarith
def HH (E : ℝ) (u v : Fn N) := ∑ i, (2⁻¹ * KK i u v - PF (iv i i) u v + 49⁻¹ * ∑ j ∈ Iio i, PF (iv j i) u v) - E * ip u v
lemma gH (E) : Good (HH (N := N) E) := (Good.sum _ fun i => (((gK i).cm _).sub (Pot.iv i i).good).add ((Good.sum _ fun j => (Pot.iv j i).good).cm _)).sub (gip.cm E)
lemma gap (a : Nice w) (o : ∀ i j, i ≠ j → ∀ x, Av i (Av j w) x = 0) (E) : (∑ i, KK i w w)/27 - (E+(0.3266*N+0.98)/2.16) * ip w w ≤ HH E w w := by
  have := sum_le_sum (s := univ) fun i _ => hydN a i
  --> this : ∑ i, 2.16 * PF (iv i i) w w ≤ ∑ i, (KK i w w + 0.3266 * ip w w + 0.98 * ip (PP i w) w)
  have p : 0 ≤ ∑ i, ∑ j ∈ Iio i, PF (iv j i) w w := sum_nonneg fun _ _ => sum_nonneg fun _ _ => PF0 (iv0 _ _) _
  simp only [HH, sum_add_distrib, sum_sub_distrib, ← mul_sum, sum_const, card_univ, Fintype.card_fin, nsmul_eq_mul] at this ⊢
  --> this : 2.16 * ∑ i, PF (iv i i) w w ≤ ∑ x, KK x w w + 0.3266 * (↑N * ip w w) + 0.98 * ∑ i, ip (PP i w) w
  --> ⊢ … ≤ 2⁻¹ * ∑ i, KK i w w - ∑ x, PF (iv x x) w w + 49⁻¹ * ∑ i, ∑ j < i, PF (iv j i) w w - E * ip w w
  linear_combination (1/2.16)*this + (0.98/2.16)*bessel a o + (1/49)*p
def ss : Fn 2 := fun x => es (x 0) * es (x 1) / π
lemma int1 (f : Space → ℝ) : ∫ x : Cf 1, f (x 0) = ∫ y, f y := (volume_preserving_funUnique (Fin 1) Space).integral_comp' f
lemma v1 (x : Cf 1) : ![x 0] = x := by funext i; fin_cases i; /-> ⊢ ![x 0] ((fun i => i) ⟨0, ⋯⟩) = x ((fun i => i) ⟨0, ⋯⟩) -/ rfl
lemma v2 (x : Cf 2) : ![x 0, x 1] = x := by funext i; fin_cases i <;> rfl
lemma v3 (x : Cf 3) : ![x 0, x 1, x 2] = x := by funext i; fin_cases i <;> rfl
lemma int2 (f : Space × Space → ℝ) : ∫ x : Cf 2, f (x 0, x 1) = ∫ y, f y ∂volume.prod volume := (volume_preserving_finTwoArrow Space).integral_comp' f
lemma Nice.bdd (a : Nice u) : ∃ C, ∀ x, |u x| ≤ C := by
  obtain ⟨C, h⟩ := a.b
  --> C : ℝ;  h : ∀ (x : Cf N), |u x| ≤ C * wt x
  exact ⟨|C|, fun x => (h x).trans (by nlinarith [wt0 x, wt1 x, le_abs_self C, abs_nonneg C])⟩
lemma AvAv (a : Nice w) (i j x) : Av i (Av j w) x = π * ∫ z, ss z * w (update (update x i (z 0)) j (z 1)) := by
  obtain ⟨C, h⟩ := a.bdd
  --> C : ℝ;  h : ∀ (x : Cf N), |w x| ≤ C
  have c := a.c
  --> c : Continuous w
  have := int2 fun p => es p.1 * es p.2 * w (update (update x i p.1) j p.2)
  --> this : ∫ (x_1 : Cf 2), es (x_1 0, x_1 1).1 * es (x_1 0, x_1 1).2 * w (update (update x i (x_1 0, x_1 1).1) j (x_1 0, x_1 1).2) = ∫ (y : Space × Space), es y.1 * es y.2 * w (update (update x i y.1) j y.2) ∂volume.prod volume
  rw [integral_prod _ ((es_i.mul_prod es_i).mul_bdd (c := C) (Continuous.aestronglyMeasurable (c.comp' (by fun_prop))) (.of_forall fun _ => h _))] at this
  --> this : … = ∫ (x_1 : Space) (y : Space), es (x_1, y).1 * es (x_1, y).2 * w (update (update x i (x_1, y).1) j (x_1, y).2)
  simp only [ss, div_mul_eq_mul_div, integral_div, this, Av]; simp only [mul_assoc, integral_const_mul]; /-> ⊢ ∫ (y : Space), es y * ∫ (y_1 : Space), es y_1 * w (update (update x i y) j y_1) = π * ((∫ (x_1 : Space), es x_1 * ∫ (a : Space), es a * w (update (update x i x_1) j a)) / π) -/ field_simp
lemma ss_n : ip ss ss = 1 := by
  have := int2 fun p => (es p.1*es p.1)*(es p.2*es p.2)
  --> this : ∫ (x : Cf 2), es (x 0, x 1).1 * es (x 0, x 1).1 * (es (x 0, x 1).2 * es (x 0, x 1).2) = ∫ (y : Space × Space), es y.1 * es y.1 * (es y.2 * es y.2) ∂volume.prod volume
  rw [integral_prod_mul (fun y => es y*es y) (fun y => es y*es y), es_v] at this
  --> this : ∫ (x : Cf 2), es (x 0, x 1).1 * es (x 0, x 1).1 * (es (x 0, x 1).2 * es (x 0, x 1).2) = π * π
  rw [← div_self (mul_pos pi_pos pi_pos).ne']; nth_rw 1 [← this]
  --> ⊢ ip ss ss = (∫ (x : Cf 2), es (x 0, x 1).1 * es (x 0, x 1).1 * (es (x 0, x 1).2 * es (x 0, x 1).2)) / (π * π)
  rw [← integral_div, ip]; congr 1; ext; simp only [ss]; /-> x✝ : Cf 2  ⊢ es (x✝ 0) * es (x✝ 1) / π * (es (x✝ 0) * es (x✝ 1) / π) = es (x✝ 0) * es (x✝ 0) * (es (x✝ 1) * es (x✝ 1)) / (π * π) -/ ring
def tn (X : Fn 2) (f : Fn 1) : Fn 3 := fun x => X ![x 0, x 1] * f ![x 2]
variable {X Y : Fn 2} {f g : Fn 1}
lemma ins2 (y : Space) (x : Cf 2) : ((2 : Fin 3).insertNth y x : Cf 3) = ![x 0, x 1, y] := by funext i; /-> i : Fin (2 + 1)  ⊢ Fin.insertNth 2 y x i = ![x 0, x 1, y] i -/ fin_cases i <;> rfl
lemma ins0 (y : Space) (x : Cf 2) : ((0 : Fin 3).insertNth y x : Cf 3) = ![y, x 0, x 1] := by funext i; /-> i : Fin (2 + 1)  ⊢ Fin.insertNth 0 y x i = ![y, x 0, x 1] i -/ fin_cases i <;> rfl
lemma int_tn (X f) : ∫ x, tn X f x = (∫ x, X x) * ∫ x, f x := by
  rw [split_v 2]; simp [ins2, tn, v2, mul_comm (X _)]
  --> ⊢ ∫ (p : Space × Cf 2), f ![p.1] * X p.2 ∂volume.prod volume = (∫ (x : Cf 2), X x) * ∫ (x : Cf 1), f x
  rw [integral_prod_mul (fun y => f ![y]) X, ← int1, mul_comm]; /-> ⊢ (∫ (y : Cf 2), X y ∂volume) * ∫ (x : Cf 1), f ![x 0] = (∫ (x : Cf 2), X x) * ∫ (x : Cf 1), f x -/ simp only [v1]
lemma ig1 (h : Integrable f) : Integrable fun y => f ![y] := by
  convert (volume_preserving_funUnique (Fin 1) Space).symm.integrable_comp_of_integrable h using 2
  --> x✝ : Space  ⊢ f ![x✝] = (f ∘ ⇑(MeasurableEquiv.funUnique (Fin 1) Space).symm) x✝
  exact congrArg f (v1 fun _ => _)
lemma ig_tn (a : Integrable X) (b : Integrable f) : Integrable (tn X f) := by
  rw [split_i 2]; /-> ⊢ Integrable (fun p => tn X f (Fin.insertNth 2 p.1 p.2)) (volume.prod volume) -/ simpa [ins2, tn, v2, mul_comm (X _)] using (ig1 b).mul_prod a
lemma ip_tn (X Y f g) : ip (tn X f) (tn Y g) = ip X Y * ip f g := by
  simp only [ip, ← int_tn, tn]; congr 1; ext; /-> x✝ : Cf 3  ⊢ X ![x✝ 0, x✝ 1] * f ![x✝ 2] * (Y ![x✝ 0, x✝ 1] * g ![x✝ 2]) = X ![x✝ 0, x✝ 1] * Y ![x✝ 0, x✝ 1] * (f ![x✝ 2] * g ![x✝ 2]) -/ ring
lemma nr_tn (X f) : sn ip (tn X f) = sn ip X * sn ip f := by rw [sn, ip_tn, Real.sqrt_mul (ip0 _)]; /-> ⊢ √(ip X X) * √(ip f f) = sn ip X * sn ip f -/ rfl
lemma wt_tn (x : Cf 3) : wt x = wt ![x 0, x 1] * wt ![x 2] := by simp [wt, RR, ← exp_add, Fin.sum_univ_three]; /-> ⊢ (-‖x 2‖ + (-‖x 1‖ + -‖x 0‖)) / 100 = (-‖x 1‖ + -‖x 0‖) / 100 + -‖x 2‖ / 100 -/ ring
lemma c2 (x : Cf 3) : x ∘ ![0,1] = ![x 0, x 1] := (v2 _).symm
lemma c1 (x : Cf 3) : x ∘ ![2] = ![x 2] := (v1 _).symm
lemma Nice.tn (a : Nice X) (b : Nice f) : Nice (tn X f) := by
  have a := Bd.comp a (![0,1] : _ → Fin 3) (by decide); have b := Bd.comp b (![2] : _ → Fin 3) (by decide)
  --> a : Bd (fun x => wt (x ∘ ![0, 1])) fun x => X (x ∘ ![0, 1])
  --> b : Bd (fun x => wt (x ∘ ![2])) fun x => f (x ∘ ![2])
  simp only [c1, c2] at a b; /-> a : Bd (fun x => wt ![x 0, x 1]) fun x => X ![x 0, x 1];  b : Bd (fun x => wt ![x 2]) fun x => f ![x 2] -/ exact a.mul b wt_tn
macro_rules | `(tactic| nice) => `(tactic| with_reducible (apply Nice.tn <;> nice))
lemma om2 {x} (h : x ∈ Om 3) : ![x 0, x 1] ∈ Om 2 := by
  intro i j; /-> i j : Fin 2  ⊢ 0 < ed i j ![x 0, x 1] -/ fin_cases i <;> fin_cases j <;> simp [ed_ap] <;> [have := h 0 0; have := h 0 1; have := h 1 0; have := h 1 1] <;> simpa [ed_ap] using this
lemma om1 {x} (h : x ∈ Om 3) : ![x 2] ∈ Om 1 := by
  intro i j; fin_cases i; fin_cases j; /-> ⊢ 0 < ed ((fun i => i) ⟨0, ⋯⟩) ((fun i => i) ⟨0, ⋯⟩) ![x 2] -/ simpa [ed_ap] using h 2 2
lemma Sm.tn (a : Sm (Om 2) X) (b : Sm (Om 1) f) : Sm (Om 3) (tn X f) := fun x h =>
  ((a _ (om2 h)).comp (f := fun x : Cf 3 => ![x 0, x 1]) x (by simp only [← c2]; exact (contDiff_pi.2 fun _ => contDiff_apply ℝ _ _).contDiffAt)).mul
  ((b _ (om1 h)).comp (f := fun x : Cf 3 => ![x 2]) x (by simp only [← c1]; /-> ⊢ ContDiffAt ℝ ∞ (fun x => x ∘ ![2]) x -/ exact (contDiff_pi.2 fun _ => contDiff_apply ℝ _ _).contDiffAt))
lemma Dec.tn (a : Dec X) (b : Dec f) (s : Sm (Om 2) X) (t : Sm (Om 1) f) : Dec (tn X f) := by
  obtain ⟨A, ha⟩ := a.2; obtain ⟨B, hb⟩ := b.2
  --> A : ℝ;  ha : ∀ x ∈ Om 2, |X x| ≤ A * wt x;  B : ℝ;  hb : ∀ x ∈ Om 1, |f x| ≤ B * wt x
  exact ⟨(s.tn t).ae, A*B, fun x h => (mle (ha _ (om2 h)) (hb _ (om1 h))).trans_eq (by rw [wt_tn x]; /-> x : Cf 3;  h : x ∈ Om 3  ⊢ A * wt ![x 0, x 1] * (B * wt ![x 2]) = A * B * (wt ![x 0, x 1] * wt ![x 2]) -/ ring)⟩
lemma dd_t0 (X f k) : dd (dir 0 k) (tn X f) = tn (dd (dir 0 k) X) f := by
  ext x; simp only [dd, tn]; rw [← deriv_mul_const_field]; /-> x : Cf 3  ⊢ deriv (fun t => X ![(x + t • dir 0 k) 0, (x + t • dir 0 k) 1] * f ![(x + t • dir 0 k) 2]) 0 = deriv (fun y => X (![x 0, x 1] + y • dir 0 k) * f ![x 2]) 0 -/ congr! 4 <;> first | rfl | (simp [dir_ap]; done) | (funext i; fin_cases i <;> simp [dir_ap])
lemma dd_t1 (X f k) : dd (dir 1 k) (tn X f) = tn (dd (dir 1 k) X) f := …  -- left out, as it's much like another proof
lemma dd_t2 (X f k) : dd (dir 2 k) (tn X f) = tn X (dd (dir 0 k) f) := by
  ext x; simp only [dd, tn]; rw [← deriv_const_mul_field]; /-> x : Cf 3  ⊢ deriv (fun t => X ![(x + t • dir 2 k) 0, (x + t • dir 2 k) 1] * f ![(x + t • dir 2 k) 2]) 0 = deriv (fun y => X ![x 0, x 1] * f (![x 2] + y • dir 0 k)) 0 -/ congr! 4 <;> first | rfl | (simp [dir_ap]; done) | (funext i; fin_cases i <;> simp [dir_ap])
lemma K_t0 (X Y f g) : KK 0 (tn X f) (tn Y g) = KK 0 X Y * ip f g := by simp only [KK, dd_t0, ip_tn, sum_mul]
lemma K_t2 (X Y f g) : KK 2 (tn X f) (tn Y g) = ip X Y * KK 0 f g := by simp only [KK, dd_t2, ip_tn, mul_sum]
lemma g_t0 (X f) : sn (KK 0) (tn X f) = sn (KK 0) X * sn ip f := by rw [sn, K_t0, Real.sqrt_mul (KK0 ..)]; /-> ⊢ √(KK 0 X X) * √(ip f f) = sn (KK 0) X * sn ip f -/ rfl
lemma g_t2 (X f) : sn (KK 2) (tn X f) = sn ip X * sn (KK 0) f := by rw [sn, K_t2, Real.sqrt_mul (ip0 _)]; /-> ⊢ √(ip X X) * √(KK 0 f f) = sn ip X * sn (KK 0) f -/ rfl
lemma tn_add (X Y f) : tn (X+Y) f = tn X f + tn Y f := by ext; /-> x✝ : Cf 3  ⊢ tn (X + Y) f x✝ = (tn X f + tn Y f) x✝ -/ simp [tn, add_mul]
lemma tn_sub (X Y f) : tn (X-Y) f = tn X f - tn Y f := by ext; /-> x✝ : Cf 3  ⊢ tn (X - Y) f x✝ = (tn X f - tn Y f) x✝ -/ simp [tn, sub_mul]
lemma nr_pm (σ) (u : Fn N) : sn ip (pm σ u) = sn ip u := by simp only [sn, ip_pm]
lemma g_pm (σ : Equiv.Perm (Fin N)) (i) (u : Fn N) : sn (KK i) (pm σ u) = sn (KK (σ.symm i)) u := by
  simp only [sn, ← KK_pm σ (σ.symm i), Equiv.apply_symm_apply]
def Le (u : Fn N) (K : ℝ) := (Integrable fun x => u x * u x) ∧ sn ip u ≤ K
variable {A B : ℝ}
lemma Le.p (h : Le u A) : 0 ≤ A := (sn0 ..).trans h.2
lemma Le.to (h : Le u A) (l : A ≤ B) : Le u B := ⟨h.1, h.2.trans l⟩
lemma Dec.le (h : Dec u) : Le u (sn ip u) := ⟨h.int h, le_rfl⟩
lemma Nice.le (h : Nice u) (l : sn ip u ≤ A) : Le u A := h.dec.le.to l
lemma Le.pm (h : Le u A) (σ) : Le (pm σ u) A := ⟨ig_pm σ h.1, (nr_pm σ u).trans_le h.2⟩
lemma Le.tn (h : Le X A) (g : Le f B) : Le (tn X f) (A*B) :=
  ⟨(ig_tn h.1 g.1).congr (.of_forall fun x => by simp only [Z.tn]; ring), by rw [nr_tn]; /-> ⊢ sn ip X * sn ip f ≤ A * B -/ exact mul_le_mul h.2 g.2 (sn0 ..) h.p⟩
lemma Le.cs (h : Le u A) (g : Le v B) {F : Fn N} (l : ∀ x ∈ Om N, |F x| ≤ |u x * v x|) : |∫ x, F x| ≤ A*B :=
  (cs_int h.1 g.1 (omA.mono fun x hx => ⟨mul_self_nonneg _, mul_self_nonneg _, by linarith [sq_le_sq.2 (l x hx)]⟩)).trans (mul_le_mul h.2 g.2 (Real.sqrt_nonneg _) h.p)
lemma Le.ce (h : Le u A) (g : Le v B) {F : Fn N} (l : ∀ x ∈ Om N, F x = u x * v x) : |∫ x, F x| ≤ A*B := h.cs g fun x hx => by rw [l x hx]
lemma Dec.lp (h : Dec u) {U : Fn N} (p : Pot fun x => U x ^ 2) : Le (U*u) (sn (PF fun x => U x^2) u) :=
  ⟨(p.int h h).congr (.of_forall fun x => by simp; ring), le_of_eq (by unfold sn ip PF; congr 2; ext; simp; /-> x✝ : Cf N  ⊢ U x✝ * u x✝ * (U x✝ * u x✝) = U x✝ ^ 2 * (u x✝ * u x✝) -/ ring)⟩
lemma Nice.hl (h : Nice u) (i j) : Le (iv i j * u) (2*sn (KK i) u) := (h.dec.lp (.iv2 i j)).to (hardy h i j)
lemma Nice.hr (h : Nice u) (i j) : Le (iv j i * u) (2*sn (KK i) u) := iv_c i j ▸ h.hl i j
lemma iv_sm (i j : Fin N) : Sm (Om N) (iv i j) := fun x h => (ed_sm i j x h).inv (h i j).ne'
structure Ob (f : Fn 1) : Prop where
  n : Nice f
  o : ∀ y, f ![-y] = -f ![y]
  d : Dec (iv 0 0 * f)
def mm (f : Fn 1) := sn ip (iv 0 0 * f)
lemma Ob.le (h : Ob f) : Le (iv 0 0 * f) (mm f) := h.d.le
lemma hardyT (a : Nice X) (b : Ob f) (j) : Le (iv 0 j * tn X (iv 0 0 * f)) (2*sn (KK 0) X*mm f) := by
  have s : Sm (Om 1) (iv 0 0 * f) := fun x h => (iv_sm 0 0 x h).mul (b.n.s x h)
  have d := b.d; unfold mm; generalize iv 0 0 * f = g at *
  --> g : Cf 1 → ℝ;  s : Sm (Om 1) g;  d : Dec g  ⊢ Le (iv 0 j * tn X g) (2 * sn (KK 0) X * sn ip g)
  have D := a.dec.tn d a.s s
  --> D : Dec (tn X g)
  refine (D.lp (.iv2 0 j)).to ?_
  --> ⊢ sn (PF fun x => iv 0 j x ^ 2) (tn X g) ≤ 2 * sn (KK 0) X * sn ip g
  have t n : Nice (ct n * g) := ((ct_t n).mul s).nice
  have l1 : Tendsto (fun n => ip (ct n*g) (ct n*g)) atTop (𝓝 (ip g g)) := (ct_lim (d.int d) 2).congr fun n => by unfold ip; congr 1; ext; simp; /-> n : ℕ;  x✝ : Cf 1  ⊢ ct n x✝ ^ 2 * (g x✝ * g x✝) = ct n x✝ * g x✝ * (ct n x✝ * g x✝) -/ ring
  have l2 : Tendsto (fun n => H2 0 j (tn X (ct n*g)) (tn X (ct n*g))) atTop (𝓝 (H2 0 j (tn X g) (tn X g))) :=
    tendsto_integral_of_dominated_convergence _ (fun n => ((Pot.iv2 0 j).ni (a.tn (t n)) (a.tn (t n))).1) ((Pot.iv2 0 j).int D D).norm
      (fun n => .of_forall fun x => by simp only [tn, Pi.mul_apply, norm_mul]; /-> n : ℕ;  x : Cf 3  ⊢ ‖iv 0 j x ^ 2‖ * (‖X ![x 0, x 1]‖ * (‖ct n ![x 2]‖ * ‖g ![x 2]‖) * (‖X ![x 0, x 1]‖ * (‖ct n ![x 2]‖ * ‖g ![x 2]‖))) ≤ ‖iv 0 j x ^ 2‖ * (‖X ![x 0, x 1]‖ * ‖g ![x 2]‖ * (‖X ![x 0, x 1]‖ * ‖g ![x 2]‖)) -/ gcongr <;> exact mul_le_of_le_one_left (norm_nonneg _) (ct_b _ _))
      (omA.mono fun x hx => tendsto_const_nhds.congr' ((ct_e (om1 hx)).mono fun n h => by simp [tn, h]))
  refine le_of_tendsto_of_tendsto' l2.sqrt (l1.sqrt.const_mul _) fun n => (hardy (a.tn (t n)) 0 j).trans ?_
  --> n : ℕ  ⊢ 2 * sn (KK 0) (tn X (ct n * g)) ≤ 2 * sn (KK 0) X * √(ip (ct n * g) (ct n * g))
  rw [g_t0, mul_assoc]; /-> ⊢ 2 * (sn (KK 0) X * sn ip (ct n * g)) ≤ 2 * (sn (KK 0) X * √(ip (ct n * g) (ct n * g))) -/ rfl
def fl (i : Fin N) (x : Cf N) : Cf N := update x i (-x i)
lemma int_fl (i : Fin N) {F : Fn N} (h : ∀ x, F (fl i x) = -F x) : ∫ x, F x = 0 := by
  have := int_rot (fun j => if j = i then .neg ℝ else .refl ℝ _) F
  --> this : (∫ (x : Cf N), F fun i_1 => (if i_1 = i then LinearIsometryEquiv.neg ℝ else LinearIsometryEquiv.refl ℝ Space) (x i_1)) = ∫ (x : Cf N), F x
  have e (x : Cf N) : (fun j => (if j = i then LinearIsometryEquiv.neg ℝ else .refl ℝ Space) (x j)) = fl i x := by
    funext j; /-> j : Fin N  ⊢ (if j = i then LinearIsometryEquiv.neg ℝ else LinearIsometryEquiv.refl ℝ Space) (x j) = fl i x j -/ by_cases h : j = i <;> simp [fl, h]
  simp only [e, h, integral_neg] at this; /-> this : -∫ (a : Cf N), F a = ∫ (a : Cf N), F a -/ linarith
lemma dd_fl (i j : Fin N) (k) {s : ℝ} (h : ∀ x, u (fl i x) = s * u x) (x) : dd (dir j k) u (fl i x) = (if j = i then -1 else 1) * s * dd (dir j k) u x := by
  have e (t : ℝ) : fl i x + t • dir j k = fl i (x + (if j = i then -t else t) • dir j k) := by
    funext l; /-> l : Fin N  ⊢ (fl i x + t • dir j k) l = fl i (x + (if j = i then -t else t) • dir j k) l -/ by_cases a : l = i <;> by_cases b : l = j <;> by_cases c : j = i <;> simp_all [fl, dir_ap, add_comm]
  simp only [dd, e, h, deriv_const_mul_field]; split_ifs
  --> h✝ : j = i
  --> ⊢ s * deriv (fun y => u (x + -y • dir j k)) 0 = -1 * s * deriv (fun t => u (x + t • dir j k)) 0
  · rw [deriv_comp_neg (fun t : ℝ => u (x+t • dir j k))]; /-> ⊢ s * -deriv (fun t => u (x + t • dir j k)) (-0) = -1 * s * deriv (fun t => u (x + t • dir j k)) 0 -/ simp
  --> h✝ : ¬j = i
  --> ⊢ s * deriv (fun y => u (x + y • dir j k)) 0 = 1 * s * deriv (fun t => u (x + t • dir j k)) 0
  · simp
lemma K_fl (i j : Fin N) (a : ∀ x, u (fl i x) = 1 * u x) (b : ∀ x, v (fl i x) = -1 * v x) : KK j u v = 0 :=
  sum_eq_zero fun k _ => int_fl i fun x => by rw [dd_fl i j k a, dd_fl i j k b]; /-> ⊢ (if j = i then -1 else 1) * 1 * dd (dir j k) u x * ((if j = i then -1 else 1) * -1 * dd (dir j k) v x) = -(dd (dir j k) u x * dd (dir j k) v x) -/ split_ifs <;> ring
end PartC
section PartR
section
variable {N : ℕ} {u v w U : Fn N}
def Tame (u : Fn N) := ∀ e : ℝ, 0 < e → Bd (fun x => exp (e*RR x)) u
lemma one_le_e {e : ℝ} (h : 0 < e) (x : Cf N) : 1 ≤ exp (e*RR x) := one_le_exp (mul_nonneg h.le (RR0 x))
lemma Tame.const (c : ℝ) : Tame fun _ : Cf N => c := fun _ h => .const c (one_le_e h)
lemma Tame.mul (a : Tame u) (b : Tame v) : Tame fun x => u x * v x := fun e h => (a _ (half_pos h)).mul (b _ (half_pos h)) fun x => by rw [← exp_add]; congr 1; /-> ⊢ e * RR x = e / 2 * RR x + e / 2 * RR x -/ ring
lemma Tame.add (a : Tame u) (b : Tame v) : Tame fun x => u x + v x := fun e h => (a e h).add (b e h)
lemma Tame.pow (a : Tame u) (n : ℕ) : Tame fun x => u x ^ n := by
  induction n with
  --> ⊢ Tame fun x => u x ^ 0
  | zero => simpa using Tame.const 1
  --> ih : Tame fun x => u x ^ n  ⊢ Tame fun x => u x ^ (n + 1)
  | succ n ih => exact ih.mul a
lemma Tame.mk' (s : Sm (Om N) u) (c : Continuous u) (b : ∀ x, |u x| ≤ 2*RR x) (d : ∀ d, ∃ C, ∀ x ∈ Om N, |dd d u x| ≤ C) : Tame u := fun e h =>
  ⟨s, c, ⟨2/e, fun x => (b x).trans (by rw [div_mul_eq_mul_div, le_div_iff₀ h]; /-> ⊢ 2 * RR x * e ≤ 2 * rexp (e * RR x) -/ linarith [add_one_le_exp (e*RR x)])⟩,
   fun v => (d v).imp fun C g x hx => (g x hx).trans (le_mul_of_one_le_right ((abs_nonneg _).trans (g x hx)) (one_le_e h x))⟩
lemma Tame.ed (i j : Fin N) : Tame (ed i j) := .mk' (ed_sm i j) (ed_cont i j) (fun x => by rw [abs_of_nonneg (ed0 ..)]; exact ed_le ..) fun d => ⟨_, fun _ h => ed_bd h i j d⟩
lemma Tame.nm (i : Fin N) : Tame fun x => ‖x i‖ := by simpa only [← ed_ii] using Tame.ed i i
lemma hd_c (i : Fin N) (k) (x d : Cf N) : HD d (fun x => x i k) x (d i k) := hd_co (.proj i) k x d
lemma Tame.co (i : Fin N) (k) : Tame fun x : Cf N => x i k := .mk' (fun _ _ => by fun_prop) (by fun_prop)
  (fun x => by linarith [co_le (x i) k, le_RR x i, RR0 x]) fun d => ⟨|d i k|, fun x _ => by rw [(hd_c i k x d).eq]⟩
lemma bd_exp (a : Fin N → ℝ) {c : ℝ} (h : ∀ i, c ≤ a i) : Bd (fun x => exp (-c*RR x)) fun x : Cf N => exp (∑ i, -a i * ‖x i‖) := by
  have b (x : Cf N) : |exp (∑ i, -a i * ‖x i‖)| ≤ exp (-c*RR x) := by rw [abs_exp, RR, mul_sum]; gcongr; /-> i : Fin N;  a✝ : i ∈ univ  ⊢ c ≤ a i -/ exact h _
  simp only [← ed_ii] at b ⊢
  --> b : ∀ (x : Cf N), |rexp (∑ x_1, -a x_1 * ed x_1 x_1 x)| ≤ rexp (-c * RR x)
  --> ⊢ Bd (fun x => rexp (-c * RR x)) fun x => rexp (∑ x_1, -a x_1 * ed x_1 x_1 x)
  refine ⟨fun x hx => (ContDiffAt.sum fun i _ => contDiffAt_const.mul (ed_sm i i x hx)).exp, by fun_prop, ⟨1, by simpa only [one_mul] using b⟩, fun d => ⟨∑ i, |-a i| * ‖lin i i d‖, fun x hx => ?_⟩⟩
  --> d x : Cf N;  hx : x ∈ Om N
  --> ⊢ |dd d (fun x => rexp (∑ x_1, -a x_1 * ed x_1 x_1 x)) x| ≤ (∑ i, |(-a i)| * ‖(lin i i) d‖) * rexp (-c * RR x)
  have : HD d (fun x => ∑ i, -a i * ed i i x) x _ := HasDerivAt.fun_sum fun i _ => ((ed_sm i i).hd hx d).cm (-a i)
  --> this : HD d (fun x => ∑ i, -a i * ed i i x) x (∑ i, -a i * dd d (ed i i) x)
  rw [(this.comp (hasDerivAt_exp _)).eq, mul_comm]
  --> ⊢ |(∑ i, -a i * dd d (ed i i) x) * rexp (∑ i, -a i * ed i i x)| ≤ …
  exact mle ((abs_sum_le_sum_abs ..).trans (sum_le_sum fun i _ => mle le_rfl (ed_bd hx ..))) (b x)
def VN (u : Fn N) := ∀ ⦃t⦄, Tame t → Nice (t*u)
lemma VN.nice (h : VN u) : Nice u := by simpa [Pi.mul_def] using h (.const 1)
lemma VN.mk (t : Tame v) (a : Fin N → ℝ) (h : ∀ i, 0.02 ≤ a i) (e : ∀ x, u x = v x * exp (∑ i, -a i * ‖x i‖)) : VN u := fun _ s => by
  --> ⊢ Nice (x✝ * u)
  simp only [Pi.mul_def, e, ← mul_assoc]
  --> ⊢ Nice fun i => x✝ i * v i * rexp (∑ i_1, -a i_1 * ‖i i_1‖)
  exact (s.mul t 0.01 (by norm_num)).mul (bd_exp a h) fun x => by rw [wt, ← exp_add]; congr 1; /-> x : Cf N  ⊢ -RR x / 100 = 1e-2 * RR x + -2e-2 * RR x -/ ring
lemma VN.add (a : VN u) (b : VN v) : VN (u+v) := fun _ t => by rw [mul_add]; /-> ⊢ Nice (x✝ * u + x✝ * v) -/ exact (a t).add (b t)
lemma VN.smul (a : VN u) (c : ℝ) : VN (c • u) := fun _ t => by rw [mul_smul_comm]; /-> ⊢ Nice (c • (x✝ * u)) -/ exact (a t).smul c
lemma VN.sum {ι} (s : Finset ι) {f : ι → Fn N} (h : ∀ i ∈ s, VN (f i)) : VN (∑ i ∈ s, f i) := fun _ t => by rw [mul_sum]; /-> ⊢ Nice (∑ i ∈ s, x✝ * f i) -/ exact .sum _ fun i hi => h i hi t
lemma VN.pm (a : VN u) (σ) : VN (pm σ u) := fun {t} h => by
  --> ⊢ Nice (t * Z.pm σ u)
  have := (a (t := fun x => t (x ∘ σ.symm)) fun e he => by simpa only [RR_p] using (h e he).comp σ.symm σ.symm.injective).pm σ
  --> this : Nice (Z.pm σ ((fun x => t (x ∘ ⇑(Equiv.symm σ))) * u))
  convert this using 1; ext x; /-> x : Cf N  ⊢ (t * Z.pm σ u) x = Z.pm σ ((fun x => t (x ∘ ⇑(Equiv.symm σ))) * u) x -/ simp [Z.pm, Function.comp_assoc]
lemma ss_vn : VN ss := VN.mk (Tame.const π⁻¹) 1 (by norm_num) fun x => by simp [ss, es, exp_add]; /-> ⊢ rexp (-‖x 0‖) * rexp (-‖x 1‖) / π = π⁻¹ * (rexp (-‖x 1‖) * rexp (-‖x 0‖)) -/ ring
lemma nss : Nice ss := ss_vn.nice
macro_rules | `(tactic| nice) => `(tactic| with_reducible exact nss)
lemma pm_add (σ) (u v : Fn N) : pm σ (u+v) = pm σ u + pm σ v := rfl
lemma pm_sub (σ) (u v : Fn N) : pm σ (u-v) = pm σ u - pm σ v := rfl
lemma pm_smul (σ) (c : ℝ) (u : Fn N) : pm σ (c • u) = c • pm σ u := rfl
lemma pm_ss (i j) (u : Fn N) : pm (Equiv.swap i j) (pm (Equiv.swap i j) u) = u := by ext x; /-> x : Cf N  ⊢ pm (Equiv.swap i j) (pm (Equiv.swap i j) u) x = u x -/ simp [pm, Function.comp_def]
lemma PF_add {U'} (a : Pot U) (b : Pot U') (p : Nice u) (q : Nice v) : PF (fun x => U x + U' x) u v = PF U u v + PF U' u v := by
  simp only [PF, add_mul]; /-> ⊢ ∫ (x : Cf N), U x * (u x * v x) + U' x * (u x * v x) = (∫ (x : Cf N), U x * (u x * v x)) + ∫ (x : Cf N), U' x * (u x * v x) -/ exact integral_add (a.ni p q) (b.ni p q)
lemma PF_sub {U'} (a : Pot U) (b : Pot U') (p : Nice u) (q : Nice v) : PF (fun x => U x - U' x) u v = PF U u v - PF U' u v := by
  simp only [PF, sub_mul]; /-> ⊢ ∫ (x : Cf N), U x * (u x * v x) - U' x * (u x * v x) = (∫ (x : Cf N), U x * (u x * v x)) - ∫ (x : Cf N), U' x * (u x * v x) -/ exact integral_sub (a.ni p q) (b.ni p q)
lemma PF_iv (σ : Equiv.Perm (Fin N)) (i j) (u v : Fn N) : PF (iv i j) (pm σ u) (pm σ v) = PF (iv (σ.symm i) (σ.symm j)) u v := by
  rw [← PF_pm σ _ u]; congr 1; ext; /-> x✝ : Cf N  ⊢ iv i j x✝ = pm σ (iv ((Equiv.symm σ) i) ((Equiv.symm σ) j)) x✝ -/ simp [pm, iv_p]
lemma KK_p (σ : Equiv.Perm (Fin N)) (i) (u v : Fn N) : KK i (pm σ u) (pm σ v) = KK (σ.symm i) u v := by rw [← KK_pm σ _ u]; /-> ⊢ KK i (pm σ u) (pm σ v) = KK (σ ((Equiv.symm σ) i)) (pm σ u) (pm σ v) -/ simp
lemma Le.sq {A} (h : Le u A) : ∫ x, u x * u x ≤ A^2 := (pip.sq u).trans_le (pow_le_pow_left₀ (sn0 ..) h.2 2)
lemma sn_le {B : Fn N → Fn N → ℝ} {A} (p : 0 ≤ A) (h : B u u ≤ A^2) : sn B u ≤ A := Real.sqrt_le_iff.2 ⟨p, h⟩
lemma le3 {A a b c} (p : ∀ x, 0 ≤ U x) (ha : Le a A) (hb : Le b A) (hc : Le c A) (h : ∀ x ∈ Om N, U x * (u x*u x) ≤ (a x+b x+c x)^2) : sn (PF U) u ≤ 3*A := by
  refine sn_le (by linarith [ha.p]) ((integral_mono_of_nonneg (.of_forall fun x => mul_nonneg (p x) (mul_self_nonneg _)) (((ha.1.add hb.1).add hc.1).const_mul 3) (omA.mono fun x hx => ?_)).trans ?_)
  --> x : Cf N;  hx : x ∈ Om N
  --> ⊢ (fun x => U x * (u x * u x)) x ≤ (fun x => 3 * (((fun x => a x * a x) + fun x => b x * b x) + fun x => c x * c x) x) x
  · simp only [Pi.add_apply]; /-> ⊢ U x * (u x * u x) ≤ 3 * (a x * a x + b x * b x + c x * c x) -/ linarith [h x hx, sq_nonneg (a x-b x), sq_nonneg (a x-c x), sq_nonneg (b x-c x)]
  --> ⊢ ∫ (a_1 : Cf N), 3 * (((fun x => a x * a x) + fun x => b x * b x) + fun x => c x * c x) a_1 ≤ (3 * A) ^ 2
  · rw [integral_const_mul, integral_add' (ha.1.add hb.1) hc.1, integral_add' ha.1 hb.1]; /-> ⊢ 3 * (((∫ (a_1 : Cf N), a a_1 * a a_1) + ∫ (a : Cf N), b a * b a) + ∫ (a : Cf N), c a * c a) ≤ (3 * A) ^ 2 -/ linarith [ha.sq, hb.sq, hc.sq]
lemma Le.cm {A} (h : Le u A) (c : ℝ) (p : 0 ≤ c) : Le (c • u) (c*A) :=
  ⟨(h.1.const_mul (c*c)).congr (.of_forall fun x => by simp; ring), by rw [pip.smul, abs_of_nonneg p]; gcongr; /-> ⊢ sn ip u ≤ A -/ exact h.2⟩
lemma Le.cu {A B} (h : Le u A) (g : Le v B) {a b : Fn N} (c : Fn N) (e : ∀ x ∈ Om N, |U x| ≤ c x ∧ u x * v x = c x * (a x * b x)) : |PF U a b| ≤ A*B :=
  h.cs g fun x hx => by rw [(e x hx).2, abs_mul (U x), abs_mul (c x)]; /-> ⊢ |U x| * |a x * b x| ≤ |c x| * |a x * b x| -/ exact mul_le_mul_of_nonneg_right ((e x hx).1.trans (le_abs_self _)) (abs_nonneg _)
lemma newt (i j : Fin N) (n : j ≠ i) {F : Fn N} (i1 : Integrable fun x => iv i j x * F x) (i2 : Integrable fun x => iv j j x * F x) (i3 : Integrable F)
    (h : ∀ x, ∃ G, 0 ≤ G ∧ ∀ y, F (Function.update x i y) = es y * es y * G) :
    ∫ x, iv i j x * F x ≤ ∫ x, F x ∧ ∫ x, iv i j x * F x ≤ ∫ x, iv j j x * F x := by
  refine ⟨slice_le i i1 i3 fun x hx => ?_, slice_le i i1 i2 fun x hx => ?_⟩
  --> x : Cf N;  hx : ∀ (j : Fin N), j ≠ i → x j ≠ 0
  --> ⊢ ∫ (y : Space), iv i j (Function.update x i y) * F (Function.update x i y) ≤ ∫ (y : Space), F (Function.update x i y)
  all_goals
    obtain ⟨G, p, e⟩ := h x
    have := newton (norm_pos_iff.2 (hx j n))
    simp only [e, iv, ed_ap, if_neg n.symm, if_true, Function.update_self, Function.update_of_ne n, ← mul_assoc _ _ G, integral_mul_const, integral_const_mul, es_v]
    simp only [es2, norm_sub_rev _ (x j), mul_comm _⁻¹]; gcongr
  --> G : ℝ;  p : 0 ≤ G;  e : ∀ (y : Space), F (Function.update x i y) = es y * es y * G
  --> this : ∫ (y : Space), rexp (-2 * ‖y‖) * ‖x j - y‖⁻¹ ≤ π ∧ ∫ (y : Space), rexp (-2 * ‖y‖) * ‖x j - y‖⁻¹ ≤ π / ‖x j‖
  --> ⊢ ∫ (a : Space), rexp (-2 * ‖a‖) * ‖x j - a‖⁻¹ ≤ π
  exacts [this.1, this.2]
end
abbrev s01 : Equiv.Perm (Fin 3) := Equiv.swap 0 1
abbrev s02 : Equiv.Perm (Fin 3) := Equiv.swap 0 2
abbrev s12 : Equiv.Perm (Fin 3) := Equiv.swap 1 2
abbrev sw : Equiv.Perm (Fin 2) := Equiv.swap 0 1
@[simp] lemma c01 (x : Cf 3) : x ∘ s01 = ![x 1, x 0, x 2] := (v3 _).symm
@[simp] lemma c02 (x : Cf 3) : x ∘ s02 = ![x 2, x 1, x 0] := (v3 _).symm
@[simp] lemma c12 (x : Cf 3) : x ∘ s12 = ![x 0, x 2, x 1] := (v3 _).symm
@[simp] lemma csw (x : Cf 2) : x ∘ sw = ![x 1, x 0] := (v2 _).symm
@[simp] lemma s01_2 : s01 2 = 2 := rfl
@[simp] lemma s02_1 : s02 1 = 1 := rfl
@[simp] lemma s12_0 : s12 0 = 0 := rfl
variable {u v w F G : Fn 3} {X Y : Fn 2} {f g : Fn 1} {x : Cf 3} {B : Fn 3 → Fn 3 → ℝ}
lemma om_6 (h : x ∈ Om 3) : 0 < ‖x 0‖ ∧ 0 < ‖x 1‖ ∧ 0 < ‖x 2‖ ∧ 0 < ‖x 0-x 1‖ ∧ 0 < ‖x 0-x 2‖ ∧ 0 < ‖x 1-x 2‖ :=
  ⟨om_n h 0, om_n h 1, om_n h 2, (h 0 1).trans_eq (ed_ap ..), (h 0 2).trans_eq (ed_ap ..), (h 1 2).trans_eq (ed_ap ..)⟩
macro "six" h:term : tactic => `(tactic| obtain ⟨_, _, _, _, _, _⟩ := om_6 $h)
lemma r10 (x : Cf 3) : ‖x 1-x 0‖ = ‖x 0-x 1‖ := norm_sub_rev ..
lemma r20 (x : Cf 3) : ‖x 2-x 0‖ = ‖x 0-x 2‖ := norm_sub_rev ..
lemma r21 (x : Cf 3) : ‖x 2-x 1‖ = ‖x 1-x 2‖ := norm_sub_rev ..
macro "pw" "[" l:Lean.Parser.Tactic.simpLemma,* "]" : tactic => `(tactic| simp [-mul_eq_mul_left_iff, -mul_eq_mul_right_iff, -mul_eq_zero, -zero_eq_mul, pm, tn, iv, ed_ap, r10, r20, r21, $l,*])
macro "fs" : tactic => `(tactic| all_goals first | ring1 | (field_simp; done) | (field_simp; ring1))
structure Sp (u : Fn 3) : Prop where
  n : Nice u
  s : pm s01 u = u
  c : pm s12 u = (-1:ℝ) • u - pm s02 u
def TT (F : Fn 3) : Fn 3 := F - (2⁻¹:ℝ) • pm s02 F - (2⁻¹:ℝ) • pm s12 F
def Sy (F : Fn 3) : Fn 3 := (2⁻¹:ℝ) • (F + pm s01 F)
lemma Nice.tt (h : Nice F) : Nice (TT F) := by unfold TT; /-> ⊢ Nice (F - 2⁻¹ • Z.pm s02 F - 2⁻¹ • Z.pm s12 F) -/ nice
lemma Nice.sy (h : Nice F) : Nice (Sy F) := by unfold Sy; /-> ⊢ Nice (2⁻¹ • (F + Z.pm s01 F)) -/ nice
macro_rules | `(tactic| nice) => `(tactic| with_reducible first | (apply Nice.tt; nice) | (apply Nice.sy; nice))
lemma TT_add (F G) : TT (F+G) = TT F + TT G := by ext; simp [TT, pm]; /-> x✝ : Cf 3  ⊢ F x✝ + G x✝ - 2⁻¹ * (F ![x✝ 2, x✝ 1, x✝ 0] + G ![x✝ 2, x✝ 1, x✝ 0]) - 2⁻¹ * (F ![x✝ 0, x✝ 2, x✝ 1] + G ![x✝ 0, x✝ 2, x✝ 1]) = F x✝ - 2⁻¹ * F ![x✝ 2, x✝ 1, x✝ 0] - 2⁻¹ * F ![x✝ 0, x✝ 2, x✝ 1] + (G x✝ - 2⁻¹ * G ![x✝ 2, x✝ 1, x✝ 0] - 2⁻¹ * G ![x✝ 0, x✝ 2, x✝ 1]) -/ ring
lemma Sy_s (F) : pm s01 (Sy F) = Sy F := by rw [Sy, pm_smul, pm_add, pm_ss, add_comm]
lemma sym_p (s : pm s01 F = F) (a b c) : F ![a,b,c] = F ![b,a,c] := by simpa [pm] using congrFun s ![b,a,c]
lemma sp_T (h : Nice F) (s : pm s01 F = F) : Sp (TT F) := by
  refine ⟨h.tt, ?_, ?_⟩ <;> ext x <;> simp [TT, pm, v3] <;> linarith [sym_p s (x 0) (x 1) (x 2), sym_p s (x 0) (x 2) (x 1), sym_p s (x 1) (x 2) (x 0), congrArg F (v3 x)]
lemma Sp.add (a : Sp u) (b : Sp v) : Sp (u+v) := ⟨a.n.add b.n, by rw [pm_add, a.s, b.s], by simp only [pm_add, a.c, b.c]; /-> ⊢ -1 • u - pm s02 u + (-1 • v - pm s02 v) = -1 • (u + v) - (pm s02 u + pm s02 v) -/ module⟩
lemma Sp.smul (a : Sp u) (c : ℝ) : Sp (c • u) := ⟨a.n.smul c, by rw [pm_smul, a.s], by simp only [pm_smul, a.c]; /-> ⊢ c • (-1 • u - pm s02 u) = -1 • c • u - c • pm s02 u -/ module⟩
lemma Sp.sub (a : Sp u) (b : Sp v) : Sp (u-v) := by simpa [sub_eq_add_neg] using a.add (b.smul (-1))
lemma Sp.sum {m} {f : Fin m → Fn 3} (h : ∀ i, Sp (f i)) (c : Fin m → ℝ) : Sp (∑ i, c i • f i) :=
  sum_induction _ Sp (fun _ _ => Sp.add) ⟨.zero, rfl, by ext; simp [pm]⟩ fun i _ => (h i).smul _
lemma pm_ct (σ n) (u : Fn 3) : pm σ (ct n * u) = ct n * pm σ u := by ext; /-> x✝ : Cf 3  ⊢ pm σ (ct n * u) x✝ = (ct n * pm σ u) x✝ -/ simp only [pm, Pi.mul_apply, ct_p]
lemma Sp.ct (a : Sp u) (n) : Sp (ct n * u) := ⟨(a.n.ct n).nice, by rw [pm_ct, a.s], by simp only [pm_ct, a.c, mul_sub, mul_smul_comm]⟩
lemma tn_s (X f) : pm s01 (tn X f) = tn (pm sw X) f := by ext; /-> x✝ : Cf 3  ⊢ pm s01 (tn X f) x✝ = tn (pm sw X) f x✝ -/ simp [pm, tn]
lemma tn_sy (s : pm sw X = X) (f) : pm s01 (tn X f) = tn X f := by rw [tn_s, s]
lemma ss_s : pm sw ss = ss := by ext; /-> x✝ : Cf 2  ⊢ pm sw ss x✝ = ss x✝ -/ simp [pm, ss, mul_comm]
def Inv (B : Fn 3 → Fn 3 → ℝ) := ∀ i j u v, B (pm (Equiv.swap i j) u) (pm (Equiv.swap i j) v) = B u v
lemma Inv.m (h : Inv B) (i j u v) : B (pm (Equiv.swap i j) u) v = B u (pm (Equiv.swap i j) v) := by rw [← h i j u, pm_ss]
lemma Inv.tt (h : Inv B) (b : Bil B) (a : Nice F) (s : Sp v) : B (TT F) v = 1.5 * B F v := by
  have := s.n; unfold TT; bil b; rw [h.m, h.m, s.c]; bil b; /-> this : Nice v  ⊢ B F v - 2⁻¹ * B F (pm (Equiv.swap 0 2) v) - 2⁻¹ * (-1 * B F v - B F (pm s02 v)) = 1.5 * B F v -/ ring
lemma Inv.sy (h : Inv B) (b : Bil B) (a : Nice F) (s : Sp v) : B (Sy F) v = B F v := by
  have := s.n; unfold Sy; bil b; rw [h.m, s.s]; /-> this : Nice v  ⊢ 2⁻¹ * (B F v + B F v) = B F v -/ ring
lemma iip : Inv ip := fun _ _ => ip_pm _
lemma HH3 (E) (u v : Fn 3) : HH E u v = (KK 0 u v+KK 1 u v+KK 2 u v)/2 - (PF (iv 0 0) u v+PF (iv 1 1) u v+PF (iv 2 2) u v)
    + (PF (iv 0 1) u v+PF (iv 0 2) u v+PF (iv 1 2) u v)/49 - E*ip u v := by
  simp [HH, Fin.sum_univ_three, show Iio (0:Fin 3) = ∅ by decide, show Iio (1:Fin 3) = {0} by decide, show Iio (2:Fin 3) = {0,1} by decide]; /-> ⊢ 2⁻¹ * KK 0 u v - PF (iv 0 0) u v + (2⁻¹ * KK 1 u v - PF (iv 1 1) u v + 49⁻¹ * PF (iv 0 1) u v) + (2⁻¹ * KK 2 u v - PF (iv 2 2) u v + 49⁻¹ * (PF (iv 0 2) u v + PF (iv 1 2) u v)) = … -/ ring
lemma iH (E) : Inv (HH E) := fun i j u v => by
  --> ⊢ HH E (pm (Equiv.swap i j) u) (pm (Equiv.swap i j) v) = HH E u v
  simp only [HH3, KK_p, PF_iv, ip_pm]
  fin_cases i <;> fin_cases j <;> simp [Equiv.swap_apply_def, iv_c (1:Fin 3) 0, iv_c (2:Fin 3) 0, iv_c (2:Fin 3) 1] <;> ring
lemma PS.tt (p : PS B) {a b c : Fn 3} (_ : Nice a) (_ : Nice b) (_ : Nice c) : sn B (a - (2⁻¹:ℝ) • b - (2⁻¹:ℝ) • c) ≤ sn B a + sn B b/2 + sn B c/2 := by
  grw [p.sub (by nice) (by nice), p.sub (by nice) (by nice), p.smul, p.smul]; norm_num; /-> ⊢ sn B a + 1 / 2 * sn B b + 1 / 2 * sn B c ≤ sn B a + sn B b / 2 + sn B c / 2 -/ linarith
lemma PS.T (p : PS B) (a : Nice F) : sn B (TT F) ≤ sn B F + sn B (pm s02 F)/2 + sn B (pm s12 F)/2 := p.tt a (a.pm _) (a.pm _)
lemma PS.hf (p : PS B) (a : Nice F) (b : Nice G) : sn B ((2⁻¹:ℝ) • (F+G)) ≤ (sn B F + sn B G)/2 := by
  rw [p.smul]; norm_num; /-> ⊢ 1 / 2 * sn B (F + G) ≤ (sn B F + sn B G) / 2 -/ linarith [p.add a b]
abbrev nr {N} (u : Fn N) := sn ip u
abbrev gn {N} (i : Fin N) (u : Fn N) := sn (KK i) u
def Fam (g : Fin 3 → Fn 3 → ℝ) := ∀ i j c u, g c (pm (Equiv.swap i j) u) = g (Equiv.swap i j c) u
lemma fG : Fam fun i => sn (KK i) := fun _ _ _ _ => g_pm ..
lemma Fam.s {g} (h : Fam g) (s : pm s01 u = u) : g 1 u = g 0 u := by have := h 0 1 1 u; /-> this : g 1 (pm (Equiv.swap 0 1) u) = g ((Equiv.swap 0 1) 1) u -/ rwa [s] at this
lemma Fam.T {B : Fin 3 → _} (h : Fam fun i => sn (B i)) (p : ∀ i, PS (B i)) (a : Nice F) (s : pm s01 F = F) :
    sn (B 0) (TT F) ≤ 1.5*sn (B 0) F + sn (B 2) F/2 ∧ sn (B 2) (TT F) ≤ sn (B 0) F + sn (B 2) F := by
  have a0 := (p 0).T a; have a2 := (p 2).T a; have e := h.s s
  --> a0 : sn (B 0) (TT F) ≤ sn (B 0) F + sn (B 0) (pm s02 F) / 2 + sn (B 0) (pm s12 F) / 2
  --> a2 : sn (B 2) (TT F) ≤ sn (B 2) F + sn (B 2) (pm s02 F) / 2 + sn (B 2) (pm s12 F) / 2
  --> e : sn (B 1) F = sn (B 0) F
  simp only [Fam] at h e
  --> h : ∀ (i j c : Fin 3) (u : Fn 3), sn (B c) (pm (Equiv.swap i j) u) = sn (B ((Equiv.swap i j) c)) u
  simp [h, Equiv.swap_apply_def] at a0 a2; /-> a0 : sn (B 0) (TT F) ≤ sn (B 0) F + sn (B 2) F / 2 + sn (B 0) F / 2;  a2 : sn (B 2) (TT F) ≤ sn (B 2) F + sn (B 0) F / 2 + sn (B 1) F / 2 -/ constructor <;> linarith
lemma nr_T (a : Nice F) : nr (TT F) ≤ 2*nr F := by have := pip.T a; simp only [nr_pm] at this; /-> this : sn ip (TT F) ≤ sn ip F + sn ip F / 2 + sn ip F / 2 -/ linarith
def W (c : Fin 3) : Fn 3 := fun x => iv c (c+1) x * iv c (c+2) x / (180+14*(‖x (c+1)‖+‖x (c+2)‖))
lemma W0 (c x) : 0 ≤ W c x := by unfold W iv ed; /-> ⊢ 0 ≤ ‖(lin c (c + 1)) x‖⁻¹ * ‖(lin c (c + 2)) x‖⁻¹ / (180 + 14 * (‖x (c + 1)‖ + ‖x (c + 2)‖)) -/ positivity
lemma W_le (c x) : |W c x| ≤ 180⁻¹ * (iv c (c+1) x * iv c (c+2) x) := by
  rw [abs_of_nonneg (W0 ..), W, inv_mul_eq_div]; unfold iv ed; gcongr; simp; /-> ⊢ 0 ≤ ‖x (c + 1)‖ + ‖x (c + 2)‖ -/ positivity
lemma W_pot (c) : Pot (W c) := ((Pot.ivv ..).cm _).mono (by unfold W; fun_prop) fun x _ => W_le c x
lemma pW (c) : PS (PF (W c)) := (W_pot c).ps (W0 c)
abbrev wn (c : Fin 3) (u : Fn 3) := sn (PF (W c)) u
lemma fW : Fam fun c => sn (PF (W c)) := fun i j c u => by
  --> ⊢ (fun c => sn (PF (W c))) c (pm (Equiv.swap i j) u) = (fun c => sn (PF (W c))) ((Equiv.swap i j) c) u
  simp only [sn]; rw [← PF_pm (Equiv.swap i j) _ u]; congr 2; ext x; simp only [pm, W, iv_p, Function.comp]
  --> x : Cf 3
  --> ⊢ iv c (c + 1) x * iv c (c + 2) x / (180 + 14 * (‖x (c + 1)‖ + ‖x (c + 2)‖)) = iv ((Equiv.swap i j) ((Equiv.swap i j) c)) ((Equiv.swap i j) ((Equiv.swap i j) c + 1)) x * iv ((Equiv.swap i j) ((Equiv.swap i j) c)) ((Equiv.swap i j) ((Equiv.swap i j) c + 2)) x / (180 + 14 * (‖x ((Equiv.swap i j) ((Equiv.swap i j) c + 1))‖ + ‖x ((Equiv.swap i j) ((Equiv.swap i j) c + 2))‖))
  fin_cases i <;> fin_cases j <;> fin_cases c <;> simp [Equiv.swap_apply_def] <;> ring
lemma W_h {A B c} (a : Le (iv c (c+1) * u) A) (b : Le (iv c (c+2) * u) B) : PF (W c) u u ≤ A*B/180 := by
  have := (a.cm 180⁻¹ (by norm_num)).cu (U := W c) (a := u) (b := u) b _ fun x _ => ⟨W_le c x, by simp; /-> x : Cf 3;  x✝ : x ∈ Om 3  ⊢ 180⁻¹ * (iv c (c + 1) x * u x) * (iv c (c + 2) x * u x) = 180⁻¹ * (iv c (c + 1) x * iv c (c + 2) x) * (u x * u x) -/ ring⟩
  --> this : |PF (W c) u u| ≤ 180⁻¹ * A * B
  linarith [(abs_le.1 this).2]
lemma W_c (a : Nice u) (c) : wn c u ≤ 0.15*gn c u := sn_le (by linarith [sn0 (KK c) u]) (by nlinarith [W_h (a.hl c _) (a.hl c _), sq_nonneg (gn c u)])
lemma W_l (h : x ∈ Om 3) : |W 0 x| ≤ iv 0 1 x * iv 0 2 x * iv 2 2 x/14 := by
  six h; rw [abs_of_nonneg (W0 ..)]; pw [W]; field_simp; /-> left✝⁴ : 0 < ‖x 0‖;  left✝³ : 0 < ‖x 1‖;  left✝² : 0 < ‖x 2‖;  left✝¹ : 0 < ‖x 0 - x 1‖;  left✝ : 0 < ‖x 0 - x 2‖;  right✝ : 0 < ‖x 1 - x 2‖  ⊢ 14 * ‖x 2‖ ≤ 180 + 14 * (‖x 1‖ + ‖x 2‖) -/ linarith
lemma mm0 (f) : 0 ≤ mm f := sn0 ..
lemma W_leg (a : Nice X) (b : Ob f) : PF (W 0) (tn X f) (tn X f) ≤ 2/7*(gn 0 X*nr X)*(mm f*gn 0 f) := by
  have := ((hardyT a b 1).cm 14⁻¹ (by norm_num)).cu (U := W 0) (a := tn X f) (b := tn X f) ((a.tn b.n).hr 2 0) _ fun x h => ⟨W_l h, by pw []; /-> x : Cf 3;  h : x ∈ Om 3  ⊢ 14⁻¹ * (‖x 0 - x 1‖⁻¹ * (X ![x 0, x 1] * (‖x 2‖⁻¹ * f ![x 2]))) * (‖x 0 - x 2‖⁻¹ * (X ![x 0, x 1] * f ![x 2])) = ‖x 0 - x 1‖⁻¹ * ‖x 0 - x 2‖⁻¹ * ‖x 2‖⁻¹ / 14 * (X ![x 0, x 1] * f ![x 2] * (X ![x 0, x 1] * f ![x 2])) -/ ring⟩
  --> this : |PF (W 0) (tn X f) (tn X f)| ≤ 14⁻¹ * (2 * sn (KK 0) X * mm f) * (2 * sn (KK 2) (tn X f))
  rw [g_t2] at this; /-> this : |PF (W 0) (tn X f) (tn X f)| ≤ 14⁻¹ * (2 * sn (KK 0) X * mm f) * (2 * (sn ip X * sn (KK 0) f)) -/ linarith [(abs_le.1 this).2]
lemma W_ss (b : Ob f) : wn 0 (tn ss f) ≤ 0.2673*mm f ∧ wn 2 (tn ss f) ≤ 0.0746*mm f := by
  have n := (nss.tn b.n).dec
  --> n : Dec (tn ss f)
  have d := nss.dec.tn b.d nss.s fun x h => (iv_sm 0 0 x h).mul (b.n.s x h)
  --> d : Dec (tn ss (iv 0 0 * f))
  have e x : tn ss (iv 0 0 * f) x = iv 2 2 x * tn ss f x := by pw []; /-> ⊢ ss ![x 0, x 1] * (‖x 2‖⁻¹ * f ![x 2]) = ‖x 2‖⁻¹ * (ss ![x 0, x 1] * f ![x 2]) -/ ring
  have m : ∫ x, iv 2 2 x * (iv 2 2 x * (tn ss f x * tn ss f x)) = mm f^2 := by
    rw [mm, ← pip.sq, ← one_mul (ip _ _), ← ss_n, ← ip_tn, ip]; simp only [e]; congr 1; ext; /-> x✝ : Cf 3  ⊢ iv 2 2 x✝ * (iv 2 2 x✝ * (tn ss f x✝ * tn ss f x✝)) = iv 2 2 x✝ * tn ss f x✝ * (iv 2 2 x✝ * tn ss f x✝) -/ ring
  have p : ∀ {u v : Fn 3}, Integrable u → (∀ x, u x = v x) → Integrable v := fun h e => h.congr (.of_forall e)
  have I3 i j k l : Integrable fun x => iv i j x * (iv k l x * (iv 2 2 x * (tn ss f x * tn ss f x))) := p ((Pot.ivv i j k l).int n d) fun x => by rw [e]; /-> i j k l : Fin 3;  x : Cf 3  ⊢ iv i j x * iv k l x * (tn ss f x * (iv 2 2 x * tn ss f x)) = iv i j x * (iv k l x * (iv 2 2 x * (tn ss f x * tn ss f x))) -/ ring
  have I2 i j k l : Integrable fun x => iv i j x * (iv k l x * (tn ss f x * tn ss f x)) := p ((Pot.ivv i j k l).int n n) fun x => by ring
  have I1 i j := (Pot.iv i j).int n n
  --> I1 : ∀ (i j : Fin 3), Integrable (fun x => iv i j x * (tn ss f x * tn ss f x)) volume
  have A := (newt 0 2 (by decide) (I2 0 2 2 2) (I2 ..) (I1 ..) fun x => ⟨‖x 2‖⁻¹*(es (x 1)*f ![x 2]/π)^2, by positivity, fun y => by pw [ss]; ring⟩).2
  --> A : ∫ (x : Cf 3), iv 0 2 x * (iv 2 2 x * (tn ss f x * tn ss f x)) ≤ ∫ (x : Cf 3), iv 2 2 x * (iv 2 2 x * (tn ss f x * tn ss f x))
  have B := (newt 1 0 (by decide) (I3 1 0 0 2) (I3 ..) (I2 ..) fun x => ⟨‖x 0-x 2‖⁻¹*‖x 2‖⁻¹*(es (x 0)*f ![x 2]/π)^2, by positivity, fun y => by pw [ss]; ring⟩).1
  --> B : ∫ (x : Cf 3), iv 1 0 x * (iv 0 2 x * (iv 2 2 x * (tn ss f x * tn ss f x))) ≤ ∫ (x : Cf 3), iv 0 2 x * (iv 2 2 x * (tn ss f x * tn ss f x))
  have C := (newt 1 2 (by decide) (I2 1 2 0 2) (I2 ..) (I1 ..) fun x => ⟨‖x 0-x 2‖⁻¹*(es (x 0)*f ![x 2]/π)^2, by positivity, fun y => by pw [ss]; ring⟩).2
  --> C : ∫ (x : Cf 3), iv 1 2 x * (iv 0 2 x * (tn ss f x * tn ss f x)) ≤ ∫ (x : Cf 3), iv 2 2 x * (iv 0 2 x * (tn ss f x * tn ss f x))
  simp only [fun x => mul_left_comm (iv 2 2 x) (iv 0 2 x)] at C
  --> C : … ≤ ∫ (x : Cf 3), iv 0 2 x * (iv 2 2 x * (tn ss f x * tn ss f x))
  constructor <;> refine sn_le (by linarith [mm0 f]) ?_
  --> ⊢ PF (W 0) (tn ss f) (tn ss f) ≤ (0.2673 * mm f) ^ 2
  · refine (integral_mono_ae ((W_pot 0).int n n) ((I3 1 0 0 2).div_const 14) (omA.mono fun x h => ?_)).trans (by rw [integral_div]; /-> ⊢ (∫ (a : Cf 3), iv 1 0 a * (iv 0 2 a * (iv 2 2 a * (tn ss f a * tn ss f a)))) / 14 ≤ (0.2673 * mm f) ^ 2 -/ linarith [sq_nonneg (mm f)])
    --> x : Cf 3;  h : x ∈ Om 3
    --> ⊢ (fun x => W 0 x * (tn ss f x * tn ss f x)) x ≤ (fun x => iv 1 0 x * (iv 0 2 x * (iv 2 2 x * (tn ss f x * tn ss f x))) / 14) x
    simp only [iv_c (1:Fin 3) 0]; /-> ⊢ W 0 x * (tn ss f x * tn ss f x) ≤ iv 0 1 x * (iv 0 2 x * (iv 2 2 x * (tn ss f x * tn ss f x))) / 14 -/ linarith [mul_le_mul_of_nonneg_right (abs_le.1 (W_l h)).2 (mul_self_nonneg (tn ss f x))]
  --> ⊢ PF (W 2) (tn ss f) (tn ss f) ≤ (746e-4 * mm f) ^ 2
  · refine (integral_mono ((W_pot 2).int n n) ((I2 1 2 0 2).div_const 180) fun x => ?_).trans (by rw [integral_div]; /-> ⊢ (∫ (a : Cf 3), iv 1 2 a * (iv 0 2 a * (tn ss f a * tn ss f a))) / 180 ≤ (746e-4 * mm f) ^ 2 -/ linarith [sq_nonneg (mm f)])
    --> x : Cf 3  ⊢ W 2 x * (tn ss f x * tn ss f x) ≤ iv 1 2 x * (iv 0 2 x * (tn ss f x * tn ss f x)) / 180
    have := mul_le_mul_of_nonneg_right (abs_le.1 (W_le 2 x)).2 (mul_self_nonneg (tn ss f x))
    --> this : W 2 x * (tn ss f x * tn ss f x) ≤ 180⁻¹ * (iv 2 (2 + 1) x * iv 2 (2 + 2) x) * (tn ss f x * tn ss f x)
    simp only [iv_c (2:Fin 3), Fin.reduceAdd] at this ⊢; /-> this : W 2 x * (tn ss f x * tn ss f x) ≤ 180⁻¹ * (iv 0 2 x * iv 1 2 x) * (tn ss f x * tn ss f x) -/ linarith
def M3 : Fn 3 := fun x => (iv 0 1 x+iv 0 2 x+iv 1 2 x)/(3+RR x)
lemma M30 (x) : 0 ≤ M3 x := by unfold M3 iv ed RR; /-> ⊢ 0 ≤ (‖(lin 0 1) x‖⁻¹ + ‖(lin 0 2) x‖⁻¹ + ‖(lin 1 2) x‖⁻¹) / (3 + ∑ i, ‖x i‖) -/ positivity
lemma M3_le (x) {t} (p : 0 < t) (h : t ≤ 3+RR x) (a : ℝ) : M3 x^2*(a*a) ≤ ((iv 0 1 x+iv 0 2 x+iv 1 2 x)/t*a)^2 := by
  rw [mul_pow, ← pow_two]; have := M30 x; gcongr; unfold M3 iv ed; /-> this : 0 ≤ M3 x  ⊢ (‖(lin 0 1) x‖⁻¹ + ‖(lin 0 2) x‖⁻¹ + ‖(lin 1 2) x‖⁻¹) / (3 + RR x) ≤ (‖(lin 0 1) x‖⁻¹ + ‖(lin 0 2) x‖⁻¹ + ‖(lin 1 2) x‖⁻¹) / t -/ gcongr
lemma M3_pot : Pot fun x => M3 x^2 := (((Pot.iv2 0 1).add (.iv2 0 2)).add (.iv2 1 2)).mono (by unfold M3; fun_prop) fun x _ => by
  --> ⊢ |M3 x ^ 2| ≤ iv 0 1 x ^ 2 + iv 0 2 x ^ 2 + iv 1 2 x ^ 2
  rw [abs_sq]; have := M3_le x (t := 3) (by norm_num) (by linarith [RR0 x]) 1
  --> this : M3 x ^ 2 * (1 * 1) ≤ ((iv 0 1 x + iv 0 2 x + iv 1 2 x) / 3 * 1) ^ 2
  --> ⊢ M3 x ^ 2 ≤ iv 0 1 x ^ 2 + iv 0 2 x ^ 2 + iv 1 2 x ^ 2
  nlinarith [sq_nonneg (iv 0 1 x-iv 0 2 x), sq_nonneg (iv 0 1 x-iv 1 2 x), sq_nonneg (iv 1 2 x-iv 0 2 x), sq_nonneg (M3 x)]
abbrev N3 := PF fun x => M3 x^2
lemma p3 : PS N3 := M3_pot.ps fun _ => sq_nonneg _
lemma N3_w (s : Sp w) : sn N3 w ≤ 2*gn 0 w := by
  have c := s.n.hl 1 2; rw [fG.s s.s] at c
  --> c : Le (iv 1 2 * w) (2 * sn (KK 0) w)
  have p : (0:ℝ) ≤ 3⁻¹ := by norm_num
  refine (le3 (fun _ => sq_nonneg _) ((s.n.hl 0 1).cm _ p) ((s.n.hl 0 2).cm _ p) (c.cm _ p) fun x _ => ?_).trans_eq (by ring)
  --> x : Cf 3;  x✝ : x ∈ Om 3
  --> ⊢ M3 x ^ 2 * (w x * w x) ≤ ((3⁻¹ • (iv 0 1 * w)) x + (3⁻¹ • (iv 0 2 * w)) x + (3⁻¹ • (iv 1 2 * w)) x) ^ 2
  exact (M3_le x (t := 3) (by norm_num) (by linarith [RR0 x]) _).trans_eq (by simp; /-> ⊢ ((iv 0 1 x + iv 0 2 x + iv 1 2 x) / 3 * w x) ^ 2 = (3⁻¹ * (iv 0 1 x * w x) + 3⁻¹ * (iv 0 2 x * w x) + 3⁻¹ * (iv 1 2 x * w x)) ^ 2 -/ ring)
lemma sw_p (s : pm sw X = X) (a b) : X ![a,b] = X ![b,a] := by simpa [pm] using congrFun s ![b,a]
lemma N3_T (a : Nice X) (s : pm sw X = X) (b : Ob f) : sn N3 (TT (tn X f)) ≤ 12*gn 0 X*mm f := by
  have A : sn N3 (tn X f) ≤ _ := le3 (fun _ => sq_nonneg _) (hardyT a b 1) (hardyT a b 2) ((hardyT a b 2).pm s01) fun x h =>
    (M3_le x (om_n h 2) (by linarith [le_RR x 2]) _).trans_eq (by pw [sw_p s (x 1) (x 0)]; /-> x : Cf 3;  h : x ∈ Om 3  ⊢ ((‖x 0 - x 1‖⁻¹ + ‖x 0 - x 2‖⁻¹ + ‖x 1 - x 2‖⁻¹) / ‖x 2‖ * (X ![x 0, x 1] * f ![x 2])) ^ 2 = (‖x 0 - x 1‖⁻¹ * (X ![x 0, x 1] * (‖x 2‖⁻¹ * f ![x 2])) + ‖x 0 - x 2‖⁻¹ * (X ![x 0, x 1] * (‖x 2‖⁻¹ * f ![x 2])) + ‖x 1 - x 2‖⁻¹ * (X ![x 0, x 1] * (‖x 2‖⁻¹ * f ![x 2]))) ^ 2 -/ ring)
  --> A : sn N3 (tn X f) ≤ 3 * (2 * sn (KK 0) X * mm f)
  have e σ u (h : σ = s02 ∨ σ = s12) : sn N3 (pm σ u) = sn N3 u := by
    simp only [sn, N3]; rw [← PF_pm σ _ u]; congr 2; ext x; simp only [pm, M3, RR_p]; /-> x : Cf 3  ⊢ ((iv 0 1 x + iv 0 2 x + iv 1 2 x) / (3 + RR x)) ^ 2 = ((iv 0 1 (x ∘ ⇑σ) + iv 0 2 (x ∘ ⇑σ) + iv 1 2 (x ∘ ⇑σ)) / (3 + RR x)) ^ 2 -/ rcases h with rfl|rfl <;> pw [] <;> ring
  linarith [p3.T (a.tn b.n), e s02 (tn X f) (.inl rfl), e s12 (tn X f) (.inr rfl)]
def b2 (e : ℝ) (u v : Fn 3) := 2⁻¹*KK 2 u v - 47/49*PF (iv 2 2) u v - e*ip u v
def b1 (e : ℝ) (u v : Fn 1) := 2⁻¹*KK 0 u v - 47/49*PF (iv 0 0) u v - e*ip u v
lemma bb2 (e) : Bil (b2 e) := ((((gK 2).cm _).sub ((Pot.iv 2 2).good.cm _)).sub (gip.cm e)).1
lemma b2_tn (e X Y f g) : b2 e (tn X f) (tn Y g) = ip X Y * b1 e f g := by
  have : PF (iv 2 2) (tn X f) (tn Y g) = ip X Y * PF (iv 0 0) f g := by simp only [PF, ip, ← int_tn]; congr 1; ext; pw []; /-> x✝ : Cf 3  ⊢ ‖x✝ 2‖⁻¹ * (X ![x✝ 0, x✝ 1] * f ![x✝ 2] * (Y ![x✝ 0, x✝ 1] * g ![x✝ 2])) = X ![x✝ 0, x✝ 1] * Y ![x✝ 0, x✝ 1] * (‖x✝ 2‖⁻¹ * (f ![x✝ 2] * g ![x✝ 2])) -/ ring
  simp only [b2, b1, K_t2, ip_tn, this]; /-> ⊢ 2⁻¹ * (ip X Y * KK 0 f g) - 47 / 49 * (ip X Y * PF (iv 0 0) f g) - e * (ip X Y * ip f g) = ip X Y * (2⁻¹ * KK 0 f g - 47 / 49 * PF (iv 0 0) f g - e * ip f g) -/ ring
lemma b2_fl (e) (i : Fin 3) (a : ∀ x, u (fl i x) = 1 * u x) (b : ∀ x, v (fl i x) = -1 * v x) : b2 e u v = 0 := by
  have z x : iv 2 2 (fl i x) = iv 2 2 x := by fin_cases i <;> pw [fl]
  rw [b2, K_fl i 2 a b, PF, ip, int_fl i, int_fl i] <;> simp [a, b, z]
@[simp] lemma es_n (y) : es (-y) = es y := by simp [es]
lemma b2_T (e) (a : Nice X) (b : Nice Y) (o : Ob f) (h : X = ss ∨ Y = ss) : b2 e (tn X f) (TT (tn Y f)) = ip X Y * b1 e f f := by
  have := o.n; unfold TT; bil (bb2 e); rw [b2_tn]
  --> this : Nice f
  --> ⊢ ip X Y * b1 e f f - 2⁻¹ * b2 e (tn X f) (pm s02 (tn Y f)) - 2⁻¹ * b2 e (tn X f) (pm s12 (tn Y f)) = ip X Y * b1 e f f
  rcases h with rfl|rfl
  --> a : Nice ss
  --> ⊢ ip ss Y * b1 e f f - 2⁻¹ * b2 e (tn ss f) (pm s02 (tn Y f)) - 2⁻¹ * b2 e (tn ss f) (pm s12 (tn Y f)) = ip ss Y * b1 e f f
  · rw [b2_fl e 0, b2_fl e 1] <;> pw [fl, ss, o.o]
  --> b : Nice ss
  --> ⊢ ip X ss * b1 e f f - 2⁻¹ * b2 e (tn X f) (pm s02 (tn ss f)) - 2⁻¹ * b2 e (tn X f) (pm s12 (tn ss f)) = ip X ss * b1 e f f
  · rw [(bb2 e).c, b2_fl e 2, (bb2 e).c, b2_fl e 2] <;> pw [fl, ss, o.o]
def S0 : Fn 3 := fun x => iv 0 2 x - iv 2 2 x
lemma S0_pot : Pot S0 := (Pot.iv ..).sub (.iv ..)
lemma S0_le (h : x ∈ Om 3) : |S0 x| ≤ ‖x 0‖/(‖x 0-x 2‖*‖x 2‖) := by
  six h; have := norm_sub_le (x 0) (x 2); have := norm_le_insert (x 0) (x 2)
  --> left✝⁴ : 0 < ‖x 0‖;  left✝³ : 0 < ‖x 1‖;  left✝² : 0 < ‖x 2‖;  left✝¹ : 0 < ‖x 0 - x 1‖
  --> left✝ : 0 < ‖x 0 - x 2‖;  right✝ : 0 < ‖x 1 - x 2‖;  this✝ : ‖x 0 - x 2‖ ≤ ‖x 0‖ + ‖x 2‖
  --> this : ‖x 2‖ ≤ ‖x 0‖ + ‖x 0 - x 2‖
  rw [abs_le]; /-> ⊢ -(‖x 0‖ / (‖x 0 - x 2‖ * ‖x 2‖)) ≤ S0 x ∧ S0 x ≤ ‖x 0‖ / (‖x 0 - x 2‖ * ‖x 2‖) -/ constructor <;> pw [S0] <;> field_simp <;> linarith
def h1 {N} (i : Fin N) (u v : Fn N) := 2⁻¹*KK i u v - PF (iv i i) u v
def rn {N} (i : Fin N) : Fn N := fun x => ‖x i‖
structure Core (P ρ : Fn 2) (Ec : ℝ) : Prop where
  v : VN P
  s : pm sw P = P
  o : ip ss P = 1
  ro : ip ρ ss = 0
  res : ∀ {f}, Nice f → Res (tn ρ f)
  eq : ∀ {f v}, Nice f → Nice v → h1 0 (tn P f) v + h1 1 (tn P f) v + PF (iv 0 1) (tn P f) v/49 - Ec*ip (tn P f) v = ip (tn ρ f) v
  rl : Le (ed 0 1 * ρ) 8e-9
  e : Ec ≤ -0.9873
  c0 : nr (P-ss) ≤ 0.0102
  c1 : gn 0 (P-ss) ≤ 0.013
  p0 : nr P ≤ 1.001
  p1 : gn 0 P ≤ 1
  p2 : nr (rn 0 * P) ≤ 1.75
  p3 : gn 0 (rn 0 * P) ≤ 1.01
  p4 : gn 0 (rn 0 * (rn 0 * P)) ≤ 2.15
  p5 : gn 0 (rn 1 * (rn 0 * P)) ≤ 1.76
variable {P ρ : Fn 2} {Ec e : ℝ} (C : Core P ρ Ec)
include C
lemma Core.cs : pm sw (P-ss) = P-ss := by rw [pm_sub, C.s, ss_s]
lemma Core.split (a : Nice f) (s : Sp v) (e) : HH (Ec+e) (tn P f) v = ip (tn ρ f) v + b2 e (tn P f) v + 2/49*PF S0 (tn P f) v := by
  have := PF_iv s01 1 2 (tn P f) v
  --> this : PF (iv 1 2) (pm s01 (tn P f)) (pm s01 v) = PF (iv ((Equiv.symm s01) 1) ((Equiv.symm s01) 2)) (tn P f) v
  rw [tn_sy C.s, s.s] at this
  --> this : PF (iv 1 2) (tn P f) v = PF (iv ((Equiv.symm s01) 1) ((Equiv.symm s01) 2)) (tn P f) v
  unfold S0; rw [← C.eq a s.n, HH3, PF_sub (.iv ..) (.iv ..) (C.v.nice.tn a) s.n, this]; simp [h1, b2, Equiv.swap_apply_def]; ring
lemma Core.rho (a : Nice g) (b : Nice v) : |ip (tn ρ g) v| ≤ 8e-9*nr g*(2*gn 0 v) :=
  (C.rl.tn a.dec.le).ce (b.hl 0 1) fun x h => by six h; pw []; /-> left✝⁴ : 0 < ‖x 0‖;  left✝³ : 0 < ‖x 1‖;  left✝² : 0 < ‖x 2‖;  left✝¹ : 0 < ‖x 0 - x 1‖;  left✝ : 0 < ‖x 0 - x 2‖;  right✝ : 0 < ‖x 1 - x 2‖  ⊢ ρ ![x 0, x 1] * g ![x 2] * v x = ‖x 0 - x 1‖ * ρ ![x 0, x 1] * g ![x 2] * (‖x 0 - x 1‖⁻¹ * v x) -/ fs
lemma Core.rT (a : Ob g) (b : Nice F) : ip (tn ρ g) (TT F) = ip (tn ρ g) F - ip (tn ρ g) (pm s02 F)/2 - ip (tn ρ g) (pm s12 F)/2 := by
  have r := @C.res g a.n
  --> r : Res (tn ρ g)
  simp only [ip, ← integral_div]; rw [← integral_sub (r b) ((r (b.pm _)).div_const _), ← integral_sub (by exact (r b).sub ((r (b.pm _)).div_const _)) ((r (b.pm _)).div_const _)]
  --> ⊢ ∫ (x : Cf 3), tn ρ g x * TT F x = ∫ (a : Cf 3), tn ρ g a * F a - tn ρ g a * pm s02 F a / 2 - tn ρ g a * pm s12 F a / 2 ∂volume
  congr 1; ext; simp [TT]; /-> x✝ : Cf 3  ⊢ tn ρ g x✝ * (F x✝ - 2⁻¹ * pm s02 F x✝ - 2⁻¹ * pm s12 F x✝) = tn ρ g x✝ * F x✝ - tn ρ g x✝ * pm s02 F x✝ / 2 - tn ρ g x✝ * pm s12 F x✝ / 2 -/ ring
lemma Core.rA (a : Ob g) (b : Nice u) (c : Nice v) : ip (tn ρ g) (u+v) = ip (tn ρ g) u + ip (tn ρ g) v := by
  simp only [ip, Pi.add_apply, mul_add]; /-> ⊢ ∫ (x : Cf 3), tn ρ g x * u x + tn ρ g x * v x = (∫ (x : Cf 3), tn ρ g x * u x) + ∫ (x : Cf 3), tn ρ g x * v x -/ exact integral_add (C.res a.n b) (C.res a.n c)
omit C in lemma T_dec (P f) : TT (tn P f) = TT (tn ss f) + TT (tn (P-ss) f) := by rw [← TT_add, ← tn_add]; /-> ⊢ TT (tn P f) = TT (tn (ss + (P - ss)) f) -/ simp
lemma Core.rP (a : Ob g) (b : Nice f) : ip (tn ρ g) (TT (tn P f)) = ip (tn ρ g) (TT (tn (P-ss) f)) := by
  have := C.v.nice
  --> this : Nice P
  rw [T_dec, C.rA a (by nice) (by nice), add_eq_right, C.rT a (by nice), ip_tn, C.ro]; unfold ip
  --> ⊢ (0 * ∫ (x : Cf 1), g x * f x) - (∫ (x : Cf 3), tn ρ g x * pm s02 (tn ss f) x) / 2 - (∫ (x : Cf 3), tn ρ g x * pm s12 (tn ss f) x) / 2 = 0
  rw [int_fl (2:Fin 3), int_fl (2:Fin 3)] <;> pw [fl, ss, a.o]
lemma Core.tb (b : Nice f) : nr (TT (tn (P-ss) f)) ≤ 0.0204*nr f ∧ gn 0 (TT (tn (P-ss) f)) ≤ 0.0195*nr f+0.0051*gn 0 f ∧ gn 2 (TT (tn (P-ss) f)) ≤ 0.013*nr f+0.0102*gn 0 f := by
  have n := (C.v.nice.sub nss).tn b
  --> n : Nice (tn (P - ss) f)
  have A := fG.T pK n (tn_sy C.cs f); have B := nr_T n
  --> A : sn (KK 0) (TT (tn (P - ss) f)) ≤ 1.5 * sn (KK 0) (tn (P - ss) f) + sn (KK 2) (tn (P - ss) f) / 2 ∧ sn (KK 2) (TT (tn (P - ss) f)) ≤ sn (KK 0) (tn (P - ss) f) + sn (KK 2) (tn (P - ss) f)
  --> B : nr (TT (tn (P - ss) f)) ≤ 2 * nr (tn (P - ss) f)
  simp only [nr, g_t0, g_t2, nr_tn] at A B
  --> A : sn (KK 0) (TT (tn (P - ss) f)) ≤ 1.5 * (sn (KK 0) (P - ss) * sn ip f) + sn ip (P - ss) * sn (KK 0) f / 2 ∧ sn (KK 2) (TT (tn (P - ss) f)) ≤ sn (KK 0) (P - ss) * sn ip f + sn ip (P - ss) * sn (KK 0) f
  --> B : sn ip (TT (tn (P - ss) f)) ≤ 2 * (sn ip (P - ss) * sn ip f)
  have := mul_le_mul_of_nonneg_right C.c0 (sn0 ip f); have := mul_le_mul_of_nonneg_right C.c0 (sn0 (KK 0) f); have := mul_le_mul_of_nonneg_right C.c1 (sn0 ip f)
  --> this✝¹ : nr (P - ss) * sn ip f ≤ 102e-4 * sn ip f
  --> this✝ : nr (P - ss) * sn (KK 0) f ≤ 102e-4 * sn (KK 0) f
  --> this : gn 0 (P - ss) * sn ip f ≤ 13e-3 * sn ip f
  refine ⟨?_, ?_, ?_⟩ <;> linarith [A.1, A.2]
lemma Core.rho2 (a : Ob g) (b : Nice f) (c : Nice w) : |ip (tn ρ g) (TT (tn P f) + w)| ≤ 16e-9*nr g*(0.0195*nr f+0.0051*gn 0 f+gn 0 w) := by
  have := C.v.nice
  --> this : Nice P
  rw [C.rA a (by nice) c, C.rP a b]
  --> ⊢ |ip (tn ρ g) (TT (tn (P - ss) f)) + ip (tn ρ g) w| ≤ 16e-9 * nr g * (195e-4 * nr f + 51e-4 * gn 0 f + gn 0 w)
  linarith [ale (C.rho (v := TT (tn (P-ss) f)) a.n (by nice)) (C.rho a.n c), mul_le_mul_of_nonneg_left (C.tb b).2.1 (sn0 ip g)]
lemma Core.bc (o : Ob f) (b : Nice v) (he : |e| ≤ 0.001) {p q} (hp : gn 2 v ≤ p) (hq : nr v ≤ q) : |b2 e (tn (P-ss) f) v| ≤ 0.0051*gn 0 f*p + (0.0102*47/49*mm f+1.02e-5*nr f)*q := by
  have n := C.v.nice.sub nss
  --> n : Nice (P - ss)
  have A := (pK 2).cs (n.tn o.n) b
  --> A : |KK 2 (tn (P - ss) f) v| ≤ sn (KK 2) (tn (P - ss) f) * sn (KK 2) v
  rw [g_t2] at A
  --> A : |KK 2 (tn (P - ss) f) v| ≤ sn ip (P - ss) * sn (KK 0) f * sn (KK 2) v
  replace A := A.trans (mul_le_mul (mul_le_mul_of_nonneg_right C.c0 (sn0 ..)) hp (sn0 ..) (by linarith [sn0 (KK 0) f]))
  --> A : |KK 2 (tn (P - ss) f) v| ≤ 102e-4 * sn (KK 0) f * p
  have B : |PF (iv 2 2) (tn (P-ss) f) v| ≤ _ := ((n.le C.c0).tn o.le).ce (b.le hq) fun x _ => by pw []; /-> x : Cf 3;  x✝ : x ∈ Om 3  ⊢ ‖x 2‖⁻¹ * ((P ![x 0, x 1] - ss ![x 0, x 1]) * f ![x 2] * v x) = (P ![x 0, x 1] - ss ![x 0, x 1]) * (‖x 2‖⁻¹ * f ![x 2]) * v x -/ ring
  --> B : |PF (iv 2 2) (tn (P - ss) f) v| ≤ 102e-4 * mm f * q
  have D : |ip (tn (P-ss) f) v| ≤ _ := ((n.le C.c0).tn o.n.dec.le).ce (b.le hq) fun x _ => rfl
  --> D : |ip (tn (P - ss) f) v| ≤ 102e-4 * sn ip f * q
  have D := mle he D
  --> D : |e * ip (tn (P - ss) f) v| ≤ 1e-3 * (102e-4 * sn ip f * q)
  rw [b2]; rw [abs_le] at A B D ⊢; constructor <;> linarith [A.1, A.2, B.1, B.2, D.1, D.2]
lemma Core.sb (o : Ob f) (b : Nice w) : |PF S0 (tn P f) w| ≤ 2.02*mm f*nr w ∧ -5.67*mm f^2 ≤ PF S0 (tn P f) (TT (tn P f)) ∧ PF S0 (tn P f) (TT (tn P f)) ≤ 9.62*mm f^2 := by
  have n := C.v.nice; have nf := o.n
  --> n : Nice P;  nf : Nice f
  have k {X A} (a : Nice X) (h : gn 0 X ≤ A) := (hardyT a o 2).to (B := 2*A*mm f) (by have := mm0 f; /-> X : Fn 2;  A : ℝ;  a : Nice X;  h : gn 0 X ≤ A;  this : 0 ≤ mm f  ⊢ 2 * sn (KK 0) X * mm f ≤ 2 * A * mm f -/ gcongr)
  --> k : ∀ {X : Fn 2} {A : ℝ}, Nice X → gn 0 X ≤ A → Le (iv 0 2 * tn X (iv 0 0 * f)) (2 * A * mm f)
  have n1 : Nice (rn 0 * P) := C.v (.nm 0)
  have n2 i : Nice (rn i * (rn 0 * P)) := by rw [← mul_assoc]; /-> ⊢ Nice (rn i * rn 0 * P) -/ exact C.v ((Tame.nm i).mul (.nm 0))
  have l0 := (n.le C.p0).tn o.le; have l1 := (n1.le C.p2).tn o.le
  --> l0 : Le (tn P (iv 0 0 * f)) (1.001 * mm f);  l1 : Le (tn (rn 0 * P) (iv 0 0 * f)) (1.75 * mm f)
  refine ⟨((k n1 C.p3).cu b.dec.le _ fun x h => ⟨S0_le h, by pw [rn]; ring⟩).trans_eq (by ring), ?_⟩
  --> ⊢ -5.67 * mm f ^ 2 ≤ PF S0 (tn P f) (TT (tn P f)) ∧ PF S0 (tn P f) (TT (tn P f)) ≤ 9.62 * mm f ^ 2
  have A : |PF S0 (tn P f) (pm s02 (tn P f))| ≤ _ := (k (n2 0) C.p4).cu (l0.pm s02) _ fun x h => ⟨S0_le h, by six h; pw [rn]; /-> x : Cf 3;  h : x ∈ Om 3;  left✝⁴ : 0 < ‖x 0‖;  left✝³ : 0 < ‖x 1‖;  left✝² : 0 < ‖x 2‖;  left✝¹ : 0 < ‖x 0 - x 1‖;  left✝ : 0 < ‖x 0 - x 2‖;  right✝ : 0 < ‖x 1 - x 2‖  ⊢ ‖x 0 - x 2‖⁻¹ * (‖x 0‖ * (‖x 0‖ * P ![x 0, x 1]) * (‖x 2‖⁻¹ * f ![x 2])) * (P ![x 2, x 1] * (‖x 0‖⁻¹ * f ![x 0])) = ‖x 0‖ / (‖x 0 - x 2‖ * ‖x 2‖) * (P ![x 0, x 1] * f ![x 2] * (P ![x 2, x 1] * f ![x 0])) -/ fs⟩
  --> A : |PF S0 (tn P f) (pm s02 (tn P f))| ≤ 2 * 2.15 * mm f * (1.001 * mm f)
  have B : |PF S0 (tn P f) (pm s12 (tn P f))| ≤ _ := (k (n2 1) C.p5).cu (l0.pm s12) _ fun x h => ⟨S0_le h, by six h; pw [rn]; /-> x : Cf 3;  h : x ∈ Om 3;  left✝⁴ : 0 < ‖x 0‖;  left✝³ : 0 < ‖x 1‖;  left✝² : 0 < ‖x 2‖;  left✝¹ : 0 < ‖x 0 - x 1‖;  left✝ : 0 < ‖x 0 - x 2‖;  right✝ : 0 < ‖x 1 - x 2‖  ⊢ ‖x 0 - x 2‖⁻¹ * (‖x 1‖ * (‖x 0‖ * P ![x 0, x 1]) * (‖x 2‖⁻¹ * f ![x 2])) * (P ![x 0, x 2] * (‖x 1‖⁻¹ * f ![x 1])) = ‖x 0‖ / (‖x 0 - x 2‖ * ‖x 2‖) * (P ![x 0, x 1] * f ![x 2] * (P ![x 0, x 2] * f ![x 1])) -/ fs⟩
  --> B : |PF S0 (tn P f) (pm s12 (tn P f))| ≤ 2 * 1.76 * mm f * (1.001 * mm f)
  have I := S0_pot.ni (n.tn nf) (n.tn nf)
  --> I : Integrable (fun x => S0 x * (tn P f x * tn P f x)) volume
  have D := (l1.cs l0 (F := fun x => min 0 (S0 x*(tn P f x*tn P f x))) fun x h => by
    --> x : Cf 3;  h : x ∈ Om 3
    --> ⊢ |min 0 (S0 x * (tn P f x * tn P f x))| ≤ |tn (rn 0 * P) (iv 0 0 * f) x * tn P (iv 0 0 * f) x|
    refine le_trans ?_ (le_abs_self _)
    --> ⊢ |min 0 (S0 x * (tn P f x * tn P f x))| ≤ tn (rn 0 * P) (iv 0 0 * f) x * tn P (iv 0 0 * f) x
    have : -(‖x 0‖/‖x 2‖^2) ≤ S0 x := by
      six h; have := norm_sub_le (x 0) (x 2); pw [S0]; field_simp; /-> left✝⁴ : 0 < ‖x 0‖;  left✝³ : 0 < ‖x 1‖;  left✝² : 0 < ‖x 2‖;  left✝¹ : 0 < ‖x 0 - x 1‖;  left✝ : 0 < ‖x 0 - x 2‖;  right✝ : 0 < ‖x 1 - x 2‖;  this : ‖x 0 - x 2‖ ≤ ‖x 0‖ + ‖x 2‖  ⊢ ‖x 2‖ * ‖x 0 - x 2‖ ≤ ‖x 2‖ ^ 2 + ‖x 0 - x 2‖ * ‖x 0‖ -/ rcases le_total ‖x 0-x 2‖ ‖x 2‖ with h|h <;> nlinarith
    rw [show tn (rn 0*P) (iv 0 0*f) x * tn P (iv 0 0*f) x = ‖x 0‖/‖x 2‖^2*(tn P f x)^2 by pw [rn]; ring, abs_of_nonpos (min_le_left ..), neg_le]
    --> ⊢ -(‖x 0‖ / ‖x 2‖ ^ 2 * tn P f x ^ 2) ≤ min 0 (S0 x * (tn P f x * tn P f x))
    exact le_min (neg_nonpos.2 (by positivity)) (by linarith [mul_le_mul_of_nonneg_right this (mul_self_nonneg (tn P f x))]))
  --> D : |∫ (x : Cf 3), min 0 (S0 x * (tn P f x * tn P f x))| ≤ 1.75 * mm f * (1.001 * mm f)
  have D' : ∫ x, min 0 (S0 x*(tn P f x*tn P f x)) ≤ PF S0 (tn P f) (tn P f) := integral_mono ((integrable_zero ..).inf I) I fun x => min_le_right ..
  have U : PF S0 (tn P f) (tn P f) ≤ _ := integral_mono_ae I (((l0.1.add l1.1).add ((k n1 C.p3).1.const_mul 0.4))) (omA.mono fun x h => by
    --> x : Cf 3;  h : x ∈ Om 3
    --> ⊢ (fun x => S0 x * (tn P f x * tn P f x)) x ≤ (((fun x => tn P (iv 0 0 * f) x * tn P (iv 0 0 * f) x) + fun x => tn (rn 0 * P) (iv 0 0 * f) x * tn (rn 0 * P) (iv 0 0 * f) x) + fun x => 0.4 * ((iv 0 2 * tn (rn 0 * P) (iv 0 0 * f)) x * (iv 0 2 * tn (rn 0 * P) (iv 0 0 * f)) x)) x
    have : S0 x ≤ (1+‖x 0‖^2+0.4*(‖x 0‖/‖x 0-x 2‖)^2)/‖x 2‖^2 := by
      six h; have t := norm_le_insert (x 0) (x 2)
      --> left✝⁴ : 0 < ‖x 0‖;  left✝³ : 0 < ‖x 1‖;  left✝² : 0 < ‖x 2‖;  left✝¹ : 0 < ‖x 0 - x 1‖
      --> left✝ : 0 < ‖x 0 - x 2‖;  right✝ : 0 < ‖x 1 - x 2‖;  t : ‖x 2‖ ≤ ‖x 0‖ + ‖x 0 - x 2‖
      refine le_trans ?_ (?_ : (‖x 0‖+‖x 0‖*(‖x 0‖/‖x 0-x 2‖))/‖x 2‖^2 ≤ _)
      --> ⊢ S0 x ≤ (‖x 0‖ + ‖x 0‖ * (‖x 0‖ / ‖x 0 - x 2‖)) / ‖x 2‖ ^ 2
      · refine (abs_le.1 (S0_le h)).2.trans ?_; field_simp; /-> ⊢ ‖x 2‖ ≤ ‖x 0 - x 2‖ + ‖x 0‖ -/ linarith
      --> ⊢ (‖x 0‖ + ‖x 0‖ * (‖x 0‖ / ‖x 0 - x 2‖)) / ‖x 2‖ ^ 2 ≤ …
      · gcongr ?_/_; /-> ⊢ ‖x 0‖ + ‖x 0‖ * (‖x 0‖ / ‖x 0 - x 2‖) ≤ 1 + ‖x 0‖ ^ 2 + 0.4 * (‖x 0‖ / ‖x 0 - x 2‖) ^ 2 -/ nlinarith [sq_nonneg (‖x 0‖-2), sq_nonneg (‖x 0‖-0.8*(‖x 0‖/‖x 0-x 2‖)), sq_nonneg ‖x 0‖]
    exact (mul_le_mul_of_nonneg_right this (mul_self_nonneg _)).trans_eq (by pw [rn]; ring))
  --> U : PF S0 (tn P f) (tn P f) ≤ ∫ (x : Cf 3), (((fun x => tn P (iv 0 0 * f) x * tn P (iv 0 0 * f) x) + fun x => tn (rn 0 * P) (iv 0 0 * f) x * tn (rn 0 * P) (iv 0 0 * f) x) + fun x => 0.4 * ((iv 0 2 * tn (rn 0 * P) (iv 0 0 * f)) x * (iv 0 2 * tn (rn 0 * P) (iv 0 0 * f)) x)) x
  rw [integral_add' (l0.1.add l1.1) ((k n1 C.p3).1.const_mul _), integral_add' l0.1 l1.1, integral_const_mul] at U
  --> U : PF S0 (tn P f) (tn P f) ≤ ((∫ (a : Cf 3), tn P (iv 0 0 * f) a * tn P (iv 0 0 * f) a) + ∫ (a : Cf 3), tn (rn 0 * P) (iv 0 0 * f) a * tn (rn 0 * P) (iv 0 0 * f) a) + 0.4 * ∫ (a : Cf 3), … a * … a
  unfold TT; bil S0_pot.bil; rw [abs_le] at A B D
  --> A : -(2 * 2.15 * mm f * (1.001 * mm f)) ≤ PF S0 (tn P f) (pm s02 (tn P f)) ∧ PF S0 (tn P f) (pm s02 (tn P f)) ≤ 2 * 2.15 * mm f * (1.001 * mm f)
  --> B : -(2 * 1.76 * mm f * (1.001 * mm f)) ≤ PF S0 (tn P f) (pm s12 (tn P f)) ∧ PF S0 (tn P f) (pm s12 (tn P f)) ≤ 2 * 1.76 * mm f * (1.001 * mm f)
  --> D : -(1.75 * mm f * (1.001 * mm f)) ≤ … ∧ ∫ (x : Cf 3), min 0 (S0 x * (tn P f x * tn P f x)) ≤ 1.75 * mm f * (1.001 * mm f)
  --> ⊢ -5.67 * mm f ^ 2 ≤ PF S0 (tn P f) (tn P f) - 2⁻¹ * PF S0 (tn P f) (pm s02 (tn P f)) - 2⁻¹ * PF S0 (tn P f) (pm s12 (tn P f)) ∧ PF S0 (tn P f) (tn P f) - 2⁻¹ * PF S0 (tn P f) (pm s02 (tn P f)) - 2⁻¹ * PF S0 (tn P f) (pm s12 (tn P f)) ≤ 9.62 * mm f ^ 2
  constructor <;> linarith [A.1, A.2, B.1, B.2, D.1, l0.sq, l1.sq, (k n1 C.p3).sq, sq_nonneg (mm f)]
def Wf (r : Fn 3) (u v : Fn 3) := 0.76*(PF (W 0) u v + PF (W 2) u v) + 1e-4*N3 u v + 1e-6*ip u v + 2e12*(ip r u * ip r v)
omit C in lemma gW {r} (h : Res r) : Good (Wf r) := by
  refine (((((W_pot 0).good.add (W_pot 2).good).cm _).add (M3_pot.good.cm _)).add (gip.cm _)).add (.cm ⟨⟨fun _ _ => mul_comm .., fun a b _ => ?_, fun c u v => by rw [bip.mr, mul_assoc]⟩, fun a _ b => (h.lim a).mul (h.lim b)⟩ _)
  --> a : Nice u✝;  b : Nice v✝;  x✝ : Nice w✝
  --> ⊢ ip r (u✝ + v✝) * ip r w✝ = ip r u✝ * ip r w✝ + ip r v✝ * ip r w✝
  rw [← add_mul]; congr 1; simp only [ip, Pi.add_apply, mul_add]; /-> ⊢ ∫ (x : Cf 3), r x * u✝ x + r x * v✝ x = (∫ (x : Cf 3), r x * u✝ x) + ∫ (x : Cf 3), r x * v✝ x -/ exact integral_add (h a) (h b)
omit C in lemma W_t (a : Nice X) (s : pm sw X = X) (b : Ob f) : wn 2 (tn X f) ≤ 0.15*(nr X*gn 0 f) := by
  have := W_c (a.tn b.n) 2; /-> this : wn 2 (tn X f) ≤ 0.15 * gn 2 (tn X f) -/ rwa [gn, g_t2] at this
lemma Core.wb (a : Ob g) (a1 : nr g ≤ 1) (o : Ob f) (s : Sp w) : Wf (tn ρ g) (TT (tn P f)+w) (TT (tn P f)+w) ≤
    0.558*mm f^2 + 3.9e-4*gn 0 f^2 + 4.8e-6*nr f^2 + 0.072*(gn 0 w*gn 2 w) + 0.002*gn 0 w^2 + 1e-4*nr w^2 := by
  have n := C.v.nice; have nf := o.n; have nw := s.n; have nc := n.sub nss
  --> n : Nice P;  nf : Nice f;  nw : Nice w;  nc : Nice (P - ss)
  have m0 := mm0 f; have k0 := sn0 (KK 0) f; have n0 := sn0 ip f
  --> m0 : 0 ≤ mm f;  k0 : 0 ≤ sn (KK 0) f;  n0 : 0 ≤ sn ip f
  have q {B : Fn 3 → Fn 3 → ℝ} (p : PS B) {A} (h : sn B (TT (tn P f)) ≤ A) : B (TT (tn P f)+w) (TT (tn P f)+w) ≤ (A+sn B w)^2 := by
    rw [p.sq]; /-> ⊢ sn B (TT (tn P f) + w) ^ 2 ≤ (A + sn B w) ^ 2 -/ exact pow_le_pow_left₀ (sn0 ..) ((p.add (by nice) nw).trans (by linarith)) 2
  have l0 : wn 0 (tn (P-ss) f) ≤ 0.007*mm f+0.0014*gn 0 f := sn_le (by positivity) ((W_leg nc o).trans (by
    --> ⊢ 2 / 7 * (gn 0 (P - ss) * nr (P - ss)) * (mm f * gn 0 f) ≤ (7e-3 * mm f + 14e-4 * gn 0 f) ^ 2
    have := sn0 ip (P-ss); grw [C.c1, C.c0]; /-> this : 0 ≤ sn ip (P - ss)  ⊢ 2 / 7 * (13e-3 * 102e-4) * (mm f * gn 0 f) ≤ (7e-3 * mm f + 14e-4 * gn 0 f) ^ 2 -/ nlinarith [sq_nonneg (0.007*mm f-0.0014*gn 0 f), mul_nonneg m0 k0]))
  have l2 := W_t nc C.cs o; grw [C.c0] at l2
  --> l2 : wn 2 (tn (P - ss) f) ≤ 0.15 * (102e-4 * gn 0 f)
  have t1 := fW.T pW (nss.tn nf) (tn_sy ss_s f); have t2 := fW.T pW (nc.tn nf) (tn_sy C.cs f); have ws := W_ss o
  --> t1 : sn (PF (W 0)) (TT (tn ss f)) ≤ 1.5 * sn (PF (W 0)) (tn ss f) + sn (PF (W 2)) (tn ss f) / 2 ∧ sn (PF (W 2)) (TT (tn ss f)) ≤ sn (PF (W 0)) (tn ss f) + sn (PF (W 2)) (tn ss f)
  --> t2 : sn (PF (W 0)) (TT (tn (P - ss) f)) ≤ 1.5 * sn (PF (W 0)) (tn (P - ss) f) + sn (PF (W 2)) (tn (P - ss) f) / 2 ∧ sn (PF (W 2)) (TT (tn (P - ss) f)) ≤ sn (PF (W 0)) (tn (P - ss) f) + sn (PF (W 2)) (tn (P - ss) f)
  --> ws : wn 0 (tn ss f) ≤ 0.2673 * mm f ∧ wn 2 (tn ss f) ≤ 746e-4 * mm f
  have A0 := q (pW 0) (A := 0.449*mm f+0.0029*gn 0 f) (by rw [T_dec]; grw [(pW 0).add (by nice) (by nice)]; /-> ⊢ sn (PF (W 0)) (TT (tn ss f)) + sn (PF (W 0)) (TT (tn (P - ss) f)) ≤ 0.449 * mm f + 29e-4 * gn 0 f -/ linarith [t1.1, t2.1, ws.1, ws.2])
  --> A0 : PF (W 0) (TT (tn P f) + w) (TT (tn P f) + w) ≤ (0.449 * mm f + 29e-4 * gn 0 f + sn (PF (W 0)) w) ^ 2
  have A2 := q (pW 2) (A := 0.349*mm f+0.003*gn 0 f) (by rw [T_dec]; grw [(pW 2).add (by nice) (by nice)]; /-> ⊢ sn (PF (W 2)) (TT (tn ss f)) + sn (PF (W 2)) (TT (tn (P - ss) f)) ≤ 0.349 * mm f + 3e-3 * gn 0 f -/ linarith [t1.2, t2.2, ws.1, ws.2])
  --> A2 : PF (W 2) (TT (tn P f) + w) (TT (tn P f) + w) ≤ (0.349 * mm f + 3e-3 * gn 0 f + sn (PF (W 2)) w) ^ 2
  have A3 := q Z.p3 (A := 12*mm f) (by have := N3_T n C.s o; grw [C.p1] at this; /-> this : sn N3 (TT (tn P f)) ≤ 12 * 1 * mm f  ⊢ sn N3 (TT (tn P f)) ≤ 12 * mm f -/ linarith)
  --> A3 : N3 (TT (tn P f) + w) (TT (tn P f) + w) ≤ (12 * mm f + sn N3 w) ^ 2
  have A4 := q pip (A := 2.002*nr f) (by have := nr_T (n.tn nf); simp only [nr, nr_tn] at this; /-> this : sn ip (TT (tn P f)) ≤ 2 * (sn ip P * sn ip f)  ⊢ sn ip (TT (tn P f)) ≤ 2.002 * nr f -/ nlinarith [C.p0])
  --> A4 : ip (TT (tn P f) + w) (TT (tn P f) + w) ≤ (2.002 * nr f + sn ip w) ^ 2
  have A5 := C.rho2 a nf nw
  --> A5 : |ip (tn ρ g) (TT (tn P f) + w)| ≤ 16e-9 * nr g * (195e-4 * nr f + 51e-4 * gn 0 f + gn 0 w)
  have g0 := sn0 (KK 0) w
  --> g0 : 0 ≤ sn (KK 0) w
  grw [a1] at A5; replace A5 := pow_le_pow_left₀ (abs_nonneg _) A5 2; rw [sq_abs] at A5
  --> A5 : ip (tn ρ g) (TT (tn P f) + w) ^ 2 ≤ (16e-9 * 1 * (195e-4 * nr f + 51e-4 * gn 0 f + gn 0 w)) ^ 2
  have w0 := W_h (nw.hl 0 1) (nw.hr 2 0); have w2 := W_h (nw.hr 0 2) (nw.hl 2 1)
  --> w0 : PF (W 0) w w ≤ 2 * sn (KK 0) w * (2 * sn (KK 2) w) / 180
  --> w2 : PF (W 2) w w ≤ 2 * sn (KK 0) w * (2 * sn (KK 2) w) / 180
  rw [(pW _).sq] at w0 w2
  --> w0 : sn (PF (W 0)) w ^ 2 ≤ 2 * sn (KK 0) w * (2 * sn (KK 2) w) / 180
  --> w2 : sn (PF (W 2)) w ^ 2 ≤ 2 * sn (KK 0) w * (2 * sn (KK 2) w) / 180
  have w3 := pow_le_pow_left₀ (sn0 ..) (N3_w s) 2
  --> w3 : sn N3 w ^ 2 ≤ (2 * gn 0 w) ^ 2
  unfold Wf; grw [add_sq_le] at A0 A2 A3
  --> A0 : PF (W 0) (TT (tn P f) + w) (TT (tn P f) + w) ≤ 2 * ((0.449 * mm f + 29e-4 * gn 0 f) ^ 2 + sn (PF (W 0)) w ^ 2)
  --> A2 : PF (W 2) (TT (tn P f) + w) (TT (tn P f) + w) ≤ 2 * ((0.349 * mm f + 3e-3 * gn 0 f) ^ 2 + sn (PF (W 2)) w ^ 2)
  --> A3 : N3 (TT (tn P f) + w) (TT (tn P f) + w) ≤ 2 * ((12 * mm f) ^ 2 + sn N3 w ^ 2)
  --> ⊢ 0.76 * (PF (W 0) (TT (tn P f) + w) (TT (tn P f) + w) + PF (W 2) (TT (tn P f) + w) (TT (tn P f) + w)) + 1e-4 * N3 (TT (tn P f) + w) (TT (tn P f) + w) + 1e-6 * ip (TT (tn P f) + w) (TT (tn P f) + w) + 2e12 * (ip (tn ρ g) (TT (tn P f) + w) * ip (tn ρ g) (TT (tn P f) + w)) ≤ …
  linarith [sq_nonneg (0.0195*nr f+0.0051*gn 0 f-gn 0 w), sq_nonneg (0.08*mm f-0.008*gn 0 f), sq_nonneg (0.1*nr f-nr w), sq_nonneg (0.1*nr f-gn 0 f), sq_nonneg (mm f), sq_nonneg (gn 0 f), sq_nonneg (nr f), sq_nonneg (nr w), sq_nonneg (gn 0 w), mul_nonneg g0 (sn0 (KK 2) w)]
lemma Core.hb (o : Ob f) (s : Sp w) (he : |e| ≤ 0.001) (z : b2 e (tn ss f) w = 0) :
    |HH (Ec+e) (TT (tn P f)+w) (TT (tn P f)+w) - HH (Ec+e) w w - 1.5*b1 e f f - 0.121*mm f^2| ≤
    0.742*mm f^2 + 0.0086*gn 0 f^2 + 3.2e-6*nr f^2 + 0.0086*gn 2 w^2 + 1e-5*gn 0 w^2 + 0.079*nr w^2 := by
  have n := C.v.nice; have nf := o.n; have nw := s.n
  --> n : Nice P;  nf : Nice f;  nw : Nice w
  have t := sp_T (n.tn nf) (tn_sy C.s f)
  --> t : Sp (TT (tn P f))
  have e1 : HH (Ec+e) (TT (tn P f)+w) (TT (tn P f)+w) - HH (Ec+e) w w = 1.5*HH (Ec+e) (tn P f) (TT (tn P f)) + 2*(1.5*HH (Ec+e) (tn P f) w) := by
    rw [← (iH _).tt (gH _).1 (by nice) t, ← (iH _).tt (gH _).1 (by nice) s]; bil (gH (N := 3) (Ec+e)).1; rw [(gH _).c w]; /-> ⊢ HH (Ec + e) (TT (tn P f)) (TT (tn P f)) + HH (Ec + e) (TT (tn P f)) w + (HH (Ec + e) (TT (tn P f)) w + HH (Ec + e) w w) - HH (Ec + e) w w = HH (Ec + e) (TT (tn P f)) (TT (tn P f)) + 2 * HH (Ec + e) (TT (tn P f)) w -/ ring
  have e2 {v} (h : Nice v) : b2 e (tn P f) v = b2 e (tn ss f) v + b2 e (tn (P-ss) f) v := by rw [tn_sub]; bil (bb2 e); /-> ⊢ b2 e (tn P f) v = b2 e (tn ss f) v + (b2 e (tn P f) v - b2 e (tn ss f) v) -/ ring
  have e3 : b2 e (tn (P-ss) f) (TT (tn P f)) = b2 e (tn (P-ss) f) (TT (tn (P-ss) f)) := by
    rw [T_dec]; bil (bb2 e); rw [b2_T e (by nice) nss o (.inr rfl)]; bil bip; rw [ip_c, C.o, ss_n]; /-> ⊢ (1 - 1) * b1 e f f + b2 e (tn (P - ss) f) (TT (tn (P - ss) f)) = b2 e (tn (P - ss) f) (TT (tn (P - ss) f)) -/ ring
  rw [e1, C.split nf t, C.split nf s, e2 t.n, e2 nw, z, e3, b2_T e nss n o (.inl rfl), C.o, C.rP o nf]
  --> ⊢ |1.5 * (ip (tn ρ f) (TT (tn (P - ss) f)) + (1 * b1 e f f + b2 e (tn (P - ss) f) (TT (tn (P - ss) f))) + 2 / 49 * PF S0 (tn P f) (TT (tn P f))) + 2 * (1.5 * (ip (tn ρ f) w + (0 + b2 e (tn (P - ss) f) w) + 2 / 49 * PF S0 (tn P f) w)) - 1.5 * b1 e f f - 0.121 * mm f ^ 2| ≤ …
  obtain ⟨t1, t2, t3⟩ := C.tb nf
  --> t1 : nr (TT (tn (P - ss) f)) ≤ 204e-4 * nr f
  --> t2 : gn 0 (TT (tn (P - ss) f)) ≤ 195e-4 * nr f + 51e-4 * gn 0 f
  --> t3 : gn 2 (TT (tn (P - ss) f)) ≤ 13e-3 * nr f + 102e-4 * gn 0 f
  have r1 := C.rho (v := TT (tn (P-ss) f)) nf (by nice); have n0 := sn0 ip f; grw [t2] at r1
  --> r1 : |ip (tn ρ f) (TT (tn (P - ss) f))| ≤ 8e-9 * nr f * (2 * (195e-4 * nr f + 51e-4 * gn 0 f))
  --> n0 : 0 ≤ sn ip f
  obtain ⟨_, _⟩ := abs_le.1 r1
  --> left✝ : -(8e-9 * nr f * (2 * (195e-4 * nr f + 51e-4 * gn 0 f))) ≤ ip (tn ρ f) (TT (tn (P - ss) f))
  --> right✝ : ip (tn ρ f) (TT (tn (P - ss) f)) ≤ 8e-9 * nr f * (2 * (195e-4 * nr f + 51e-4 * gn 0 f))
  obtain ⟨_, _⟩ := abs_le.1 (C.rho nf nw)
  --> left✝ : -(8e-9 * nr f * (2 * gn 0 w)) ≤ ip (tn ρ f) w
  --> right✝ : ip (tn ρ f) w ≤ 8e-9 * nr f * (2 * gn 0 w)
  obtain ⟨_, _⟩ := abs_le.1 (C.bc o (by nice) he t3 t1)
  --> left✝ : -(51e-4 * gn 0 f * (13e-3 * nr f + 102e-4 * gn 0 f) + (102e-4 * 47 / 49 * mm f + 102e-7 * nr f) * (204e-4 * nr f)) ≤ b2 e (tn (P - ss) f) (TT (tn (P - ss) f))
  --> right✝ : b2 e (tn (P - ss) f) (TT (tn (P - ss) f)) ≤ 51e-4 * gn 0 f * (13e-3 * nr f + 102e-4 * gn 0 f) + (102e-4 * 47 / 49 * mm f + 102e-7 * nr f) * (204e-4 * nr f)
  obtain ⟨_, _⟩ := abs_le.1 (C.bc o nw he le_rfl le_rfl)
  --> left✝ : -(51e-4 * gn 0 f * gn 2 w + (102e-4 * 47 / 49 * mm f + 102e-7 * nr f) * nr w) ≤ b2 e (tn (P - ss) f) w
  --> right✝ : b2 e (tn (P - ss) f) w ≤ 51e-4 * gn 0 f * gn 2 w + (102e-4 * 47 / 49 * mm f + 102e-7 * nr f) * nr w
  obtain ⟨s1, _, _⟩ := C.sb o nw
  --> s1 : |PF S0 (tn P f) w| ≤ 2.02 * mm f * nr w;  left✝ : -5.67 * mm f ^ 2 ≤ PF S0 (tn P f) (TT (tn P f))
  --> right✝ : PF S0 (tn P f) (TT (tn P f)) ≤ 9.62 * mm f ^ 2
  obtain ⟨_, _⟩ := abs_le.1 s1
  --> left✝ : -(2.02 * mm f * nr w) ≤ PF S0 (tn P f) w;  right✝ : PF S0 (tn P f) w ≤ 2.02 * mm f * nr w
  clear r1 s1 t1 t2 t3 e1 e3 z n0 he
  rw [abs_le]; constructor <;>
  linarith [sq_nonneg (mm f-0.56*nr w), sq_nonneg (gn 0 f-1.12*gn 2 w), sq_nonneg (gn 0 f-0.033*nr f), sq_nonneg (mm f-0.006*nr f), sq_nonneg (nr w-0.015*nr f), sq_nonneg (nr f-gn 0 w),
    sq_nonneg (mm f), sq_nonneg (gn 0 f), sq_nonneg (nr f), sq_nonneg (nr w), sq_nonneg (gn 0 w), sq_nonneg (gn 2 w)]
end PartR
section PartO
lemma isot {N} (p q : Fin N) (F : Fn N) (h : ∀ (R : Iso) x, F (R ∘ x) = F x) (I : ∀ k, Integrable fun x : Cf N => x p k * x q k * F x) :
    ∫ x : Cf N, x p 0 * x q 0 * F x = (∫ x : Cf N, inner ℝ (x p) (x q) * F x)/3 := by
  have e k : ∫ x : Cf N, x p k * x q k * F x = ∫ x : Cf N, x p 0 * x q 0 * F x := by
    obtain ⟨R, hR⟩ := ex_refl (y := e3 0) (z := e3 k) (by simp)
    --> R : Space ≃ₗᵢ[ℝ] Space;  hR : R (e3 0) = e3 k
    rw [← int_rot fun _ => R]; congr 1; ext x; simp only [← e3_in]; rw [← hR, R.inner_map_map, R.inner_map_map, ← h R x]; /-> x : Cf N  ⊢ (inner ℝ (x p) (e3 0) * inner ℝ (x q) (e3 0) * F fun i => R (x i)) = inner ℝ (x p) (e3 0) * inner ℝ (x q) (e3 0) * F (⇑R ∘ x) -/ rfl
  simp only [in3, add_mul]; rw [integral_add (by exact (I 0).add (I 1)) (I 2), integral_add (I 0) (I 1), e 1, e 2]; /-> ⊢ … = ((∫ (a : Cf N), (a p).ofLp 0 * (a q).ofLp 0 * F a ∂volume + ∫ (x : Cf N), (x p).ofLp 0 * (x q).ofLp 0 * F x) + ∫ (x : Cf N), (x p).ofLp 0 * (x q).ofLp 0 * F x) / 3 -/ ring
def rad (h : ℝ → ℝ) : Fn 1 := fun x => x 0 0 / ‖x 0‖ * h ‖x 0‖
def cr (a z g e : ℝ) (f : Fn 1) := a*(KK 0 f f) - z*PF (iv 0 0) f f + g*H2 0 0 f f + e*ip f f
lemma mm_sq (f) : mm f^2 = H2 0 0 f f := by rw [mm, ← pip.sq, H2, PF, ip]; congr 1; ext; simp; /-> x✝ : Cf 1  ⊢ iv 0 0 x✝ * f x✝ * (iv 0 0 x✝ * f x✝) = iv 0 0 x✝ ^ 2 * (f x✝ * f x✝) -/ ring
lemma cr_rad (a z g e : ℝ) {h d : ℝ → ℝ} (n : Nice (rad h)) (hd : ∀ r, HasDerivAt h (d r) r) (cd : Continuous d) :
    cr a z g e (rad h) = 4*π/3*∫ r in Pos, (a*r^2*d r^2 + (2*a+g-z*r+e*r^2)*h r^2) := by
  have i0 k := (n.dd (dir 0 k)).int (n.dd (dir 0 k))
  --> i0 : ∀ (k : Fin 3), Integrable (fun x => dd (dir 0 k) (rad h) x * dd (dir 0 k) (rad h) x) volume
  have i1 := (integrable_finset_sum univ fun k _ => i0 k).const_mul a
  --> i1 : Integrable (fun x => a * ∑ i, dd (dir 0 i) (rad h) x * dd (dir 0 i) (rad h) x) volume
  have i2 := ((Pot.iv 0 0).ni n n).const_mul z; have i3 := ((Pot.iv2 0 0).ni n n).const_mul g; have i4 := (n.dec.int n.dec).const_mul e
  --> i2 : Integrable (fun x => z * (iv 0 0 x * (rad h x * rad h x))) volume
  --> i3 : Integrable (fun x => g * (iv 0 0 x ^ 2 * (rad h x * rad h x))) volume
  --> i4 : Integrable (fun x => e * (rad h x * rad h x)) volume
  let F (k : Fin 3) (y : Space) := (a*(d ‖y‖^2-h ‖y‖^2/‖y‖^2)+(g/‖y‖^2-z/‖y‖+e)*h ‖y‖^2)*(y k/‖y‖)^2 + a*h ‖y‖^2/‖y‖^2
  have E : (fun x => a*∑ k, dd (dir 0 k) (rad h) x*dd (dir 0 k) (rad h) x) - (fun x => z*(iv 0 0 x*(rad h x*rad h x))) + (fun x => g*(iv 0 0 x^2*(rad h x*rad h x))) + (fun x => e*(rad h x*rad h x)) =ᵐ[volume] fun x => F 0 (x 0) := omA.mono fun x hx => by
    --> x : Cf 1;  hx : x ∈ Om 1
    --> ⊢ ((((fun x => a * ∑ k, dd (dir 0 k) (rad h) x * dd (dir 0 k) (rad h) x) - fun x => z * (iv 0 0 x * (rad h x * rad h x))) + fun x => g * (iv 0 0 x ^ 2 * (rad h x * rad h x))) + fun x => e * (rad h x * rad h x)) x = (fun x => F 0 (x 0)) x
    have p := om_n hx 0
    --> p : 0 < ‖x 0‖
    have r v : HD v (fun x : Cf 1 => ‖x 0‖) x (inner ℝ (x 0) (v 0)/‖x 0‖) := hd_norm (E := Cf 1) (.proj 0) (norm_pos_iff.1 p) v
    have D v : dd v (rad h) x = _ := (((hd_c 0 0 x v).div (r v) p.ne').mul ((r v).comp (hd _))).eq
    --> D : ∀ (v : Cf 1), dd v (rad h) x = ((v 0).ofLp 0 * ‖x 0‖ - (x 0).ofLp 0 * (inner ℝ (x 0) (v 0) / ‖x 0‖)) / ‖x 0‖ ^ 2 * h ‖x 0‖ + (x 0).ofLp 0 / ‖x 0‖ * (d ‖x 0‖ * (inner ℝ (x 0) (v 0) / ‖x 0‖))
    have s : x 0 2^2 = ‖x 0‖^2-x 0 0^2-x 0 1^2 := by linarith [nsq (x 0)]
    simp [D, F, rad, iv, ed_ii, dir_ap, Fin.sum_univ_three]; field_simp; ring_nf; rw [s]; ring
  have I : Integrable (F 0) := ig1 ((((i1.sub i2).add i3).add i4).congr E)
  have V := integral_congr_ae E
  --> V : ∫ (a_1 : Cf 1), ((((fun x => a * ∑ k, dd (dir 0 k) (rad h) x * dd (dir 0 k) (rad h) x) - fun x => z * (iv 0 0 x * (rad h x * rad h x))) + fun x => g * (iv 0 0 x ^ 2 * (rad h x * rad h x))) + fun x => e * (rad h x * rad h x)) a_1 = ∫ (a : Cf 1), F 0 (a 0)
  rw [integral_add' ((i1.sub i2).add i3) i4, integral_add' (i1.sub i2) i3, integral_sub' i1 i2, int1 (F 0)] at V
  --> V : (((∫ (a_1 : Cf 1), a * ∑ i, dd (dir 0 i) (rad h) a_1 * dd (dir 0 i) (rad h) a_1) - ∫ (a : Cf 1), z * (iv 0 0 a * (rad h a * rad h a))) + ∫ (a : Cf 1), g * (iv 0 0 a ^ 2 * (rad h a * rad h a))) + ∫ (a : Cf 1), e * (rad h a * rad h a) = ∫ (y : Space), F 0 y
  simp only [integral_const_mul] at V; rw [integral_finset_sum _ fun k _ => i0 k] at V
  --> V : (((a * ∑ i, ∫ (a : Cf 1), dd (dir 0 i) (rad h) a * dd (dir 0 i) (rad h) a) - z * ∫ (a : Cf 1), iv 0 0 a * (rad h a * rad h a)) + g * ∫ (a : Cf 1), iv 0 0 a ^ 2 * (rad h a * rad h a)) + e * ∫ (a : Cf 1), rad h a * rad h a = ∫ (y : Space), F 0 y
  have q k : Integrable (F k) ∧ ∫ y, F k y = ∫ y, F 0 y := by
    obtain ⟨R, hR⟩ := ex_refl (y := e3 k) (z := e3 0) (by simp)
    --> R : Space ≃ₗᵢ[ℝ] Space;  hR : R (e3 k) = e3 0
    have : F k = fun y => F 0 (R y) := by ext y; /-> y : Space  ⊢ F k y = F 0 (R y) -/ simp only [F, ← e3_in, ← hR, R.inner_map_map, R.norm_map]
    rw [this]; /-> ⊢ Integrable (fun y => F 0 (R y)) volume ∧ ∫ (y : Space), (fun y => F 0 (R y)) y = ∫ (y : Space), F 0 y -/ exact ⟨R.measurePreserving.integrable_comp_of_integrable I, int_iso R _⟩
  have S := rad_v fun r => (a*r^2*d r^2 + (2*a+g-z*r+e*r^2)*h r^2)/r^2
  --> S : ∫ (y : Space), (a * ‖y‖ ^ 2 * d ‖y‖ ^ 2 + (2 * a + g - z * ‖y‖ + e * ‖y‖ ^ 2) * h ‖y‖ ^ 2) / ‖y‖ ^ 2 = 4 * π * ∫ (r : ℝ) in Pos, r ^ 2 * ((a * r ^ 2 * d r ^ 2 + (2 * a + g - z * r + e * r ^ 2) * h r ^ 2) / r ^ 2)
  rw [setIntegral_congr_fun measurableSet_Ioi fun r (p : 0 < r) => mul_div_cancel₀ _ (by positivity), ← integral_congr_ae (f := fun y => ∑ k, F k y) (ae_n0.mono fun y p => by
    --> S : … = 4 * π * ∫ (x : ℝ) in Set.Ioi 0, a * x ^ 2 * d x ^ 2 + (2 * a + g - z * x + e * x ^ 2) * h x ^ 2
    --> y : Space;  p : 0 < ‖y‖
    --> ⊢ (fun y => ∑ k, F k y) y = (a * ‖y‖ ^ 2 * d ‖y‖ ^ 2 + (2 * a + g - z * ‖y‖ + e * ‖y‖ ^ 2) * h ‖y‖ ^ 2) / ‖y‖ ^ 2
    simp only [F, sum_add_distrib, ← mul_sum, div_pow, ← sum_div]; simp only [Fin.sum_univ_three, ← nsq]; fs), integral_finset_sum _ fun k _ => (q k).1] at S
  --> S : ∑ i, ∫ (a : Space), F i a = 4 * π * ∫ (x : ℝ) in Set.Ioi 0, a * x ^ 2 * d x ^ 2 + (2 * a + g - z * x + e * x ^ 2) * h x ^ 2
  simp [fun k => (q k).2] at S
  --> S : 3 * ∫ (y : Space), F 0 y = …
  refine V.trans ?_; /-> ⊢ ∫ (y : Space), F 0 y = … -/ linarith
open Polynomial in
lemma lague (n : ℕ) {b : ℝ} (hb : 0 < b) (k : ℝ) : ∃ p : ℝ[X], p ≠ 0 ∧ p.natDegree ≤ n ∧ ∀ r, r*p.derivative.derivative.eval r = (k*r-b)*p.derivative.eval r - k*n*p.eval r := by
  let c (j : ℕ) := ∏ i ∈ range j, k*((i:ℝ)-n)/((i+1)*(i+b))
  have z j (h : n < j) : c j = 0 := prod_eq_zero (mem_range.2 h) (by simp)
  obtain ⟨p, hp⟩ : ∃ p : ℝ[X], ∀ j, p.coeff j = c j := ⟨∑ i ∈ range (n+1), monomial i (c i), fun j => by simp [coeff_monomial]; /-> j : ℕ  ⊢ n < j → 0 = c j -/ exact fun h => (z j h).symm⟩
  have s j : c (j+1) = c j*(k*((j:ℝ)-n)/((j+1)*(j+b))) := prod_range_succ ..
  refine ⟨p, fun h => by simpa [h, c] using hp 0, natDegree_le_iff_coeff_eq_zero.2 fun j h => (hp j).trans (z j h), fun r => ?_⟩
  --> r : ℝ
  have : X*p.derivative.derivative = k • (X*p.derivative) - b • p.derivative - (k*n) • p := by
    ext (_|j) <;> simp [coeff_derivative, hp, s] <;> fs
  have := congrArg (eval r) this; simp at this; /-> this : r * eval r (derivative (derivative p)) = k * (r * eval r (derivative p)) - b * eval r (derivative p) - k * ↑n * eval r p -/ linarith
lemma count : ∃ S : Finset ℝ, S.card ≤ 26 ∧ ∀ h : ℝ → ℝ, ContDiff ℝ ∞ h → HasCompactSupport h → Nice (rad h) → (∀ r ∈ S, h r = 0) →
    0 ≤ cr 0.741 (1.5*47/49) (-1.18) 9.388e-4 (rad h) := by
  obtain ⟨k, hk⟩ : ∃ k : ℝ, k = 1.5*47/49/(2*0.741*27.3) := ⟨_, rfl⟩
  obtain ⟨p, p0, pd, pe⟩ := lague 26 (b := 2.6) (by norm_num) (2*k)
  --> p : Polynomial ℝ;  p0 : p ≠ 0;  pd : p.natDegree ≤ 26
  --> pe : ∀ (r : ℝ), r * Polynomial.eval r (Polynomial.derivative (Polynomial.derivative p)) = (2 * k * r - 2.6) * Polynomial.eval r (Polynomial.derivative p) - 2 * k * ↑26 * Polynomial.eval r p
  refine ⟨p.roots.toFinset, (Multiset.toFinset_card_le _).trans (p.card_roots'.trans pd), fun h s c n z => ?_⟩
  --> h : ℝ → ℝ;  s : ContDiff ℝ ∞ h;  c : HasCompactSupport h;  n : Nice (rad h)
  --> z : ∀ r ∈ p.roots.toFinset, h r = 0
  have D := s.differentiable (by simp); have ch := s.continuous; have cd := s.continuous_deriv (by simp)
  --> D : Differentiable ℝ h;  ch : Continuous h;  cd : Continuous (deriv h)
  rw [cr_rad _ _ _ _ n (fun r => (D r).hasDerivAt) cd]
  --> ⊢ 0 ≤ 4 * π / 3 * ∫ (r : ℝ) in Pos, 0.741 * r ^ 2 * deriv h r ^ 2 + (2 * 0.741 + -1.18 - 1.5 * 47 / 49 * r + 9388e-7 * r ^ 2) * h r ^ 2
  refine mul_nonneg (by positivity) (ge_of_tendsto (intervalIntegral_tendsto_integral_Ioi 0 (Continuous.integrable_of_hasCompactSupport (by fun_prop) (.intro (c.union c.deriv) fun r h => by
    --> s : ContDiff ℝ ∞ h✝;  c : HasCompactSupport h✝;  n : Nice (rad h✝)
    --> z : ∀ r ∈ p.roots.toFinset, h✝ r = 0;  D : Differentiable ℝ h✝;  ch : Continuous h✝
    --> cd : Continuous (deriv h✝);  r : ℝ;  h : r ∉ tsupport h✝ ∪ tsupport (deriv h✝)
    --> ⊢ 0.741 * r ^ 2 * deriv h✝ r ^ 2 + (2 * 0.741 + -1.18 - 1.5 * 47 / 49 * r + 9388e-7 * r ^ 2) * h✝ r ^ 2 = 0
    simp only [Set.mem_union, not_or] at h; simp [image_eq_zero_of_notMem_tsupport h.1, image_eq_zero_of_notMem_tsupport h.2])).integrableOn tendsto_id) ?_)
  --> ⊢ ∀ᶠ (c : ℝ) in atTop, 0 ≤ ∫ (x : ℝ) in 0..id c, 0.741 * x ^ 2 * deriv h x ^ 2 + (2 * 0.741 + -1.18 - 1.5 * 47 / 49 * x + 9388e-7 * x ^ 2) * h x ^ 2
  obtain ⟨M, hM⟩ := c.isCompact.bddAbove
  --> M : ℝ;  hM : M ∈ upperBounds (tsupport h)
  filter_upwards [eventually_ge_atTop 0, eventually_gt_atTop M] with T hT hT'
  --> T : ℝ;  hT : 0 ≤ T;  hT' : M < T  ⊢ 0 ≤ ∫ (x : ℝ) in 0..id T, …
  refine le_trans ?_ (picone p.roots.toFinset (K := fun r => 0.741*(r^2*(h r^2*p.derivative.eval r/p.eval r) + (0.3*r-k*r^2)*h r^2))
    ((((continuous_pow 2).mul (cont_log D p p0 fun a e => z a (by simp [p0, e]))).add (by fun_prop)).const_mul _) (by fun_prop) T hT fun r hr n => ?_)
  --> ⊢ 0 ≤ 0.741 * (T ^ 2 * (h T ^ 2 * Polynomial.eval T (Polynomial.derivative p) / Polynomial.eval T p) + (0.3 * T - k * T ^ 2) * h T ^ 2) - 0.741 * (0 ^ 2 * (h 0 ^ 2 * Polynomial.eval 0 (Polynomial.derivative p) / Polynomial.eval 0 p) + (0.3 * 0 - k * 0 ^ 2) * h 0 ^ 2)
  · simp [image_eq_zero_of_notMem_tsupport fun h => (hM h).not_gt hT']
  --> r : ℝ;  hr : 0 < r;  n : r ∉ p.roots.toFinset
  --> ⊢ ∃ d, HasDerivAt (fun r => 0.741 * (r ^ 2 * (h r ^ 2 * Polynomial.eval r (Polynomial.derivative p) / Polynomial.eval r p) + (0.3 * r - k * r ^ 2) * h r ^ 2)) d r ∧ d ≤ 0.741 * r ^ 2 * deriv h r ^ 2 + (2 * 0.741 + -1.18 - 1.5 * 47 / 49 * r + 9388e-7 * r ^ 2) * h r ^ 2
  have n : p.eval r ≠ 0 := by simpa [p0] using n
  have d2 := (D r).hasDerivAt.fun_pow 2
  --> d2 : HasDerivAt (fun i => h i ^ 2) (↑2 * h r ^ (2 - 1) * deriv h r) r
  refine ⟨_, (((hasDerivAt_pow 2 r).fun_mul ((d2.fun_mul (p.derivative.hasDerivAt r)).fun_div (p.hasDerivAt r) n)).fun_add
    ((((hasDerivAt_id' r).const_mul _).fun_sub ((hasDerivAt_pow 2 r).const_mul k)).fun_mul d2)).const_mul _, ?_⟩
  have : 0 ≤ 9.388e-4-0.741*k^2 := by rw [hk]; /-> ⊢ 0 ≤ 9388e-7 - 0.741 * (1.5 * 47 / 49 / (2 * 0.741 * 27.3)) ^ 2 -/ norm_num
  refine (le_add_of_nonneg_right (by positivity : 0 ≤ 0.741*(r*deriv h r-(r*p.derivative.eval r/p.eval r+0.3-k*r)*h r)^2 + (0.01301+(9.388e-4-0.741*k^2)*r^2)*h r^2)).trans_eq ?_
  rw [eq_div_of_mul_eq hr.ne' ((mul_comm _ _).trans (pe r)), hk]; norm_num; fs

def ro (a : Fin 3) (t : ℝ) (y : Space) : Space :=
  y + ((cos t-1)*y a - sin t*y (a+1)) • e3 a + (sin t*y a+(cos t-1)*y (a+1)) • e3 (a+1)
def ge (a : Fin 3) (y : Space) : Space := y a • e3 (a+1) - y (a+1) • e3 a
@[simp] lemma ro0 (a) : ro a 0 = id := by funext y; /-> y : Space  ⊢ ro a 0 y = id y -/ simp [ro]
lemma ro_iso (a t) : ∃ R : Iso, ro a t = R := ⟨LinearIsometry.toLinearIsometryEquiv ⟨⟨⟨ro a t, fun y z => by simp [ro]; module⟩, fun c y => by simp [ro]; module⟩, fun y => by
  --> ⊢ ‖{ toFun := ro a t, map_add' := ⋯, map_smul' := ⋯ } y‖ = ‖y‖
  refine (sq_eq_sq₀ (norm_nonneg _) (norm_nonneg _)).1 ?_
  --> ⊢ ‖{ toFun := ro a t, map_add' := ⋯, map_smul' := ⋯ } y‖ ^ 2 = ‖y‖ ^ 2
  rw [nsq, nsq]; fin_cases a <;> simp [ro] <;> ring_nf <;> rw [sin_sq] <;> ring⟩ rfl, rfl⟩
lemma ro_d (a t y) : HasDerivAt (fun t => ro a t y) (ge a (ro a t y)) t := by
  have c := (hasDerivAt_cos t).sub_const 1; have s := hasDerivAt_sin t
  --> c : HasDerivAt (fun x => cos x - 1) (-sin t) t;  s : HasDerivAt sin (cos t) t
  refine (((((c.mul_const _).fun_sub (s.mul_const _)).smul_const _).const_add y).fun_add (((s.mul_const _).fun_add (c.mul_const _)).smul_const _)).congr_deriv ?_
  --> ⊢ (-sin t * y.ofLp a - cos t * y.ofLp (a + 1)) • e3 a + (cos t * y.ofLp a + -sin t * y.ofLp (a + 1)) • e3 (a + 1) = ge a (ro a t y)
  fin_cases a <;> simp [ge, ro] <;> module
lemma roZ : rotateAboutZ = ro 0 := by ext t y k; /-> t : ℝ;  y : Space;  k : Fin 3  ⊢ (rotateAboutZ t y).ofLp k = (ro 0 t y).ofLp k -/ fin_cases k <;> simp [rotateAboutZ, ro] <;> ring
section
variable {N : ℕ} {u v : Fn N}
lemma turn_e (a) (u : Fn N) (x) : turn a (a+1) u x = fderiv ℝ u x (ge a ∘ x) := by
  unfold turn; congr 1; ext i k; /-> i : Fin N;  k : Fin 3  ⊢ (EuclideanSpace.single (a + 1) ((x i).ofLp a) - EuclideanSpace.single a ((x i).ofLp (a + 1))).ofLp k = ((ge a ∘ x) i).ofLp k -/ simp [ge]
lemma ge_s (a) : ContDiff ℝ ∞ fun x : Cf N => ge a ∘ x := contDiff_pi.2 fun i => by simp only [Function.comp, ge]; /-> ⊢ ContDiff ℝ ∞ fun x => (x i).ofLp a • e3 (a + 1) - (x i).ofLp (a + 1) • e3 a -/ fun_prop
lemma turn_s (h : ContDiff ℝ ∞ u) (a) : ContDiff ℝ ∞ (turn a (a+1) u) := by
  rw [funext (turn_e a u)]; /-> ⊢ ContDiff ℝ ∞ fun x => (fderiv ℝ u x) (ge a ∘ x) -/ exact (h.fderiv_right (by simp)).clm_apply (ge_s a)
lemma ro_u (h : ContDiff ℝ ∞ u) (a) (x : Cf N) (t) : HasDerivAt (fun t => u (ro a t ∘ x)) (turn a (a+1) u (ro a t ∘ x)) t := by
  rw [turn_e]; /-> ⊢ HasDerivAt (fun t => u (ro a t ∘ x)) ((fderiv ℝ u (ro a t ∘ x)) (ge a ∘ ro a t ∘ x)) t -/ exact (h.differentiable (by simp) _).hasFDerivAt.comp_hasDerivAt t (hasDerivAt_pi.2 fun i => ro_d a t (x i))
def t2 (a : Fin 3) (u : Fn N) (x : Cf N) := deriv (deriv fun t => u (ro a t ∘ x)) 0
lemma t2_e (h : ContDiff ℝ ∞ u) (a x) : t2 a u x = turn a (a+1) (turn a (a+1) u) x := by
  rw [t2, funext fun t => (ro_u h a x t).deriv, (ro_u (turn_s h a) a x 0).deriv]; /-> ⊢ turn a (a + 1) (turn a (a + 1) u) (ro a 0 ∘ x) = turn a (a + 1) (turn a (a + 1) u) x -/ simp
lemma t2_ax (h : ContDiff ℝ ∞ u) {a x} (e : ∀ t, u (ro a t ∘ x) + u (ro a (-t) ∘ x) = 2*cos t*u x) : t2 a u x = -u x := by
  have A t := ((ro_u h a x t).fun_add ((ro_u h a x _).comp t (hasDerivAt_neg t))).unique (by simpa only [Function.comp_apply, e] using ((hasDerivAt_cos t).const_mul 2).mul_const (u x))
  --> A : ∀ (t : ℝ), turn a (a + 1) u (ro a t ∘ x) + turn a (a + 1) u (ro a (-t) ∘ x) * -1 = 2 * -sin t * u x
  have s := turn_s h a
  --> s : ContDiff ℝ ∞ (turn a (a + 1) u)
  have B := ((ro_u s a x 0).fun_add (((ro_u s a x _).comp 0 (hasDerivAt_neg 0)).mul_const (-1))).unique (by simpa only [Function.comp_apply, A] using ((hasDerivAt_sin 0).fun_neg.const_mul 2).mul_const (u x))
  --> B : turn a (a + 1) (turn a (a + 1) u) (ro a 0 ∘ x) + turn a (a + 1) (turn a (a + 1) u) (ro a (-0) ∘ x) * -1 * -1 = 2 * -cos 0 * u x
  rw [t2_e h]; simp at B; /-> B : turn a (a + 1) (turn a (a + 1) u) x + turn a (a + 1) (turn a (a + 1) u) x = -(2 * u x)  ⊢ turn a (a + 1) (turn a (a + 1) u) x = -u x -/ linarith
def ry (r : Space) : Space := !₂[r 0, -r 1, r 2]
lemma ry_iso : ∃ R : Iso, ry = R := ⟨LinearIsometry.toLinearIsometryEquiv ⟨⟨⟨ry, fun y z => by ext k; fin_cases k <;> simp [ry, add_comm]⟩, fun c y => by ext k; fin_cases k <;> simp [ry]⟩, fun y => by
  --> ⊢ ‖{ toFun := ry, map_add' := ⋯, map_smul' := ⋯ } y‖ = ‖y‖
  refine (sq_eq_sq₀ (norm_nonneg _) (norm_nonneg _)).1 ?_
  --> ⊢ ‖{ toFun := ry, map_add' := ⋯, map_smul' := ⋯ } y‖ ^ 2 = ‖y‖ ^ 2
  rw [nsq, nsq]; simp [ry]⟩ rfl, rfl⟩
structure Ang (u : Fn N) : Prop where
  l : ∀ x, t2 0 u x + t2 1 u x + t2 2 u x = -2*u x
  a : ∀ t x, u (ro 0 t ∘ x) + u (ro 0 (-t) ∘ x) = 2*cos t*u x
  y : ∀ x, u (ry ∘ x) = u x
lemma Ang.ct (h : Ang u) (n) : Ang (ct n * u) := by
  have e a t (x : Cf N) : Z.ct n (ro a t ∘ x) = Z.ct n x := by obtain ⟨R, h⟩ := ro_iso a t; /-> R : Iso;  h : ro a t = ⇑R -/ rw [h, ct_r]
  refine ⟨fun x => ?_, fun t x => ?_, fun x => ?_⟩
  --> x : Cf N  ⊢ t2 0 (Z.ct n * u) x + t2 1 (Z.ct n * u) x + t2 2 (Z.ct n * u) x = -2 * (Z.ct n * u) x
  · have := h.l x; simp only [t2, Pi.mul_apply, e, deriv_const_mul_field'] at this ⊢; /-> this : deriv (deriv fun t => u (ro 0 t ∘ x)) 0 + deriv (deriv fun t => u (ro 1 t ∘ x)) 0 + deriv (deriv fun t => u (ro 2 t ∘ x)) 0 = -2 * u x  ⊢ Z.ct n x * deriv (deriv fun x_1 => u (ro 0 x_1 ∘ x)) 0 + Z.ct n x * deriv (deriv fun x_1 => u (ro 1 x_1 ∘ x)) 0 + Z.ct n x * deriv (deriv fun x_1 => u (ro 2 x_1 ∘ x)) 0 = -2 * (Z.ct n x * u x) -/ linear_combination Z.ct n x*this
  --> t : ℝ;  x : Fin N → Space
  --> ⊢ (Z.ct n * u) (ro 0 t ∘ x) + (Z.ct n * u) (ro 0 (-t) ∘ x) = 2 * cos t * (Z.ct n * u) x
  · simp only [Pi.mul_apply, e]; /-> ⊢ Z.ct n x * u (ro 0 t ∘ x) + Z.ct n x * u (ro 0 (-t) ∘ x) = 2 * cos t * (Z.ct n x * u x) -/ linear_combination Z.ct n x*h.a t x
  --> x : Fin N → Space  ⊢ (Z.ct n * u) (ry ∘ x) = (Z.ct n * u) x
  · obtain ⟨R, r⟩ := ry_iso; rw [Pi.mul_apply, h.y, r, ct_r]; /-> R : Iso;  r : ry = ⇑R  ⊢ Z.ct n x * u x = (Z.ct n * u) x -/ rfl
lemma Ang.pm (h : Ang u) (σ) : Ang (pm σ u) := ⟨fun x => h.l (x ∘ σ), fun t x => h.a t (x ∘ σ), fun x => h.y (x ∘ σ)⟩
def sc (c : ℝ) (u : Fn N) : Fn N := fun x => u (c • x)
lemma sc_r (R : Iso) (c : ℝ) (x : Cf N) : c • (R ∘ x) = R ∘ (c • x) := by funext i; /-> i : Fin N  ⊢ (c • ⇑R ∘ x) i = (⇑R ∘ (c • x)) i -/ simp
lemma Ang.sc (h : Ang u) (c) : Ang (sc c u) := by
  have e a t (x : Cf N) : c • (ro a t ∘ x) = ro a t ∘ (c • x) := by obtain ⟨R, h⟩ := ro_iso a t; rw [h, sc_r]
  refine ⟨fun x => by simpa only [t2, Z.sc, e] using h.l (c • x), fun t x => by simpa only [Z.sc, e] using h.a t (c • x), fun x => ?_⟩
  --> x : Fin N → Space  ⊢ Z.sc c u (ry ∘ x) = Z.sc c u x
  obtain ⟨R, r⟩ := ry_iso; rw [Z.sc, r, sc_r, ← r, h.y]; /-> R : Iso;  r : ry = ⇑R  ⊢ u (c • x) = Z.sc c u x -/ rfl
def Vec (u : Fn N) := ∃ U : Cf N → Space, (∀ x, u x = U x 0) ∧ ∀ (R : Iso) x, U (R ∘ x) = R (U x)
lemma Vec.add : Vec u → Vec v → Vec (u+v) := fun ⟨U, a, b⟩ ⟨V, c, d⟩ => ⟨U+V, by simp [a, c], by simp [b, d]⟩
lemma Vec.mul (h : Vec u) (i : ∀ (R : Iso) x, v (R ∘ x) = v x) : Vec (v*u) := let ⟨U, a, b⟩ := h; ⟨fun x => v x • U x, by simp [a], by simp [b, i]⟩
lemma Vec.smul (h : Vec u) (c : ℝ) : Vec (c • u) := h.mul (v := fun _ => c) fun _ _ => rfl
lemma Vec.sub (a : Vec u) (b : Vec v) : Vec (u-v) := by simpa [sub_eq_add_neg] using a.add (b.smul (-1))
lemma Vec.pm (h : Vec u) (σ) : Vec (pm σ u) := let ⟨U, a, b⟩ := h; ⟨fun x => U (x ∘ σ), fun _ => a _, fun R x => b R (x ∘ σ)⟩
lemma Vec.sc (h : Vec u) (c) : Vec (sc c u) := let ⟨U, a, b⟩ := h; ⟨fun x => U (c • x), fun _ => a _, fun R x => by simp only [sc_r, b]⟩
lemma Vec.sum {ι} (s : Finset ι) {f : ι → Fn N} (h : ∀ i, Vec (f i)) : Vec (∑ i ∈ s, f i) :=
  sum_induction _ Vec (fun _ _ => Vec.add) ⟨0, by simp, by simp⟩ fun i _ => h i
lemma Vec.co (i : Fin N) : Vec fun x : Cf N => x i 0 := ⟨(· i), fun _ => rfl, fun _ _ => rfl⟩
lemma Vec.ang (h : Vec u) (s : ContDiff ℝ ∞ u) : Ang u := by
  obtain ⟨U, a, b⟩ := h
  --> U : Cf N → Space;  a : ∀ (x : Cf N), u x = (U x).ofLp 0
  --> b : ∀ (R : Iso) (x : Fin N → Space), U (⇑R ∘ x) = R (U x)
  have e k t x : u (ro k t ∘ x) = ro k t (U x) 0 := by obtain ⟨R, h⟩ := ro_iso k t; /-> R : Iso;  h : ro k t = ⇑R -/ rw [h, a, b]
  have A k (h : k ≠ 1) t x : u (ro k t ∘ x) + u (ro k (-t) ∘ x) = 2*cos t*u x := by rw [e, e, a]; /-> ⊢ (ro k t (U x)).ofLp 0 + (ro k (-t) (U x)).ofLp 0 = 2 * cos t * (U x).ofLp 0 -/ fin_cases k <;> simp [ro] at h ⊢ <;> ring
  refine ⟨fun x => ?_, A 0 (by decide), fun x => ?_⟩
  --> x : Cf N  ⊢ t2 0 u x + t2 1 u x + t2 2 u x = -2 * u x
  · rw [t2_ax s (A 0 (by decide) · x), t2_ax s (A 2 (by decide) · x)]; simp only [t2, e]; simp [ro]; /-> ⊢ -u x + -u x = -(2 * u x) -/ ring
  --> x : Fin N → Space  ⊢ u (ry ∘ x) = u x
  · obtain ⟨R, r⟩ := ry_iso; rw [r, a, b, ← r, a]; /-> R : Iso;  r : ry = ⇑R  ⊢ (ry (U x)).ofLp 0 = (U x).ofLp 0 -/ rfl
lemma Tst.turn (h : Tst (Om N) u) (a) : Tst (Om N) (turn a (a+1) u) :=
  .mk' (fun _ _ => (turn_s h.s a).contDiffAt) h.c h.o fun x n => by by_contra c; /-> c : x ∉ tsupport u  ⊢ False -/ simp [turn_e, fderiv_of_notMem_tsupport ℝ c] at n
end
def IsRad (f : Fn 1) := f = rad fun r => f ![r • e3 0]
lemma cv1 (g : Space → Space) (y) : g ∘ ![y] = ![g y] := (v1 _).symm
lemma ex1 {y z : Cf 1} (h : ∀ k, y 0 k = z 0 k) : y = z := by ext i k; /-> i : Fin 1;  k : Fin 3  ⊢ (y i).ofLp k = (z i).ofLp k -/ rw [Subsingleton.elim i 0, h]
lemma ang_rad {f : Fn 1} (s : ContDiff ℝ ∞ f) (h : Ang f) : IsRad f := by
  have tt a x : t2 a f x = fderiv ℝ (fderiv ℝ f) x (ge a ∘ x) (ge a ∘ x) + fderiv ℝ f x (ge a ∘ ge a ∘ x) := by
    have A := ((s.fderiv_right (m := ∞) (by simp)).differentiable (by simp) _).hasFDerivAt.comp_hasDerivAt 0 (hasDerivAt_pi.2 fun i => ro_d a 0 (x i))
    --> A : HasDerivAt (fderiv ℝ f ∘ fun x_1 i => ro a x_1 (x i)) ((fderiv ℝ (fderiv ℝ f) fun i => ro a 0 (x i)) fun i => ge a (ro a 0 (x i))) 0
    have B := A.clm_apply (hasDerivAt_pi.2 fun i => ro_d a 0 (ge a (x i)))
    --> B : HasDerivAt (fun y => ((fderiv ℝ f ∘ fun x_1 i => ro a x_1 (x i)) y) fun i => ro a y (ge a (x i))) ((((fderiv ℝ (fderiv ℝ f) fun i => ro a 0 (x i)) fun i => ge a (ro a 0 (x i))) fun i => ro a 0 (ge a (x i))) + ((fderiv ℝ f ∘ fun x_1 i => ro a x_1 (x i)) 0) fun i => ge a (ro a 0 (ge a (x i)))) 0
    have c t y : ro a t (ge a y) = ge a (ro a t y) := by fin_cases a <;> simp [ro, ge] <;> module
    rw [t2, funext fun t => (ro_u s a x t).deriv]; simp only [turn_e]
    --> ⊢ deriv (fun t => (fderiv ℝ f (ro a t ∘ x)) (ge a ∘ ro a t ∘ x)) 0 = …
    simpa [Function.comp_def, c] using B.deriv
  have ode (x : Cf 1) (y0 : x 0 1 = 0) : x 0 0^2*t2 2 f x + x 0 0*x 0 2*turn 2 (2+1) f x + (x 0 0^2-x 0 2^2)*f x = 0 := by
    have A := tt 0 x; have B := tt 1 x
    --> A : t2 0 f x = ((fderiv ℝ (fderiv ℝ f) x) (ge 0 ∘ x)) (ge 0 ∘ x) + (fderiv ℝ f x) (ge 0 ∘ ge 0 ∘ x)
    --> B : t2 1 f x = ((fderiv ℝ (fderiv ℝ f) x) (ge 1 ∘ x)) (ge 1 ∘ x) + (fderiv ℝ f x) (ge 1 ∘ ge 1 ∘ x)
    rw [show ge 0 ∘ ge 0 ∘ x = (-x 0 0) • dir 0 0 from ex1 (by intro k; fin_cases k <;> simp [ge, dir_ap, y0]), show ge 0 ∘ x = x 0 0 • dir 0 1 from ex1 (by intro k; fin_cases k <;> simp [ge, dir_ap, y0])] at A
    --> A : t2 0 f x = ((fderiv ℝ (fderiv ℝ f) x) ((x 0).ofLp 0 • dir 0 1)) ((x 0).ofLp 0 • dir 0 1) + (fderiv ℝ f x) (-(x 0).ofLp 0 • dir 0 0)
    rw [show ge 1 ∘ ge 1 ∘ x = (-x 0 2) • dir 0 2 from ex1 (by intro k; fin_cases k <;> simp [ge, dir_ap, y0]), show ge 1 ∘ x = (-x 0 2) • dir 0 1 from ex1 (by intro k; fin_cases k <;> simp [ge, dir_ap, y0])] at B
    --> B : t2 1 f x = ((fderiv ℝ (fderiv ℝ f) x) (-(x 0).ofLp 2 • dir 0 1)) (-(x 0).ofLp 2 • dir 0 1) + (fderiv ℝ f x) (-(x 0).ofLp 2 • dir 0 2)
    rw [turn_e, show ge 2 ∘ x = x 0 2 • dir 0 0 - x 0 0 • dir 0 2 from ex1 (by intro k; /-> k : Fin 3  ⊢ ((ge 2 ∘ x) 0).ofLp k = (((x 0).ofLp 2 • dir 0 0 - (x 0).ofLp 0 • dir 0 2) 0).ofLp k -/ fin_cases k <;> simp [ge, dir_ap])]
    --> ⊢ (x 0).ofLp 0 ^ 2 * t2 2 f x + (x 0).ofLp 0 * (x 0).ofLp 2 * (fderiv ℝ f x) ((x 0).ofLp 2 • dir 0 0 - (x 0).ofLp 0 • dir 0 2) + … = 0
    simp at A B ⊢
    --> A : t2 0 f x = (x 0).ofLp 0 * ((x 0).ofLp 0 * ((fderiv ℝ (fderiv ℝ f) x) (dir 0 1)) (dir 0 1)) + -((x 0).ofLp 0 * (fderiv ℝ f x) (dir 0 0))
    --> B : t2 1 f x = (x 0).ofLp 2 * ((x 0).ofLp 2 * ((fderiv ℝ (fderiv ℝ f) x) (dir 0 1)) (dir 0 1)) + -((x 0).ofLp 2 * (fderiv ℝ f x) (dir 0 2))
    --> ⊢ (x 0).ofLp 0 ^ 2 * t2 2 f x + (x 0).ofLp 0 * (x 0).ofLp 2 * ((x 0).ofLp 2 * (fderiv ℝ f x) (dir 0 0) - (x 0).ofLp 0 * (fderiv ℝ f x) (dir 0 2)) + … = 0
    linear_combination x 0 0^2*(h.l x - B) + x 0 2^2*A - (x 0 0^2+x 0 2^2)*t2_ax s (h.a · x)
  have mer (r : ℝ) (hr : 0 < r) (t) (ht : t ∈ Set.Ioo (-(π/2)) (π/2)) : f ![ro 2 t (r • e3 0)] = cos t*f ![r • e3 0] := by
    have A := ro_u s 2 ![r • e3 0]; have B := ro_u (turn_s s 2) 2 ![r • e3 0]
    --> A : ∀ (t : ℝ), HasDerivAt (fun t => f (ro 2 t ∘ ![r • e3 0])) (turn 2 (2 + 1) f (ro 2 t ∘ ![r • e3 0])) t
    --> B : ∀ (t : ℝ), HasDerivAt (fun t => turn 2 (2 + 1) f (ro 2 t ∘ ![r • e3 0])) (turn 2 (2 + 1) (turn 2 (2 + 1) f) (ro 2 t ∘ ![r • e3 0])) t
    simp only [cv1, ← t2_e s] at A B
    --> A : ∀ (t : ℝ), HasDerivAt (fun t => f ![ro 2 t (r • e3 0)]) (turn 2 (2 + 1) f ![ro 2 t (r • e3 0)]) t
    --> B : ∀ (t : ℝ), HasDerivAt (fun t => turn 2 (2 + 1) f ![ro 2 t (r • e3 0)]) (t2 2 f ![ro 2 t (r • e3 0)]) t
    have D t : HasDerivAt (fun t => cos t*(cos t*turn 2 (2+1) f ![ro 2 t (r • e3 0)]+sin t*f ![ro 2 t (r • e3 0)])) 0 t := by
      refine ((hasDerivAt_cos t).fun_mul (((hasDerivAt_cos t).fun_mul (B t)).fun_add ((hasDerivAt_sin t).fun_mul (A t)))).congr_deriv ?_
      --> ⊢ -sin t * … + cos t * (-sin t * turn 2 (2 + 1) f ![ro 2 t (r • e3 0)] + cos t * t2 2 f ![ro 2 t (r • e3 0)] + (cos t * f ![ro 2 t (r • e3 0)] + sin t * turn 2 (2 + 1) f ![ro 2 t (r • e3 0)])) = 0
      have := ode ![ro 2 t (r • e3 0)] (by simp [ro])
      --> this : (![ro 2 t (r • e3 0)] 0).ofLp 0 ^ 2 * t2 2 f ![ro 2 t (r • e3 0)] + (![ro 2 t (r • e3 0)] 0).ofLp 0 * (![ro 2 t (r • e3 0)] 0).ofLp 2 * turn 2 (2 + 1) f ![ro 2 t (r • e3 0)] + ((![ro 2 t (r • e3 0)] 0).ofLp 0 ^ 2 - (![ro 2 t (r • e3 0)] 0).ofLp 2 ^ 2) * f ![ro 2 t (r • e3 0)] = 0
      rw [show ![ro 2 t (r • e3 0)] 0 0 = r*cos t by simp [ro]; ring, show ![ro 2 t (r • e3 0)] 0 2 = -r*sin t by simp [ro]; ring] at this
      --> this : (r * cos t) ^ 2 * t2 2 f ![ro 2 t (r • e3 0)] + r * cos t * (-r * sin t) * … + ((r * cos t) ^ 2 - (-r * sin t) ^ 2) * f ![ro 2 t (r • e3 0)] = 0
      apply mul_left_cancel₀ (pow_pos hr 2).ne'; /-> ⊢ r ^ 2 * (… + …) = r ^ 2 * 0 -/ linarith
    have K t := is_const_of_deriv_eq_zero (fun t => (D t).differentiableAt) (fun t => (D t).deriv) t (π/2)
    --> K : ∀ (t : ℝ), cos t * (cos t * turn 2 (2 + 1) f ![ro 2 t (r • e3 0)] + sin t * f ![ro 2 t (r • e3 0)]) = cos (π / 2) * (cos (π / 2) * turn 2 (2 + 1) f ![ro 2 (π / 2) (r • e3 0)] + sin (π / 2) * f ![ro 2 (π / 2) (r • e3 0)])
    simp only [cos_pi_div_two, zero_mul] at K
    --> K : ∀ (t : ℝ), cos t * (cos t * turn 2 (2 + 1) f ![ro 2 t (r • e3 0)] + sin t * f ![ro 2 t (r • e3 0)]) = 0
    have E t (ht : t ∈ Set.Ioo (-(π/2)) (π/2)) := (A t).fun_div (hasDerivAt_cos t) (cos_pos_of_mem_Ioo ht).ne'
    --> E : ∀ t ∈ Set.Ioo (-(π / 2)) (π / 2), HasDerivAt (fun y => f ![ro 2 y (r • e3 0)] / cos y) ((turn 2 (2 + 1) f ![ro 2 t (r • e3 0)] * cos t - f ![ro 2 t (r • e3 0)] * -sin t) / cos t ^ 2) t
    have := isOpen_Ioo.is_const_of_deriv_eq_zero isPreconnected_Ioo (fun t h => (E t h).differentiableAt.differentiableWithinAt)
      (fun t h => (E t h).deriv.trans (div_eq_zero_iff.2 (.inl (by linarith [(mul_eq_zero.1 (K t)).resolve_left (cos_pos_of_mem_Ioo h).ne'])))) ht (y := 0) (by simp [pi_pos])
    --> this : f ![ro 2 t (r • e3 0)] / cos t = f ![ro 2 0 (r • e3 0)] / cos 0
    rw [div_eq_iff (cos_pos_of_mem_Ioo ht).ne'] at this; /-> this : f ![ro 2 t (r • e3 0)] = f ![ro 2 0 (r • e3 0)] / cos 0 * cos t -/ simpa [mul_comm] using this
  have ax t (y : Space) (y0 : y 1 = 0) : f ![ro 0 t y] = cos t*f ![y] := by
    have a := h.a t ![y]; have b := h.y ![ro 0 t y]
    --> a : f (ro 0 t ∘ ![y]) + f (ro 0 (-t) ∘ ![y]) = 2 * cos t * f ![y]
    --> b : f (ry ∘ ![ro 0 t y]) = f ![ro 0 t y]
    simp only [cv1] at a b
    --> a : f ![ro 0 t y] + f ![ro 0 (-t) y] = 2 * cos t * f ![y];  b : f ![ry (ro 0 t y)] = f ![ro 0 t y]
    rw [show ry (ro 0 t y) = ro 0 (-t) y by ext k; fin_cases k <;> simp [ry, ro, y0]] at b; /-> b : f ![ro 0 (-t) y] = f ![ro 0 t y] -/ linarith
  ext x; rw [← v1 x]; generalize x 0 = y; simp only [rad, Matrix.cons_val_zero]
  --> x : Cf 1;  y : Space  ⊢ f ![y] = y.ofLp 0 / ‖y‖ * f ![‖y‖ • e3 0]
  by_cases z : y 0 = 0
  --> z : y.ofLp 0 = 0
  · have := ax (π/2) !₂[y 1, 0, y 2] rfl
    --> this : f ![ro 0 (π / 2) !₂[y.ofLp 1, 0, y.ofLp 2]] = cos (π / 2) * f ![!₂[y.ofLp 1, 0, y.ofLp 2]]
    rw [show ro 0 (π/2) !₂[y 1, 0, y 2] = y by ext k; fin_cases k <;> simp [ro, z]] at this; /-> this : f ![y] = cos (π / 2) * f ![!₂[y.ofLp 1, 0, y.ofLp 2]] -/ simp [this, z]
  --> z : ¬y.ofLp 0 = 0
  have pol (w : ℂ) := And.intro (Complex.norm_mul_cos_arg w) (Complex.norm_mul_sin_arg w)
  --> pol : ∀ (w : ℂ), ‖w‖ * cos w.arg = w.re ∧ ‖w‖ * sin w.arg = w.im
  set w : ℂ := ⟨y 0, y 1⟩
  set v : ℂ := ⟨‖w‖, -y 2⟩
  have wp : 0 < ‖w‖ := norm_pos_iff.2 fun h => z (congrArg Complex.re h)
  have nv : ‖v‖ = ‖y‖ := (sq_eq_sq₀ (norm_nonneg _) (norm_nonneg _)).1 (by rw [Complex.sq_norm, Complex.normSq_mk, ← pow_two, Complex.sq_norm, Complex.normSq_mk, nsq]; /-> ⊢ y.ofLp 0 * y.ofLp 0 + y.ofLp 1 * y.ofLp 1 + -y.ofLp 2 * -y.ofLp 2 = y.ofLp 0 ^ 2 + y.ofLp 1 ^ 2 + y.ofLp 2 ^ 2 -/ ring)
  have yp : 0 < ‖y‖ := norm_pos_iff.2 fun h => z (by simp [h])
  obtain ⟨a : _ = y 0, b : _ = y 1⟩ := pol w; obtain ⟨c : _ = ‖w‖, d : _ = -y 2⟩ := pol v
  --> a : ‖w‖ * cos w.arg = y.ofLp 0;  b : ‖w‖ * sin w.arg = y.ofLp 1;  c : ‖v‖ * cos v.arg = ‖w‖
  --> d : ‖v‖ * sin v.arg = -y.ofLp 2
  rw [nv] at c d; rw [← c] at a b
  --> a : ‖y‖ * cos v.arg * cos w.arg = y.ofLp 0;  b : ‖y‖ * cos v.arg * sin w.arg = y.ofLp 1
  --> c : ‖y‖ * cos v.arg = ‖w‖;  d : ‖y‖ * sin v.arg = -y.ofLp 2
  have := ax w.arg (ro 2 v.arg (‖y‖ • e3 0)) (by simp [ro])
  --> this : f ![ro 0 w.arg (ro 2 v.arg (‖y‖ • e3 0))] = cos w.arg * f ![ro 2 v.arg (‖y‖ • e3 0)]
  rw [mer _ yp _ (abs_lt.1 (Complex.abs_arg_lt_pi_div_two_iff.2 (.inl wp))), show ro 0 w.arg (ro 2 v.arg (‖y‖ • e3 0)) = y by ext k; fin_cases k <;> simp [ro] <;> linarith] at this
  --> this : f ![y] = cos w.arg * (cos v.arg * f ![‖y‖ • e3 0])
  rw [this, ← a]; /-> ⊢ cos w.arg * (cos v.arg * f ![‖y‖ • e3 0]) = ‖y‖ * cos v.arg * cos w.arg / ‖y‖ * f ![‖y‖ • e3 0] -/ fs

variable {u v : Fn 3} {f g : Fn 1}
def jn (z : Cf 2) (y : Cf 1) : Cf 3 := ![z 0, z 1, y 0]
lemma jn_s : ContDiff ℝ ∞ fun p : Cf 2 × Cf 1 => jn p.1 p.2 := contDiff_pi.2 fun i => by fin_cases i <;> simp [jn] <;> fun_prop
lemma jn_c (y) : Continuous (jn · y) := jn_s.continuous.comp (continuous_id.prodMk continuous_const)
def Pj (u : Fn 3) : Fn 1 := fun y => ∫ z, ss z * u (jn z y)
lemma ss_i : Integrable ss := ((volume_preserving_finTwoArrow Space).integrable_comp_of_integrable (es_i.mul_prod es_i)).div_const π
lemma Pj_i (a : Nice u) {c : Cf 2 → Cf 3} (h : Continuous c) : Integrable fun z => ss z * u (c z) :=
  let ⟨_, b⟩ := a.bdd; ss_i.mul_bdd (a.c.comp h).aestronglyMeasurable (.of_forall fun _ => b _)
lemma Pj_add (a : Nice u) (b : Nice v) : Pj (u+v) = Pj u + Pj v := by
  ext y; simp only [Pj, Pi.add_apply, mul_add]; /-> y : Cf 1  ⊢ ∫ (z : Cf 2), ss z * u (jn z y) + ss z * v (jn z y) = (∫ (z : Cf 2), ss z * u (jn z y)) + ∫ (z : Cf 2), ss z * v (jn z y) -/ exact integral_add (Pj_i a (jn_c y)) (Pj_i b (jn_c y))
lemma Pj_smul (c : ℝ) (u) : Pj (c • u) = c • Pj u := by ext y; /-> y : Cf 1  ⊢ Pj (c • u) y = (c • Pj u) y -/ simp [Pj, mul_left_comm _ c, integral_const_mul]
lemma Pj_sub (a : Nice u) (b : Nice v) : Pj (u-v) = Pj u - Pj v := by rw [eq_sub_iff_add_eq, ← Pj_add (a.sub b) b]; /-> ⊢ Pj (u - v + v) = Pj u -/ simp
lemma Pj_sum {m} {f : Fin m → Fn 3} (a : ∀ i, Nice (f i)) (c : Fin m → ℝ) (y) : Pj (∑ i, c i • f i) y = ∑ i, c i * Pj (f i) y := by
  simp only [Pj, Finset.sum_apply, Pi.smul_apply, smul_eq_mul, mul_sum, mul_left_comm (ss _), ← integral_const_mul]
  --> ⊢ ∫ (z : Cf 2), ∑ x, c x * (ss z * f x (jn z y)) = ∑ i, ∫ (a : Cf 2), c i * (ss a * f i (jn a y))
  exact integral_finset_sum _ fun i _ => (Pj_i (a i) (jn_c y)).const_mul _
lemma Pj_d (a : Nice u) (b : Nice v) (c : ℝ → Cf 2 → Cf 3) (cc : ∀ t, Continuous (c t)) (d : ∀ z t, HasDerivAt (fun t => u (c t z)) (v (c t z)) t) (t) :
    HasDerivAt (fun t => ∫ z, ss z*u (c t z)) (∫ z, ss z*v (c t z)) t := by
  obtain ⟨C, h⟩ := b.bdd
  --> C : ℝ;  h : ∀ (x : Cf 3), |v x| ≤ C
  exact (hasDerivAt_integral_of_dominated_loc_of_deriv_le (F' := fun t z => ss z*v (c t z)) univ_mem (.of_forall fun t => (Pj_i a (cc t)).1) (Pj_i a (cc t)) (Pj_i b (cc t)).1
    (.of_forall fun z t _ => mle le_rfl (h _)) (ss_i.abs.mul_const C) (.of_forall fun z t _ => (d z t).const_mul _)).2
lemma Pj_t (h : Tst (Om 3) u) : Tst (Om 1) (Pj u) := by
  have s : ContDiffOn ℝ ∞ _ Set.univ := contDiffOn_convolution_right_with_param_comp (μ := volume) (n := ⊤) (ContinuousLinearMap.mul ℝ ℝ) (v := fun _ => (0 : Cf 2)) (f := ss) (g := fun y z => u (jn (-z) y))
    contDiffOn_const isOpen_univ (h.c.image (f := fun x : Cf 3 => -![x 0, x 1]) (by fun_prop)) (fun y z _ n => image_eq_zero_of_notMem_tsupport fun t => n ⟨_, t, by simp [jn, v2]⟩)
    ss_i.locallyIntegrable (h.s.comp (jn_s.comp (contDiff_snd.neg.prodMk contDiff_fst))).contDiffOn
  --> s : ContDiffOn ℝ ∞ (fun x => MeasureTheory.convolution ss (fun z => u (jn (-z) x)) (ContinuousLinearMap.mul ℝ ℝ) volume 0) Set.univ
  simp [convolution_def, contDiffOn_univ] at s
  --> s : ContDiff ℝ ∞ fun x => ∫ (t : Cf 2), ss t * u (jn t x)
  refine .mk' (fun _ _ => s.contDiffAt) (h.c.image (f := fun x : Cf 3 => ![x 2]) (by fun_prop)) (by rintro _ ⟨x, t, rfl⟩; exact om1 (h.o t)) fun y n => ?_
  --> y : Cf 1;  n : Pj u y ≠ 0  ⊢ y ∈ (fun x => ![x 2]) '' tsupport u
  obtain ⟨z, hz⟩ := exists_ne_zero_of_integral_ne_zero n
  --> z : Cf 2;  hz : ss z * u (jn z y) ≠ 0
  exact ⟨_, subset_tsupport u (right_ne_zero_of_mul hz), v1 y⟩
lemma Pj_r (u) {r : Space → Space} (h : ∃ R : Iso, r = R) (y) : Pj u (r ∘ y) = ∫ z, ss z * u (r ∘ jn z y) := by
  obtain ⟨R, rfl⟩ := h
  --> R : Iso  ⊢ Pj u (⇑R ∘ y) = ∫ (z : Cf 2), ss z * u (⇑R ∘ jn z y)
  rw [Pj, ← int_rot fun _ => R]; congr 1; ext z; rw [← v3 (R ∘ _)]; /-> z : Cf 2  ⊢ (ss fun i => R (z i)) * u (jn (fun i => R (z i)) (⇑R ∘ y)) = ss z * u ![(⇑R ∘ jn z y) 0, (⇑R ∘ jn z y) 1, (⇑R ∘ jn z y) 2] -/ simp [ss, es, jn]
lemma Pj_rad (h : Tst (Om 3) u) (a : Ang u) : IsRad (Pj u) := by
  have cc k y t : Continuous fun z => ro k t ∘ jn z y := by
    obtain ⟨R, r⟩ := ro_iso k t; rw [r]; /-> R : Iso;  r : ro k t = ⇑R  ⊢ Continuous fun z => ⇑R ∘ jn z y -/ exact continuous_pi fun i => R.continuous.comp ((continuous_apply i).comp (jn_c y))
  have d {u} (h : Tst (Om 3) u) k y : (deriv fun t => Pj u (ro k t ∘ y)) = fun t => Pj (turn k (k+1) u) (ro k t ∘ y) := by
    ext t; simp only [Pj_r _ (ro_iso k _)]; /-> t : ℝ  ⊢ deriv (fun t => ∫ (z : Cf 2), ss z * u (ro k t ∘ jn z y)) t = ∫ (z : Cf 2), ss z * turn k (k + 1) u (ro k t ∘ jn z y) -/ exact (Pj_d h.nice (h.turn k).nice _ (cc k y) (fun z t => ro_u h.s k _ t) t).deriv
  refine ang_rad (Pj_t h).s ⟨fun y => ?_, fun t y => ?_, fun y => by rw [Pj_r _ ry_iso]; simp only [a.y]; /-> y : Fin 1 → Space  ⊢ ∫ (z : Cf 2), ss z * u (jn z y) = Pj u y -/ rfl⟩
  --> y : Cf 1  ⊢ t2 0 (Pj u) y + t2 1 (Pj u) y + t2 2 (Pj u) y = -2 * Pj u y
  · have n k := ((h.turn k).turn k).nice
    --> n : ∀ (k : Fin 3), Nice (turn k (k + 1) (turn k (k + 1) u))
    simp only [t2, d h, d (h.turn _), ro0, Function.id_comp]
    --> ⊢ Pj (turn 0 (0 + 1) (turn 0 (0 + 1) u)) y + Pj (turn 1 (1 + 1) (turn 1 (1 + 1) u)) y + Pj (turn 2 (2 + 1) (turn 2 (2 + 1) u)) y = -2 * Pj u y
    have := congrFun (Pj_add ((n 0).add (n 1)) (n 2)) y
    --> this : Pj (turn 0 (0 + 1) (turn 0 (0 + 1) u) + turn 1 (1 + 1) (turn 1 (1 + 1) u) + turn 2 (2 + 1) (turn 2 (2 + 1) u)) y = (Pj (turn 0 (0 + 1) (turn 0 (0 + 1) u) + turn 1 (1 + 1) (turn 1 (1 + 1) u)) + Pj (turn 2 (2 + 1) (turn 2 (2 + 1) u))) y
    rw [Pj_add (n 0) (n 1)] at this; refine this.symm.trans (Eq.trans ?_ (congrFun (Pj_smul (-2) u) y))
    --> this : … = (Pj (turn 0 (0 + 1) (turn 0 (0 + 1) u)) + Pj (turn 1 (1 + 1) (turn 1 (1 + 1) u)) + …) y
    --> ⊢ Pj (turn 0 (0 + 1) (turn 0 (0 + 1) u) + turn 1 (1 + 1) (turn 1 (1 + 1) u) + turn 2 (2 + 1) (turn 2 (2 + 1) u)) y = Pj (-2 • u) y
    congr 1; ext x; simp only [Pi.add_apply, ← t2_e h.s]; /-> x : Cf 3  ⊢ t2 0 u x + t2 1 u x + t2 2 u x = (-2 • u) x -/ exact a.l x
  --> t : ℝ;  y : Fin 1 → Space  ⊢ Pj u (ro 0 t ∘ y) + Pj u (ro 0 (-t) ∘ y) = 2 * cos t * Pj u y
  · simp only [Pj_r _ (ro_iso 0 _)]; rw [← integral_add (Pj_i h.nice (cc ..)) (Pj_i h.nice (cc ..)), Pj, ← integral_const_mul]
    --> ⊢ ∫ (a : Cf 2), ss a * u (ro 0 t ∘ jn a y) + ss a * u (ro 0 (-t) ∘ jn a y) = ∫ (a : Cf 2), 2 * cos t * (ss a * u (jn a y))
    simp only [← mul_add, a.a, mul_left_comm]
lemma Pj_ip (a : Nice f) (b : Nice u) : ip (tn ss f) u = ip f (Pj u) := by
  rw [ip, split_v 2, integral_prod _ ((split_i 2 _).1 ((nss.tn a).dec.int b.dec)), ← int1]; congr 1; ext y
  --> y : Cf 1
  --> ⊢ ∫ (y_1 : Cf 2), tn ss f (Fin.insertNth 2 (y 0, y_1).1 (y 0, y_1).2) * u (Fin.insertNth 2 (y 0, y_1).1 (y 0, y_1).2) = f y * Pj u y
  rw [Pj, ← integral_const_mul]; congr 1; ext z; simp [ins2, tn, v1, v2, jn]; /-> z : Cf 2  ⊢ ss z * f y * u (Matrix.vecCons (z 0) (Matrix.vecCons (z 1) y)) = f y * (ss z * u (Matrix.vecCons (z 0) (Matrix.vecCons (z 1) y))) -/ ring
lemma Pj_b (e) (h : Tst (Om 3) u) (t : Tst (Om 1) f) : b2 e (tn ss f) u = b1 e f (Pj u) := by
  have d k : dd (dir 0 k) (Pj u) = Pj (dd (dir 2 k) u) := by
    ext y
    --> y : Cf 1  ⊢ dd (dir 0 k) (Pj u) y = Pj (dd (dir 2 k) u) y
    refine (Pj_d h.nice (h.dd (dir 2 k)).nice (fun t z => jn z (y+t • dir 0 k)) (fun _ => jn_c _) (fun z t => ?_) 0).deriv.trans (by simp [Pj])
    --> z : Cf 2;  t : ℝ
    --> ⊢ HasDerivAt (fun t => u (jn z (y + t • dir 0 k))) (dd (dir 2 k) u (jn z (y + t • dir 0 k))) t
    have e (t : ℝ) : jn z (y+t • dir 0 k) = jn z y + t • dir 2 k := by funext i; /-> i : Fin 3  ⊢ jn z (y + t • dir 0 k) i = (jn z y + t • dir 2 k) i -/ fin_cases i <;> simp [jn, dir_ap]
    simp only [e, dd_f h.s]
    --> ⊢ HasDerivAt (fun t => u (jn z y + t • dir 2 k)) ((fderiv ℝ u (jn z y + t • dir 2 k)) (dir 2 k)) t
    exact ((h.s.differentiable (by simp) _).hasFDerivAt.comp_hasDerivAt t (((hasDerivAt_id' t).smul_const (dir 2 k)).const_add (jn z y))).congr_deriv (by simp)
  have : PF (iv 2 2) (tn ss f) u = PF (iv 0 0) f (Pj u) := by
    convert Pj_ip (t.mul' (iv_sm 0 0)).nice h.nice using 1 <;> refine int_om fun x _ => ?_ <;> pw [] <;> ring
  simp only [b2, b1, this, KK, dd_t2, d, Pj_ip (t.dd _).nice (h.dd _).nice, Pj_ip t.nice h.nice]
lemma IsRad.add (a : IsRad f) (b : IsRad g) : IsRad (f+g) := by
  ext x; simp only [rad, Pi.add_apply, mul_add]; /-> x : Cf 1  ⊢ f x + g x = (x 0).ofLp 0 / ‖x 0‖ * f ![‖x 0‖ • e3 0] + (x 0).ofLp 0 / ‖x 0‖ * g ![‖x 0‖ • e3 0] -/ exact congrArg₂ _ (congrFun a x) (congrFun b x)
lemma rad_o (h y) : rad h ![-y] = -rad h ![y] := by simp [rad, neg_div]
lemma sp_gap {w} (s : Sp w) (z : Pj w = 0) {E} (h : E ≤ -0.9879) : (2*gn 0 w^2+gn 2 w^2)/27 + 0.08*nr w^2 ≤ HH E w w := by
  have z1 y : ∫ z : Cf 2, ss z*w ![z 0, z 1, y] = 0 := congrFun z ![y]
  have fl (F : Space → Space → ℝ) : ∫ z : Cf 2, ss z*F (z 1) (z 0) = ∫ z : Cf 2, ss z*F (z 0) (z 1) := by rw [← int_pm sw]; /-> ⊢ ∫ (x : Cf 2), ss (x ∘ ⇑sw) * F ((x ∘ ⇑sw) 1) ((x ∘ ⇑sw) 0) = ∫ (z : Cf 2), ss z * F (z 0) (z 1) -/ simp [ss, mul_comm]
  have z2 y : ∫ z : Cf 2, ss z*w ![z 0, y, z 1] = 0 := by
    have := congrFun (Pj_sub (s.n.smul (-1)) (s.n.pm s02)) ![y]
    --> this : Pj (-1 • w - pm s02 w) ![y] = (Pj (-1 • w) - Pj (pm s02 w)) ![y]
    rw [← s.c, Pj_smul, z] at this; simp [Pj, pm, jn, sym_p s.s y] at this
    --> this : ∫ (z : Cf 2), ss z * w ![z 0, y, z 1] = -∫ (z : Cf 2), ss z * w ![z 1, y, z 0]
    linarith [fl fun a b => w ![a,y,b]]
  have := gap s.n (fun i j n x => by
    --> i j : Fin 3;  n : i ≠ j;  x : Cf 3  ⊢ Av i (Av j w) x = 0
    rw [AvAv s.n]; refine mul_eq_zero_of_right _ ?_
    --> ⊢ ∫ (z : Cf 2), ss z * w (Function.update (Function.update x i (z 0)) j (z 1)) = 0
    conv_lhs => enter [2, z]; rw [← v3 (Function.update _ _ _)]
    --> ⊢ ∫ (z : Cf 2), ss z * w ![Function.update (Function.update x i (z 0)) j (z 1) 0, Function.update (Function.update x i (z 0)) j (z 1) 1, Function.update (Function.update x i (z 0)) j (z 1) 2] = 0
    fin_cases i <;> fin_cases j <;> simp [z1, z2, sym_p s.s (x 0), fun y => fl fun a b => w ![a,y,b], fun y => fl fun a b => w ![a,b,y]] at n ⊢) E
  --> this : (∑ i, KK i w w) / 27 - (E + (0.3266 * ↑3 + 0.98) / 2.16) * ip w w ≤ HH E w w
  have e := fG.s s.s
  --> e : sn (KK 1) w = sn (KK 0) w
  simp only [Fin.sum_univ_three, (pK _).sq, pip.sq] at this e; rw [e] at this; push_cast at this
  --> this : (sn (KK 0) w ^ 2 + sn (KK 0) w ^ 2 + sn (KK 2) w ^ 2) / 27 - (E + (0.3266 * 3 + 0.98) / 2.16) * sn ip w ^ 2 ≤ HH E w w
  nlinarith [sq_nonneg (nr w)]
variable {P ρ : Fn 2} {Ec e : ℝ}
def EOK (e : ℝ) := -6.313e-4 ≤ e ∧ e ≤ -6.312e-4
lemma Core.low (C : Core P ρ Ec) (a : Ob g) (a1 : nr g ≤ 1) (he : EOK e) : ∃ S : Finset ℝ, S.card ≤ 26 ∧ ∀ u, Tst (Om 3) u → Sp u → IsRad (Pj u) →
    (∀ r ∈ S, Pj u ![r • e3 0] = 0) → Wf (tn ρ g) u u ≤ HH (Ec+e) u u := by
  obtain ⟨S, c, H⟩ := count
  --> S : Finset ℝ;  c : #S ≤ 26
  --> H : ∀ (h : ℝ → ℝ), ContDiff ℝ ∞ h → HasCompactSupport h → Nice (rad h) → (∀ r ∈ S, h r = 0) → 0 ≤ cr 0.741 (1.5 * 47 / 49) (-1.18) 9388e-7 (rad h)
  refine ⟨S, c, fun u t s r z => ?_⟩
  --> u : Cf 3 → ℝ;  t : Tst (Om 3) u;  s : Sp u;  r : IsRad (Pj u);  z : ∀ r ∈ S, Pj u ![r • e3 0] = 0
  have tf := Pj_t t
  --> tf : Tst (Om 1) (Pj u)
  have th : Tst Set.univ fun r : ℝ => Pj u ![r • e3 0] := tf.comp (contDiff_pi.2 fun i => by simp; fun_prop) (fun x => x 0 0) (by fun_prop) (by simp) (by simp)
  have H := H _ th.s th.c (by rw [← r]; exact tf.nice) z
  --> H : 0 ≤ cr 0.741 (1.5 * 47 / 49) (-1.18) 9388e-7 (rad fun r => Pj u ![r • e3 0])
  rw [← r] at H
  --> H : 0 ≤ cr 0.741 (1.5 * 47 / 49) (-1.18) 9388e-7 (Pj u)
  have o : Ob (Pj u) := ⟨tf.nice, by rw [r]; exact rad_o _, (tf.mul' (iv_sm 0 0)).nice.dec⟩
  have n := C.v.nice; have nf := o.n; have nu := s.n
  --> n : Nice P;  nf : Nice (Pj u);  nu : Nice u
  have sw := s.sub (sp_T (n.tn nf) (tn_sy C.s _))
  --> sw : Sp (u - TT (tn P (Pj u)))
  have A := C.wb a a1 o sw
  --> A : Wf (tn ρ g) (TT (tn P (Pj u)) + (u - TT (tn P (Pj u)))) (TT (tn P (Pj u)) + (u - TT (tn P (Pj u)))) ≤ 0.558 * mm (Pj u) ^ 2 + 39e-5 * gn 0 (Pj u) ^ 2 + 48e-7 * nr (Pj u) ^ 2 + 72e-3 * (gn 0 (u - TT (tn P (Pj u))) * gn 2 (u - TT (tn P (Pj u)))) + 2e-3 * gn 0 (u - TT (tn P (Pj u))) ^ 2 + 1e-4 * nr (u - TT (tn P (Pj u))) ^ 2
  have B := (abs_le.1 (C.hb (e := e) o sw (abs_le.2 ⟨by linarith [he.1], by linarith [he.2]⟩) (by
    --> ⊢ b2 e (tn ss (Pj u)) (u - TT (tn P (Pj u))) = 0
    bil (bb2 e); rw [Pj_b e t tf, b2_T e nss n o (.inl rfl), C.o]; ring))).1
  --> B : -(0.742 * mm (Pj u) ^ 2 + 86e-4 * gn 0 (Pj u) ^ 2 + 32e-7 * nr (Pj u) ^ 2 + 86e-4 * gn 2 (u - TT (tn P (Pj u))) ^ 2 + 1e-5 * gn 0 (u - TT (tn P (Pj u))) ^ 2 + 79e-3 * nr (u - TT (tn P (Pj u))) ^ 2) ≤ HH (Ec + e) (TT (tn P (Pj u)) + (u - TT (tn P (Pj u)))) (TT (tn P (Pj u)) + (u - TT (tn P (Pj u)))) - HH (Ec + e) (u - TT (tn P (Pj u))) (u - TT (tn P (Pj u))) - 1.5 * b1 e (Pj u) (Pj u) - 0.121 * mm (Pj u) ^ 2
  have G := sp_gap sw (E := Ec+e) (by
    --> ⊢ Pj (u - TT (tn P (Pj u))) = 0
    unfold TT; simp (disch := nice) only [Pj_sub, Pj_smul]
    --> ⊢ Pj u - (Pj (tn P (Pj u)) - 2⁻¹ • Pj (pm s02 (tn P (Pj u))) - 2⁻¹ • Pj (pm s12 (tn P (Pj u)))) = 0
    generalize Pj u = f at *
    --> f : Fn 1;  r : IsRad f;  z : ∀ r ∈ S, f ![r • e3 0] = 0;  tf : Tst (Om 1) f
    --> th : Tst Set.univ fun r => f ![r • e3 0];  H : 0 ≤ cr 0.741 (1.5 * 47 / 49) (-1.18) 9388e-7 f
    --> o : Ob f;  nf : Nice f;  sw : Sp (u - TT (tn P f))
    --> A : Wf (tn ρ g) (TT (tn P f) + (u - TT (tn P f))) (TT (tn P f) + (u - TT (tn P f))) ≤ 0.558 * mm f ^ 2 + 39e-5 * gn 0 f ^ 2 + 48e-7 * nr f ^ 2 + 72e-3 * (gn 0 (u - TT (tn P f)) * gn 2 (u - TT (tn P f))) + 2e-3 * gn 0 (u - TT (tn P f)) ^ 2 + 1e-4 * nr (u - TT (tn P f)) ^ 2
    --> B : -(0.742 * mm f ^ 2 + 86e-4 * gn 0 f ^ 2 + 32e-7 * nr f ^ 2 + 86e-4 * gn 2 (u - TT (tn P f)) ^ 2 + 1e-5 * gn 0 (u - TT (tn P f)) ^ 2 + 79e-3 * nr (u - TT (tn P f)) ^ 2) ≤ HH (Ec + e) (TT (tn P f) + (u - TT (tn P f))) (TT (tn P f) + (u - TT (tn P f))) - HH (Ec + e) (u - TT (tn P f)) (u - TT (tn P f)) - 1.5 * b1 e f f - 0.121 * mm f ^ 2
    --> ⊢ f - (Pj (tn P f) - 2⁻¹ • Pj (pm s02 (tn P f)) - 2⁻¹ • Pj (pm s12 (tn P f))) = 0
    have a : Pj (tn P f) = f := by ext y; simp [Pj, tn, jn, v1, v2, ← mul_assoc, integral_mul_const]; /-> y : Cf 1  ⊢ (∫ (a : Cf 2), ss a * P a) * f y = f y -/ rw [← ip, C.o, one_mul]
    have b : Pj (pm s02 (tn P f)) = 0 := funext fun y => int_fl 0 fun z => by pw [jn, fl, ss, o.o]
    have c : Pj (pm s12 (tn P f)) = 0 := funext fun y => int_fl 1 fun z => by pw [jn, fl, ss, o.o]
    simp [a, b, c]) (by linarith [C.e, he.2])
  --> G : (2 * gn 0 (u - TT (tn P (Pj u))) ^ 2 + gn 2 (u - TT (tn P (Pj u))) ^ 2) / 27 + 8e-2 * nr (u - TT (tn P (Pj u))) ^ 2 ≤ HH (Ec + e) (u - TT (tn P (Pj u))) (u - TT (tn P (Pj u)))
  rw [add_sub_cancel] at A B
  --> A : Wf (tn ρ g) u u ≤ …
  --> B : … ≤ HH (Ec + e) u u - … - 1.5 * b1 e (Pj u) (Pj u) - 0.121 * mm (Pj u) ^ 2
  generalize u - TT (tn P (Pj u)) = w at *; generalize Pj u = f at *
  --> w : Cf 3 → ℝ;  sw : Sp w;  G : (2 * gn 0 w ^ 2 + gn 2 w ^ 2) / 27 + 8e-2 * nr w ^ 2 ≤ HH (Ec + e) w w
  --> f : Fn 1;  r : IsRad f;  z : ∀ r ∈ S, f ![r • e3 0] = 0;  tf : Tst (Om 1) f
  --> th : Tst Set.univ fun r => f ![r • e3 0];  H : 0 ≤ cr 0.741 (1.5 * 47 / 49) (-1.18) 9388e-7 f
  --> o : Ob f;  nf : Nice f
  --> A : Wf (tn ρ g) u u ≤ 0.558 * mm f ^ 2 + 39e-5 * gn 0 f ^ 2 + 48e-7 * nr f ^ 2 + 72e-3 * (gn 0 w * gn 2 w) + 2e-3 * gn 0 w ^ 2 + 1e-4 * nr w ^ 2
  --> B : -(0.742 * mm f ^ 2 + 86e-4 * gn 0 f ^ 2 + 32e-7 * nr f ^ 2 + 86e-4 * gn 2 w ^ 2 + 1e-5 * gn 0 w ^ 2 + 79e-3 * nr w ^ 2) ≤ HH (Ec + e) u u - HH (Ec + e) w w - 1.5 * b1 e f f - 0.121 * mm f ^ 2
  simp only [cr, b1, ← mm_sq, (pK _).sq, pip.sq] at H B
  --> H : 0 ≤ 0.741 * sn (KK 0) f ^ 2 - 1.5 * 47 / 49 * PF (iv 0 0) f f + -1.18 * mm f ^ 2 + 9388e-7 * sn ip f ^ 2
  --> B : … ≤ HH (Ec + e) u u - HH (Ec + e) w w - 1.5 * (2⁻¹ * sn (KK 0) f ^ 2 - 47 / 49 * PF (iv 0 0) f f - e * sn ip f ^ 2) - 0.121 * mm f ^ 2
  linarith [mul_le_mul_of_nonneg_right he.2 (sq_nonneg (nr f)), sq_nonneg (1.5*gn 0 w-gn 2 w), sq_nonneg (mm f), sq_nonneg (gn 0 f), sq_nonneg (nr f), sq_nonneg (nr w), sq_nonneg (gn 0 w), sq_nonneg (gn 2 w)]
lemma Core.up (C : Core P ρ Ec) (a : Ob g) (a1 : nr g ≤ 1) (he : EOK e) (o : Ob f) :
    HH (Ec+e) (TT (tn P f)) (TT (tn P f)) + Wf (tn ρ g) (TT (tn P f)) (TT (tn P f)) ≤ cr 0.759 (1.5*47/49) 1.421 9.55e-4 f := by
  have s : Sp 0 := ⟨.zero, rfl, by ext; /-> x✝ : Cf 3  ⊢ pm s12 0 x✝ = (-1 • 0 - pm s02 0) x✝ -/ simp [pm]⟩
  have z {B : Fn 3 → Fn 3 → ℝ} (b : Bil B) u : B u 0 = 0 := by simpa using b.mr 0 u 0
  have A := C.wb a a1 o s
  --> A : Wf (tn ρ g) (TT (tn P f) + 0) (TT (tn P f) + 0) ≤ 0.558 * mm f ^ 2 + 39e-5 * gn 0 f ^ 2 + 48e-7 * nr f ^ 2 + 72e-3 * (gn 0 0 * gn 2 0) + 2e-3 * gn 0 0 ^ 2 + 1e-4 * nr 0 ^ 2
  have B := (abs_le.1 (C.hb (e := e) o s (abs_le.2 ⟨by linarith [he.1], by linarith [he.2]⟩) (z (bb2 e) _))).2
  --> B : HH (Ec + e) (TT (tn P f) + 0) (TT (tn P f) + 0) - HH (Ec + e) 0 0 - 1.5 * b1 e f f - 0.121 * mm f ^ 2 ≤ 0.742 * mm f ^ 2 + 86e-4 * gn 0 f ^ 2 + 32e-7 * nr f ^ 2 + 86e-4 * gn 2 0 ^ 2 + 1e-5 * gn 0 0 ^ 2 + 79e-3 * nr 0 ^ 2
  simp only [add_zero, z (gH _).1, show ∀ i, gn i (0 : Fn 3) = 0 from fun i => by simp [sn, z (bK i)], show nr (0 : Fn 3) = 0 by simp [sn, z bip]] at A B
  --> A : Wf (tn ρ g) (TT (tn P f)) (TT (tn P f)) ≤ … + 72e-3 * (0 * 0) + 2e-3 * 0 ^ 2 + 1e-4 * 0 ^ 2
  --> B : HH (Ec + e) (TT (tn P f)) (TT (tn P f)) - 0 - 1.5 * b1 e f f - 0.121 * mm f ^ 2 ≤ … + 86e-4 * 0 ^ 2 + 1e-5 * 0 ^ 2 + 79e-3 * 0 ^ 2
  simp only [cr, b1, ← mm_sq, (pK _).sq, pip.sq] at B ⊢
  --> B : … - 1.5 * (2⁻¹ * sn (KK 0) f ^ 2 - 47 / 49 * PF (iv 0 0) f f - e * sn ip f ^ 2) - 0.121 * mm f ^ 2 ≤ …
  --> ⊢ … ≤ 0.759 * sn (KK 0) f ^ 2 - 1.5 * 47 / 49 * PF (iv 0 0) f f + 1.421 * mm f ^ 2 + 955e-6 * sn ip f ^ 2
  linarith [mul_le_mul_of_nonneg_right he.1 (sq_nonneg (nr f)), sq_nonneg (mm f), sq_nonneg (gn 0 f), sq_nonneg (nr f)]
end PartO
section PartT
section
variable {N : ℕ} {u v : Fn N}
abbrev CS (u : Fn N) := Tst Set.univ u
lemma Tst.cs {O} (h : Tst O u) : CS u := ⟨h.s, h.c, by simp⟩
lemma Tst.n {O} (h : Tst O u) : Nice u := .cs h.s h.c
lemma Tst.sc (h : CS u) {c : ℝ} (n : c ≠ 0) : CS (sc c u) := h.comp (g := fun x : Cf N => c • x) (by fun_prop) (c⁻¹ • ·) (by fun_prop) (by simp [n]) (by simp)
lemma Tst.pm (h : CS u) (σ) : CS (pm σ u) := h.comp (g := fun x : Cf N => x ∘ σ) (contDiff_pi.2 fun _ => contDiff_apply ℝ _ _) (· ∘ σ.symm) (continuous_pi fun _ => continuous_apply _) (by simp [Function.comp_assoc]) (by simp)
lemma sc_sc (u : Fn N) : sc 49 (sc 49⁻¹ u) = u := by ext; /-> x✝ : Cf N  ⊢ sc 49 (sc 49⁻¹ u) x✝ = u x✝ -/ simp [sc]
lemma sq_ip (u : Fn N) : ∫ x, u x^2 = ip u u := by simp only [ip, pow_two]
lemma ener (up) : ∃ k > 0, ∀ u : Fn N, CS u → ∀ E, (molecule N up nuclei).energy (sc 49 u) - 2401*E*∫ x, sc 49 u x^2 = k*HH E u u := by
  obtain ⟨k, p, hk⟩ : ∃ k : ℝ, 0 < k ∧ ∀ F : Fn N, ∫ x : Cf N, F ((49:ℝ) • x) = k*∫ x, F x := ⟨_, by positivity, fun F => Measure.integral_comp_smul volume F 49⟩
  refine ⟨2401*k, by positivity, fun u t E => ?_⟩
  --> u : Fn N;  t : CS u;  E : ℝ
  --> ⊢ (molecule N up nuclei).energy (sc 49 u) - 2401 * E * ∫ (x : Cf N), sc 49 u x ^ 2 = 2401 * k * HH E u u
  have n := t.n
  --> n : Nice u
  have i0 i k := (n.dd (dir i k)).int (n.dd (dir i k))
  --> i0 : ∀ (i : Fin N) (k : Fin 3), Integrable (fun x => dd (dir i k) u x * dd (dir i k) u x) volume
  have i1 i := (integrable_finset_sum univ fun k _ => i0 i k).const_mul 2⁻¹
  --> i1 : ∀ (i : Fin N), Integrable (fun x => 2⁻¹ * ∑ i_1, dd (dir i i_1) u x * dd (dir i i_1) u x) volume
  have i2 i j := (Pot.iv i j).ni n n
  --> i2 : ∀ (i j : Fin N), Integrable (fun x => iv i j x * (u x * u x)) volume
  have i3 i := (integrable_finset_sum (Iio i) fun j _ => i2 j i).const_mul 49⁻¹
  --> i3 : ∀ (i : Fin N), Integrable (fun x => 49⁻¹ * ∑ i_1 < i, iv i_1 i x * (u x * u x)) volume
  have : HH E u u = (∫ x, ∑ i, (2⁻¹*∑ k, dd (dir i k) u x*dd (dir i k) u x - iv i i x*(u x*u x) + 49⁻¹*∑ j ∈ Iio i, iv j i x*(u x*u x))) - E*ip u u := by
    rw [HH, integral_finset_sum _ fun i _ => by exact ((i1 i).sub (i2 i i)).add (i3 i)]; congr 2; ext i
    --> i : Fin N
    --> ⊢ 2⁻¹ * KK i u u - PF (iv i i) u u + 49⁻¹ * ∑ j < i, PF (iv j i) u u = ∫ (a : Cf N), 2⁻¹ * ∑ k, dd (dir i k) u a * dd (dir i k) u a - iv i i a * (u a * u a) + 49⁻¹ * ∑ j < i, iv j i a * (u a * u a)
    rw [integral_add (by exact (i1 i).sub (i2 i i)) (i3 i), integral_sub (i1 i) (i2 i i), integral_const_mul, integral_const_mul, integral_finset_sum _ fun k _ => i0 i k, integral_finset_sum _ fun j _ => i2 j i]; /-> ⊢ … = ((2⁻¹ * ∑ i_1, ∫ (a : Cf N), dd (dir i i_1) u a * dd (dir i i_1) u a) - ∫ (a : Cf N), iv i i a * (u a * u a)) + 49⁻¹ * ∑ i_1 < i, ∫ (a : Cf N), iv i_1 i a * (u a * u a) -/ rfl
  rw [this, mul_sub]; congr 1
  swap; /-> ⊢ 2401 * E * ∫ (x : Cf N), sc 49 u x ^ 2 = 2401 * k * (E * ip u u) -/ · simp only [sc]; rw [hk fun x => u x^2, sq_ip]; /-> ⊢ 2401 * E * (k * ip u u) = 2401 * k * (E * ip u u) -/ ring
  --> ⊢ … = 2401 * k * ∫ (x : Cf N), ∑ i, (2⁻¹ * ∑ k, dd (dir i k) u x * dd (dir i k) u x - iv i i x * (u x * u x) + 49⁻¹ * ∑ j < i, iv j i x * (u x * u x))
  rw [mul_assoc, ← hk, ← integral_const_mul, Particles.energy]; congr 1; ext x
  --> x : Fin N → Space
  --> ⊢ kinetic (molecule N up nuclei).mass (sc 49 u) x + (molecule N up nuclei).potential x * sc 49 u x ^ 2 = 2401 * ∑ i, (2⁻¹ * ∑ k, dd (dir i k) u (49 • x) * dd (dir i k) u (49 • x) - iv i i (49 • x) * (u (49 • x) * u (49 • x)) + 49⁻¹ * ∑ j < i, iv j i (49 • x) * (u (49 • x) * u (49 • x)))
  have z : (!₂[0,0,0] : Space) = 0 := by ext k; /-> p : 0 < k✝;  hk : ∀ (F : Fn N), ∫ (x : Cf N), F (49 • x) = k✝ * ∫ (x : Cf N), F x;  k : Fin 3  ⊢ !₂[0, 0, 0].ofLp k = WithLp.ofLp 0 k -/ fin_cases k <;> rfl
  unfold sc
  --> ⊢ kinetic (molecule N up nuclei).mass (fun x => u (49 • x)) x + (molecule N up nuclei).potential x * u (49 • x) ^ 2 = …
  simp only [molecule, kinetic, coulomb, nuclei, z, nuclearRepulsion, List.map, List.sum_cons, List.sum_nil, add_zero, fderiv_comp_smul]
  --> ⊢ ∑ x_1, ∑ x_2, (49 • fderiv ℝ u (49 • x)) (Pi.single x_1 (EuclideanSpace.single x_2 1)) ^ 2 / (2 * 1) + (∑ x_1, (∑ j < x_1, 1 / ‖x x_1 - x j‖ - 49 / ‖x x_1 - 0‖)) * u (49 • x) ^ 2 = …
  rw [sum_mul, ← sum_add_distrib, mul_sum]; congr 1; ext i
  --> i : Fin N
  --> ⊢ ∑ x_1, (49 • fderiv ℝ u (49 • x)) (Pi.single i (EuclideanSpace.single x_1 1)) ^ 2 / (2 * 1) + (∑ j < i, 1 / ‖x i - x j‖ - 49 / ‖x i - 0‖) * u (49 • x) ^ 2 = 2401 * …
  have : ∑ j ∈ Iio i, iv j i ((49:ℝ) • x) = (∑ j ∈ Iio i, 1/‖x i-x j‖)/49 := by
    rw [sum_div]; refine sum_congr rfl fun j h => ?_
    --> j : Fin N;  h : j ∈ Iio i  ⊢ iv j i (49 • x) = 1 / ‖x i - x j‖ / 49
    simp [iv, ed_ap, (mem_Iio.1 h).ne, ← smul_sub, norm_smul, norm_sub_rev (x j)]; /-> ⊢ ‖x i - x j‖⁻¹ * 49⁻¹ = ‖x i - x j‖⁻¹ / 49 -/ ring
  rw [← sum_mul, this]; simp [dd_f t.s, Fin.sum_univ_three, iv, ed_ii, norm_smul, dir, e3]; ring
lemma HH_e (E d : ℝ) (u v : Fn N) : HH (E+d) u v = HH E u v - d*ip u v := by simp only [HH]; /-> ⊢ ∑ i, (2⁻¹ * KK i u v - PF (iv i i) u v + 49⁻¹ * ∑ j < i, PF (iv j i) u v) - (E + d) * ip u v = ∑ i, (2⁻¹ * KK i u v - PF (iv i i) u v + 49⁻¹ * ∑ j < i, PF (iv j i) u v) - E * ip u v - d * ip u v -/ ring
lemma ip_pos (n : Nice u) (h : u ≠ 0) : 0 < ip u u := by
  obtain ⟨x, hx⟩ := Function.ne_iff.1 h
  --> x : Cf N;  hx : u x ≠ 0 x
  exact integral_pos_of_integrable_nonneg_nonzero (x := x) (n.c.mul n.c) (n.dec.int n.dec) (fun _ => mul_self_nonneg _) (mul_self_ne_zero.2 hx)
lemma sc_pos {E} (t : CS u) (h : HH E u u < 0) : 0 < ip (sc 49 u) (sc 49 u) := ip_pos (t.sc (by norm_num)).n fun z => by
  --> ⊢ False
  have : u = (0:ℝ) • u := by ext x; /-> x : Cf N  ⊢ u x = (0 • u) x -/ simpa [sc] using congrFun z ((49:ℝ)⁻¹ • x)
  rw [this, (gH E).ml] at h; /-> h : 0 * HH E u (0 • u) < 0 -/ simp at h
lemma nwt : Nice (wt (N := N)) := by
  have := bd_exp (N := N) (fun _ => 0.01) fun _ => le_rfl
  --> this : Bd (fun x => rexp (-1e-2 * RR x)) fun x => rexp (∑ i, -1e-2 * ‖x i‖)
  unfold Nice; /-> ⊢ Bd wt wt -/ convert this using 2 <;> simp only [wt, ← mul_sum, RR] <;> congr 1 <;> ring
lemma Res.mk (h : Integrable fun x => u x*wt x) : Res u := fun {v} n => by
  --> ⊢ Integrable (fun x => u x * v x) volume
  obtain ⟨C, b⟩ := n.b
  --> C : ℝ;  b : ∀ (x : Cf N), |v x| ≤ C * wt x
  refine (h.mul_bdd (c := C) (n.c.div wt_c fun x => (wt0 x).ne').aestronglyMeasurable (.of_forall fun x => ?_)).congr (.of_forall fun x => ?_) <;> have := wt0 x
  --> x : Cf N;  this : 0 < wt x  ⊢ ‖(v / wt) x‖ ≤ C
  · simpa [abs_of_pos this, div_le_iff₀ this] using b x
  --> x : Cf N;  this : 0 < wt x  ⊢ (fun x => u x * wt x * (v / wt) x) x = (fun x => u x * v x) x
  · simp; /-> ⊢ u x * wt x * (v x / wt x) = u x * v x -/ fs
lemma Res.add (a : Res u) (b : Res v) : Res (u+v) := fun _ n => by simp only [Pi.add_apply, add_mul]; /-> ⊢ Integrable (fun x => u x * x✝ x + v x * x✝ x) volume -/ exact (a n).add (b n)
lemma Res.smul (a : Res u) (c : ℝ) : Res (c • u) := fun _ n => by simpa [mul_assoc] using (a n).const_mul c
lemma Res.sub (a : Res u) (b : Res v) : Res (u-v) := fun _ n => by simp only [Pi.sub_apply, sub_mul]; /-> ⊢ Integrable (fun x => u x * x✝ x - v x * x✝ x) volume -/ exact (a n).sub (b n)
lemma Res.pm (a : Res u) (σ) : Res (pm σ u) := Res.mk (by simpa only [wt, RR_p, Z.pm] using ig_pm σ (a nwt))
lemma Nice.res (a : Nice u) : Res u := fun _ n => a.dec.int n.dec
lemma Nice.rv (a : Nice u) (i j) : Res (iv i j*u) := fun _ n => by simpa [mul_assoc] using (Pot.iv i j).ni a n
lemma ip_a {w} (a : Res u) (b : Res v) (n : Nice w) : ip (u+v) w = ip u w+ip v w := by simp only [ip, Pi.add_apply, add_mul]; /-> ⊢ ∫ (x : Cf N), u x * w x + v x * w x = (∫ (x : Cf N), u x * w x) + ∫ (x : Cf N), v x * w x -/ exact integral_add (a n) (b n)
lemma ip_s {w} (a : Res u) (b : Res v) (n : Nice w) : ip (u-v) w = ip u w-ip v w := by simp only [ip, Pi.sub_apply, sub_mul]; /-> ⊢ ∫ (x : Cf N), u x * w x - v x * w x = (∫ (x : Cf N), u x * w x) - ∫ (x : Cf N), v x * w x -/ exact integral_sub (a n) (b n)
lemma ip_r {w} (a : Res w) (b : Nice u) (n : Nice v) : ip w (u-v) = ip w u-ip w v := by simp only [ip, Pi.sub_apply, mul_sub]; /-> ⊢ ∫ (x : Cf N), w x * u x - w x * v x = (∫ (x : Cf N), w x * u x) - ∫ (x : Cf N), w x * v x -/ exact integral_sub (a b) (a n)
lemma ip_U (U u v : Fn N) : ip (U*u) v = PF U u v := by simp [ip, PF, mul_assoc]
end
variable {P ρ : Fn 2} {Ec e : ℝ} {g : Fn 1} {u v ψ : Fn 3}
lemma K_t1 (X Y f g) : KK 1 (tn X f) (tn Y g) = KK 1 X Y * ip f g := by simp only [KK, dd_t1, ip_tn, sum_mul]
lemma Core.eq2 (C : Core P ρ Ec) {v} (n : Nice v) : HH Ec P v = ip ρ v := by
  have h := C.eq nwt (n.tn nwt)
  --> h : h1 0 (tn P wt) (tn v wt) + h1 1 (tn P wt) (tn v wt) + PF (iv 0 1) (tn P wt) (tn v wt) / 49 - Ec * ip (tn P wt) (tn v wt) = ip (tn ρ wt) (tn v wt)
  have q (i j : Fin 2) : PF (iv i.castSucc j.castSucc) (tn P wt) (tn v wt) = PF (iv i j) P v*ip (N := 1) wt wt := by
    simp only [PF, ip, ← int_tn]; congr 1; ext; /-> x✝ : Cf (2 + 1)  ⊢ iv i.castSucc j.castSucc x✝ * (tn P wt x✝ * tn v wt x✝) = tn (fun x => iv i j x * (P x * v x)) (fun x => wt x * wt x) x✝ -/ fin_cases i <;> fin_cases j <;> pw [] <;> ring
  have a := q 0 0; have b := q 0 1; have c := q 1 1; simp at a b c
  --> a : PF (iv 0 0) (tn P wt) (tn v wt) = PF (iv 0 0) P v * ip wt wt
  --> b : PF (iv 0 1) (tn P wt) (tn v wt) = PF (iv 0 1) P v * ip wt wt
  --> c : PF (iv 1 1) (tn P wt) (tn v wt) = PF (iv 1 1) P v * ip wt wt
  simp only [h1, K_t0, K_t1, ip_tn, a, b, c] at h
  --> h : 2⁻¹ * (KK 0 P v * ip wt wt) - PF (iv 0 0) P v * ip wt wt + (2⁻¹ * (KK 1 P v * ip wt wt) - PF (iv 1 1) P v * ip wt wt) + PF (iv 0 1) P v * ip wt wt / 49 - Ec * (ip P v * ip wt wt) = ip ρ v * ip wt wt
  apply mul_right_cancel₀ (ip_pos (N := 1) nwt fun h => (wt0 0).ne' (congrFun h 0)).ne'
  --> ⊢ HH Ec P v * ip wt wt = ip ρ v * ip wt wt
  simp only [HH, Fin.sum_univ_two, show Iio (0:Fin 2) = ∅ by decide, show Iio (1:Fin 2) = {0} by decide, sum_empty, sum_singleton]; /-> ⊢ (2⁻¹ * KK 0 P v - PF (iv 0 0) P v + 49⁻¹ * 0 + (2⁻¹ * KK 1 P v - PF (iv 1 1) P v + 49⁻¹ * PF (iv 0 1) P v) - Ec * ip P v) * ip wt wt = ip ρ v * ip wt wt -/ linarith
lemma Core.ground (C : Core P ρ Ec) (rc : |ip ρ P| ≤ 1e-13) : 2401*(Ec + -2e-13) ≤ (molecule 2 1 nuclei).groundEnergy ∧ (molecule 2 1 nuclei).groundEnergy ≤ 2401*(Ec+2e-13) := by
  obtain ⟨k, k0, hk⟩ := ener (N := 2) 1
  --> k : ℝ;  k0 : k > 0
  --> hk : ∀ (u : Fn 2), CS u → ∀ (E : ℝ), (molecule 2 1 nuclei).energy (sc 49 u) - 2401 * E * ∫ (x : Cf 2), sc 49 u x ^ 2 = k * HH E u u
  have n := C.v.nice; rw [abs_le] at rc
  --> rc : -1e-13 ≤ ip ρ P ∧ ip ρ P ≤ 1e-13;  n : Nice P
  have B {u} (a : Nice u) : ip ss u^2 ≤ ip u u := by
    have := ip0 (u - ip ss u • ss); bil bip at this; rw [ss_n, ip_c u ss] at this; /-> this : 0 ≤ ip u u - ip ss u * ip ss u - (ip ss u * ip ss u - ip ss u * (ip ss u * 1)) -/ linarith
  have L : 2401*(Ec + -2e-13) ∈ lowerBounds ((molecule 2 1 nuclei).energy '' {ψ | (molecule 2 1 nuclei).IsState ψ}) := by
    rintro _ ⟨ψ, ⟨s, c, -, o⟩, rfl⟩
    --> ψ : (Fin 2 → Space) → ℝ;  s : ContDiff ℝ ∞ ψ;  c : HasCompactSupport ψ
    --> o : ∫ (x : Fin 2 → Space), ψ x ^ 2 = 1  ⊢ 2401 * (Ec + -2e-13) ≤ (molecule 2 1 nuclei).energy ψ
    have t : CS (sc 49⁻¹ ψ) := Tst.sc ⟨s, c, by simp⟩ (by norm_num)
    have := hk _ t (Ec + -2e-13); rw [sc_sc, o, HH_e] at this
    --> this : (molecule 2 1 nuclei).energy ψ - 2401 * (Ec + -2e-13) * 1 = k * (HH Ec (sc 49⁻¹ ψ) (sc 49⁻¹ ψ) - -2e-13 * ip (sc 49⁻¹ ψ) (sc 49⁻¹ ψ))
    have nu := t.n; generalize sc 49⁻¹ ψ = u at *
    --> u : Fn 2;  t : CS u
    --> this : (molecule 2 1 nuclei).energy ψ - 2401 * (Ec + -2e-13) * 1 = k * (HH Ec u u - -2e-13 * ip u u)
    --> nu : Nice u
    have b := B nu
    --> b : ip ss u ^ 2 ≤ ip u u
    obtain ⟨a, w, nw, z, ha, rfl⟩ : ∃ (a : ℝ) (w : Fn 2), Nice w ∧ ip ss w = 0 ∧ ip ss u = a ∧ u = a • P+w := ⟨ip ss u, u-ip ss u • P, by nice, by bil bip; simp [C.o], rfl, by simp⟩
    have z' := ip_pm sw ss w; rw [z, ss_s] at z'
    --> z' : ip ss (pm sw w) = 0
    have G := gap nw (fun i j h x => by
      --> i j : Fin 2;  h : i ≠ j;  x : Cf 2  ⊢ Av i (Av j w) x = 0
      rw [AvAv nw]; refine mul_eq_zero_of_right _ ?_
      --> ⊢ ∫ (z : Cf 2), ss z * w (Function.update (Function.update x i (z 0)) j (z 1)) = 0
      conv_lhs => enter [2, z]; rw [← v2 (Function.update _ _ _)]
      --> ⊢ ∫ (z : Cf 2), ss z * w ![Function.update (Function.update x i (z 0)) j (z 1) 0, Function.update (Function.update x i (z 0)) j (z 1) 1] = 0
      simp [ip, pm] at z z'
      --> z : ∫ (x : Cf 2), ss x * w x = 0;  z' : ∫ (x : Cf 2), ss x * w ![x 1, x 0] = 0
      fin_cases i <;> fin_cases j <;> simp [v2, z, z'] at h ⊢) Ec
    --> G : (∑ i, KK i w w) / 27 - (Ec + (0.3266 * ↑2 + 0.98) / 2.16) * ip w w ≤ HH Ec w w
    have r : |ip ρ w| ≤ _ := C.rl.ce (nw.hl 0 1) fun x h => by have := h 0 1; simp [iv]; /-> x : Cf 2;  h : x ∈ Om 2;  this : 0 < ed 0 1 x  ⊢ ρ x * w x = ed 0 1 x * ρ x * ((ed 0 1 x)⁻¹ * w x) -/ fs
    --> r : |ip ρ w| ≤ 8e-9 * (2 * sn (KK 0) w)
    have r := pow_le_pow_left₀ (abs_nonneg _) r 2; rw [sq_abs] at r
    --> r : ip ρ w ^ 2 ≤ (8e-9 * (2 * sn (KK 0) w)) ^ 2
    rw [ha] at b
    --> b : a ^ 2 ≤ ip (a • P + w) (a • P + w)
    suffices 0 ≤ HH Ec (a • P+w) (a • P+w) - -2e-13*ip (a • P+w) (a • P+w) by linarith [mul_nonneg k0.le this]
    bil (gH (N := 2) Ec).1; rw [(gH _).c w P, C.eq2 n, C.eq2 nw]
    --> ⊢ 0 ≤ a * (a * ip ρ P) + a * ip ρ w + (a * ip ρ w + HH Ec w w) - -2e-13 * ip (a • P + w) (a • P + w)
    simp only [Fin.sum_univ_two] at G; push_cast at G
    --> G : (KK 0 w w + KK 1 w w) / 27 - (Ec + (0.3266 * 2 + 0.98) / 2.16) * ip w w ≤ HH Ec w w
    linarith [(pK 0).sq w, KK0 1 w, KK0 0 w, ip0 w, mul_le_mul_of_nonneg_right C.e (ip0 w), mul_le_mul_of_nonneg_right rc.1 (sq_nonneg a), sq_nonneg (1e-13*a+ip ρ w)]
  have : HH (Ec+2e-13) P P < 0 := by have := B n; rw [C.o] at this; rw [HH_e, C.eq2 n]; /-> this : 1 ^ 2 ≤ ip P P  ⊢ ip ρ P - 2e-13 * ip P P < 0 -/ linarith [rc.2]
  obtain ⟨m, hm⟩ := (((gH _).z n n).eventually_lt_const this).exists
  --> m : ℕ;  hm : HH (Ec + 2e-13) (ct m * P) (ct m * P) < 0
  have t := (n.ct m).cs; generalize ct m*P = u at *
  --> u : Fn 2;  hm : HH (Ec + 2e-13) u u < 0;  t : CS u
  have p := sc_pos t hm
  --> p : 0 < ip (sc 49 u) (sc 49 u)
  obtain ⟨c, hc⟩ : ∃ c : ℝ, ip (c • sc 49 u) (c • sc 49 u) = 1 := ⟨(√(ip (sc 49 u) (sc 49 u)))⁻¹, by bil bip; field_simp; /-> ⊢ ip (sc 49 u) (sc 49 u) = √(ip (sc 49 u) (sc 49 u)) ^ 2 -/ rw [sq_sqrt p.le]⟩
  have t' : CS (c • u) := t.cm c
  have t2 := t'.sc (c := 49) (by norm_num)
  --> t2 : CS (sc 49 (c • u))
  have o : ∫ x, sc 49 (c • u) x^2 = 1 := (sq_ip _).trans hc
  have M := Set.mem_image_of_mem (molecule 2 1 nuclei).energy (a := {ψ | (molecule 2 1 nuclei).IsState ψ}) ⟨t2.s, t2.c, fun i j a b => by omega, o⟩
  --> M : (molecule 2 1 nuclei).energy (sc 49 (c • u)) ∈ (molecule 2 1 nuclei).energy '' {ψ | (molecule 2 1 nuclei).IsState ψ}
  refine ⟨le_csInf ⟨_, M⟩ L, (csInf_le ⟨_, L⟩ M).trans ?_⟩
  --> ⊢ (molecule 2 1 nuclei).energy (sc 49 (c • u)) ≤ 2401 * (Ec + 2e-13)
  have := hk _ t' (Ec+2e-13); rw [o, (gH _).ml, (gH _).1.mr] at this
  --> this : (molecule 2 1 nuclei).energy (sc 49 (c • u)) - 2401 * (Ec + 2e-13) * 1 = k * (c * (c * HH (Ec + 2e-13) u u))
  linarith [mul_le_mul_of_nonneg_left hm.le (mul_nonneg k0.le (sq_nonneg c))]
def Tem (r : Fn 3) (E q : ℝ) (ψ : Fn 3) := ∀ v, Sp v → ∀ t : ℝ, 2*t*HH E ψ v ≤ Wf r v v + q*t^2
lemma tail0 {m} {c : Fin (m+1) → ℝ} (h : c ≠ 0) (a : (fun i : Fin m => c i.succ) = 0) : 0 < c 0^2 :=
  sq_pos_iff.2 fun z => h (funext (Fin.cases z (congrFun a)))
lemma Core.tlow (C : Core P ρ Ec) (a : Ob g) (a1 : nr g ≤ 1) (he : EOK e) (s : Sp ψ) (ve : Vec ψ) {q} (T : Tem (tn ρ g) (Ec+e) q ψ) (h : q < HH (Ec+e) ψ ψ)
    (f : Fin 26 → Fn 3) (sf : ∀ i, Sp (f i)) (rf : ∀ i n, IsRad (Pj (ct n*f i))) (ng : ∀ c : Fin 26 → ℝ, c ≠ 0 → HH (Ec+e) (∑ i, c i • f i) (∑ i, c i • f i) < 0) : False := by
  have sF : ∀ i, Sp ((Fin.cons ψ f : Fin 27 → Fn 3) i) := Fin.cases s sf
  have rF : ∀ i n, IsRad (Pj (ct n*(Fin.cons ψ f : Fin 27 → Fn 3) i)) := Fin.cases (fun n => Pj_rad (s.n.ct n) ((ve.mul fun R => ct_r R n).ang (s.n.ct n).s)) rf
  obtain ⟨n, hn⟩ := ((gH (Ec+e)).sub (gW (C.res a.n))).neg (fun i => (sF i).n) fun c hc => by
    --> c : Fin (26 + 1) → ℝ;  hc : c ≠ 0
    --> ⊢ HH (Ec + e) (∑ i, c i • Fin.cons ψ f i) (∑ i, c i • Fin.cons ψ f i) - Wf (tn ρ g) (∑ i, c i • Fin.cons ψ f i) (∑ i, c i • Fin.cons ψ f i) < 0
    rw [Fin.sum_univ_succ]; simp only [Fin.cons_zero, Fin.cons_succ]
    --> ⊢ HH (Ec + e) (c 0 • ψ + ∑ x, c x.succ • f x) (c 0 • ψ + ∑ x, c x.succ • f x) - Wf (tn ρ g) (c 0 • ψ + ∑ x, c x.succ • f x) (c 0 • ψ + ∑ x, c x.succ • f x) < 0
    have su := Sp.sum sf fun i => c i.succ
    --> su : Sp (∑ i, c i.succ • f i)
    have : HH (Ec+e) (∑ i : Fin 26, c i.succ • f i) (∑ i : Fin 26, c i.succ • f i) < c 0^2*(HH (Ec+e) ψ ψ-q) := by
      by_cases z : (fun i : Fin 26 => c i.succ) = 0
      --> z : (fun i => c i.succ) = 0
      · rw [(gH _).1.gram _ fun i => (sf i).n]; simp only [congrFun z]; /-> ⊢ ∑ x, ∑ x_1, 0 x * HH (Ec + e) (f x) (f x_1) * 0 x_1 < c 0 ^ 2 * (HH (Ec + e) ψ ψ - q) -/ simpa using mul_pos (tail0 hc z) (sub_pos.2 h)
      --> z : ¬(fun i => c i.succ) = 0
      · exact (ng _ z).trans_le (mul_nonneg (sq_nonneg _) (by linarith))
    generalize ∑ i : Fin 26, c i.succ • f i = u at *
    --> u : Fn 3;  su : Sp u;  this : HH (Ec + e) u u < c 0 ^ 2 * (HH (Ec + e) ψ ψ - q)
    --> ⊢ HH (Ec + e) (c 0 • ψ + u) (c 0 • ψ + u) - Wf (tn ρ g) (c 0 • ψ + u) (c 0 • ψ + u) < 0
    have t := T _ ((s.smul (c 0)).add su) (c 0); have := s.n; have := su.n
    --> t : 2 * c 0 * HH (Ec + e) ψ (c 0 • ψ + u) ≤ Wf (tn ρ g) (c 0 • ψ + u) (c 0 • ψ + u) + q * c 0 ^ 2
    --> this✝ : Nice ψ;  this : Nice u
    bil (gH (N := 3) (Ec+e)).1 at t ⊢; rw [(gH _).c u ψ]; /-> t : 2 * c 0 * (c 0 * HH (Ec + e) ψ ψ + HH (Ec + e) ψ u) ≤ Wf (tn ρ g) (c 0 • ψ + u) (c 0 • ψ + u) + q * c 0 ^ 2  ⊢ c 0 * (c 0 * HH (Ec + e) ψ ψ) + c 0 * HH (Ec + e) ψ u + (c 0 * HH (Ec + e) ψ u + HH (Ec + e) u u) - … < 0 -/ linarith
  --> n : ℕ
  --> hn : ∀ (c : Fin (26 + 1) → ℝ), c ≠ 0 → HH (Ec + e) (ct n * ∑ i, c i • Fin.cons ψ f i) (ct n * ∑ i, c i • Fin.cons ψ f i) - Wf (tn ρ g) (ct n * ∑ i, c i • Fin.cons ψ f i) (ct n * ∑ i, c i • Fin.cons ψ f i) < 0
  generalize (Fin.cons ψ f : Fin 27 → Fn 3) = F at *
  --> F : Fin (26 + 1) → Fn 3;  sF : ∀ (i : Fin (26 + 1)), Sp (F i)
  --> rF : ∀ (i : Fin (26 + 1)) (n : ℕ), IsRad (Pj (ct n * F i))
  --> hn : ∀ (c : Fin (26 + 1) → ℝ), c ≠ 0 → HH (Ec + e) (ct n * ∑ i, c i • F i) (ct n * ∑ i, c i • F i) - Wf (tn ρ g) (ct n * ∑ i, c i • F i) (ct n * ∑ i, c i • F i) < 0
  obtain ⟨S, cS, H⟩ := C.low a a1 he
  --> S : Finset ℝ;  cS : #S ≤ 26
  --> H : ∀ (u : Cf 3 → ℝ), Tst (Om 3) u → Sp u → IsRad (Pj u) → (∀ r ∈ S, Pj u ![r • e3 0] = 0) → Wf (tn ρ g) u u ≤ HH (Ec + e) u u
  obtain ⟨c, z, i, hi⟩ := (Fintype.not_linearIndependent_iff (R := ℝ) (v := fun (i : Fin 27) (r : S) => Pj (ct n*F i) ![r.1 • e3 0])).1 fun l => by
    --> l : LinearIndependent ℝ fun i r => Pj (ct n * F i) ![↑r • e3 0]
    have := l.fintype_card_le_finrank; simp at this; /-> this : 27 ≤ #S -/ omega
  --> c : Fin 27 → ℝ;  z : (∑ i, c i • fun r => Pj (ct n * F i) ![↑r • e3 0]) = 0;  i : Fin 27
  --> hi : c i ≠ 0
  have E y : Pj (ct n*∑ i, c i • F i) y = ∑ i, c i*Pj (ct n*F i) y := by
    simp only [mul_sum, mul_smul_comm]; /-> ⊢ Pj (∑ x, c x • (ct n * F x)) y = ∑ i, c i * Pj (ct n * F i) y -/ exact Pj_sum (fun i => ((sF i).ct n).n) c y
  have := H _ ((Sp.sum sF c).n.ct n) ((Sp.sum sF c).ct n) (by
    --> ⊢ IsRad (Pj (ct n * ∑ i, c i • F i))
    ext y; simp only [rad, E]; rw [mul_sum]; congr 1; ext i; rw [congrFun (rF i n) y, rad]; ring) fun r h => by rw [E]; /-> r : ℝ;  h : r ∈ S  ⊢ ∑ i, c i * Pj (ct n * F i) ![r • e3 0] = 0 -/ simpa using congrFun z ⟨r, h⟩
  --> this : Wf (tn ρ g) (ct n * ∑ i, c i • F i) (ct n * ∑ i, c i • F i) ≤ HH (Ec + e) (ct n * ∑ i, c i • F i) (ct n * ∑ i, c i • F i)
  linarith [hn c fun h => hi (congrFun h i)]
def LS := {E | ∃ ψ : Fin (25+1) → Fn 3, ∀ c : Fin (25+1) → ℝ, ∑ a, c a^2 = 1 → states.IsState (∑ a, c a • ψ a) ∧ states.energy (∑ a, c a • ψ a) ≤ E}
lemma spin_e (ψ : Fn 3) (x : Cf 3) : ∑ i : Fin 3 with i.val < 2, ψ (x ∘ Equiv.swap i 2) = ψ (x ∘ s02) + ψ (x ∘ s12) := by
  rw [sum_filter, Fin.sum_univ_three]; /-> ⊢ (((if ↑0 < 2 then ψ (x ∘ ⇑(Equiv.swap 0 2)) else 0) + if ↑1 < 2 then ψ (x ∘ ⇑(Equiv.swap 1 2)) else 0) + if ↑2 < 2 then ψ (x ∘ ⇑(Equiv.swap 2 2)) else 0) = ψ (x ∘ ⇑s02) + ψ (x ∘ ⇑s12) -/ simp
lemma st_ang (h : states.IsState ψ) : Ang ψ := by
  obtain ⟨s, -, ⟨-, -, l, a, y, -⟩, -⟩ := h
  --> s : ContDiff ℝ ∞ ψ;  l : HasOrbitalMomentum 1 ψ;  a : HasAxialMomentum 1 ψ
  --> y : HasSign (fun r => !₂[r.ofLp 0, -r.ofLp 1, r.ofLp 2]) 1 ψ
  exact ⟨fun x => by simp only [t2_e s]; exact (l x).trans (by norm_num), fun t x => by simpa [roZ] using a t x, fun x => (y x).trans (one_mul _)⟩
def toU (ψ : Fn 3) := pm s12 (sc 49⁻¹ ψ) + pm s12 (pm s02 (sc 49⁻¹ ψ))
lemma st_U (h : states.IsState ψ) : CS (sc 49⁻¹ ψ) ∧ Sp (toU ψ) ∧ ∀ E, HH E (toU ψ) (toU ψ) = 3*HH E (sc 49⁻¹ ψ) (sc 49⁻¹ ψ) := by
  obtain ⟨s, c, ⟨p, f, -⟩, -⟩ := h
  --> s : ContDiff ℝ ∞ ψ;  c : HasCompactSupport ψ;  p : (molecule 3 2 nuclei).Allowed ψ;  f : PureSpin 2 ψ
  have t : CS (sc 49⁻¹ ψ) := Tst.sc ⟨s, c, by simp⟩ (by norm_num)
  have p x : sc 49⁻¹ ψ (x ∘ s01) = -sc 49⁻¹ ψ x := p 0 1 (by decide) (by decide) ((49:ℝ)⁻¹ • x)
  have f x : sc 49⁻¹ ψ x = sc 49⁻¹ ψ (x ∘ s02) + sc 49⁻¹ ψ (x ∘ s12) := (f 2 le_rfl ((49:ℝ)⁻¹ • x)).trans (spin_e _ _)
  unfold toU; generalize sc 49⁻¹ ψ = u at *
  --> u : Fn 3;  t : CS u;  p : ∀ (x : Fin 3 → Space), u (x ∘ ⇑s01) = -u x
  --> f : ∀ (x : Cf 3), u x = u (x ∘ ⇑s02) + u (x ∘ ⇑s12)
  --> ⊢ CS u ∧ Sp (pm s12 u + pm s12 (pm s02 u)) ∧ ∀ (E : ℝ), HH E (pm s12 u + pm s12 (pm s02 u)) (pm s12 u + pm s12 (pm s02 u)) = 3 * HH E u u
  have n := t.n
  --> n : Nice u
  have q a b c : u ![b,a,c] = -u ![a,b,c] := by simpa using p ![a,b,c]
  refine ⟨t, ⟨by nice, ?_, ?_⟩, fun E => ?_⟩
  --> ⊢ pm s01 (pm s12 u + pm s12 (pm s02 u)) = pm s12 u + pm s12 (pm s02 u)
  · ext x; simp [pm]; /-> x : Cf 3  ⊢ u ![x 1, x 2, x 0] + u ![x 0, x 2, x 1] = u ![x 0, x 2, x 1] + u ![x 1, x 2, x 0] -/ ring
  --> ⊢ pm s12 (pm s12 u + pm s12 (pm s02 u)) = -1 • (pm s12 u + pm s12 (pm s02 u)) - pm s02 (pm s12 u + pm s12 (pm s02 u))
  · ext x; simp only [pm, Pi.add_apply, Pi.sub_apply, Pi.smul_apply, c02, c12]; simp; /-> x : Cf 3  ⊢ u ![x 0, x 1, x 2] + u ![x 2, x 1, x 0] = -u ![x 1, x 2, x 0] + -u ![x 0, x 2, x 1] - (u ![x 2, x 0, x 1] + u ![x 1, x 0, x 2]) -/ linarith [q (x 0) (x 1) (x 2), q (x 0) (x 2) (x 1), q (x 1) (x 2) (x 0)]
  --> E : ℝ
  have a : pm s01 u = (-1:ℝ) • u := by ext x; /-> x : Cf 3  ⊢ pm s01 u x = (-1 • u) x -/ simpa [pm] using p x
  have b : pm s01 (pm s02 u) = (-1:ℝ) • pm s12 u := by ext x; /-> x : Cf 3  ⊢ pm s01 (pm s02 u) x = (-1 • pm s12 u) x -/ simp [pm, q (x 0) (x 2)]
  have A := iH E 0 1 u (pm s02 u); rw [a, b] at A
  --> A : HH E (-1 • u) (-1 • pm s12 u) = HH E u (pm s02 u)
  have B := congrArg (HH E u) (show u = pm s02 u+pm s12 u from funext f)
  --> B : HH E u u = HH E u (pm s02 u + pm s12 u)
  rw [← pm_add, iH E]; bil (gH (N := 3) E).1 at A B ⊢; rw [iH E, (iH E).m]; /-> A : -1 * (-1 * HH E u (pm s12 u)) = HH E u (pm s02 u);  B : HH E u u = HH E u (pm s02 u) + HH E u (pm s12 u)  ⊢ HH E u u + HH E u (pm s02 u) + (HH E u (pm (Equiv.swap 0 2) u) + HH E u u) = 3 * HH E u u -/ linarith
lemma Core.lower (C : Core P ρ Ec) (a : Ob g) (a1 : nr g ≤ 1) (he : EOK e) (s : Sp ψ) (ve : Vec ψ) {q} (T : Tem (tn ρ g) (Ec+e) q ψ) (h : q < HH (Ec+e) ψ ψ) :
    2401*(Ec+e) ∈ lowerBounds LS := by
  rintro E ⟨f, H⟩; by_contra! l
  --> E : ℝ;  f : Fin (25 + 1) → Fn 3
  --> H : ∀ (c : Fin (25 + 1) → ℝ), ∑ a, c a ^ 2 = 1 → states.IsState (∑ a, c a • f a) ∧ states.energy (∑ a, c a • f a) ≤ E
  --> l : E < 2401 * (Ec + e)  ⊢ False
  have st i : states.IsState (f i) := by simpa [Pi.single_apply] using (H (Pi.single i 1) (by simp [Pi.single_apply])).1
  refine C.tlow a a1 he s ve T h (fun i => toU (f i)) (fun i => (st_U (st i)).2.1) (fun i n => ?_) fun c hc => ?_
  --> i : Fin 26;  n : ℕ  ⊢ IsRad (Pj (ct n * toU (f i)))
  · have A := (st_ang (st i)).sc 49⁻¹; have m := (st_U (st i)).1.n
    --> A : Ang (sc 49⁻¹ (f i));  m : Nice (sc 49⁻¹ (f i))
    have t1 := (m.pm s12).ct n; have t2 := ((m.pm s02).pm s12).ct n
    --> t1 : Tst (Om 3) (ct n * pm s12 (sc 49⁻¹ (f i)))
    --> t2 : Tst (Om 3) (ct n * pm s12 (pm s02 (sc 49⁻¹ (f i))))
    rw [toU, mul_add, Pj_add t1.nice t2.nice]; /-> ⊢ IsRad (Pj (ct n * pm s12 (sc 49⁻¹ (f i))) + Pj (ct n * pm s12 (pm s02 (sc 49⁻¹ (f i))))) -/ exact (Pj_rad t1 ((A.pm _).ct n)).add (Pj_rad t2 (((A.pm _).pm _).ct n))
  --> c : Fin 26 → ℝ;  hc : c ≠ 0  ⊢ HH (Ec + e) (∑ i, c i • toU (f i)) (∑ i, c i • toU (f i)) < 0
  obtain ⟨i, hi⟩ := Function.ne_iff.1 hc
  --> i : Fin 26;  hi : c i ≠ 0 i
  have p : 0 < ∑ i, c i^2 := sum_pos' (fun _ _ => sq_nonneg _) ⟨i, by simp, sq_pos_iff.2 hi⟩
  have r0 := sqrt_pos.2 p
  --> r0 : 0 < √(∑ i, c i ^ 2)
  obtain ⟨S, le⟩ := H (fun i => c i/√(∑ i, c i^2)) (by simp only [div_pow, ← sum_div, sq_sqrt p.le]; /-> ⊢ (∑ i, c i ^ 2) / ∑ i, c i ^ 2 = 1 -/ exact div_self p.ne')
  --> S : states.IsState (∑ a, (c a / √(∑ i, c i ^ 2)) • f a)
  --> le : states.energy (∑ a, (c a / √(∑ i, c i ^ 2)) • f a) ≤ E
  generalize √(∑ i, c i^2) = r at *
  --> r : ℝ;  r0 : 0 < r;  S : states.IsState (∑ a, (c a / r) • f a)
  --> le : states.energy (∑ a, (c a / r) • f a) ≤ E
  have : ∑ i, c i • toU (f i) = r • toU (∑ i, (c i/r) • f i) := by
    ext x; simp only [toU, pm, sc, Finset.sum_apply, Pi.smul_apply, Pi.add_apply, smul_eq_mul, ← sum_add_distrib, mul_sum]; congr 1; ext; /-> x : Cf 3  ⊢ c x✝ * (f x✝ (49⁻¹ • x ∘ ⇑s12) + f x✝ (49⁻¹ • (x ∘ ⇑s12) ∘ ⇑s02)) = r * (c x✝ / r * f x✝ (49⁻¹ • x ∘ ⇑s12) + c x✝ / r * f x✝ (49⁻¹ • (x ∘ ⇑s12) ∘ ⇑s02)) -/ fs
  obtain ⟨k, k0, hk⟩ := ener (N := 3) 2
  --> k : ℝ;  k0 : k > 0
  --> hk : ∀ (u : Fn 3), CS u → ∀ (E : ℝ), (molecule 3 2 nuclei).energy (sc 49 u) - 2401 * E * ∫ (x : Cf 3), sc 49 u x ^ 2 = k * HH E u u
  have A := hk _ (st_U S).1 (Ec+e); rw [sc_sc, S.2.2.2] at A
  --> A : (molecule 3 2 nuclei).energy (∑ a, (c a / r) • f a) - 2401 * (Ec + e) * 1 = k * HH (Ec + e) (sc 49⁻¹ (∑ a, (c a / r) • f a)) (sc 49⁻¹ (∑ a, (c a / r) • f a))
  change states.energy _ - _ = _ at A
  --> A : states.energy (∑ a, (c a / r) • f a) - 2401 * (Ec + e) * 1 = …
  rw [this, (gH _).ml, (gH _).1.mr, (st_U S).2.2]
  --> ⊢ r * (r * (3 * HH (Ec + e) (sc 49⁻¹ (∑ a, (c a / r) • f a)) (sc 49⁻¹ (∑ a, (c a / r) • f a)))) < 0
  exact mul_neg_of_pos_of_neg r0 (mul_neg_of_pos_of_neg r0 (mul_neg_of_pos_of_neg three_pos (neg_of_mul_neg_right (A ▸ by linarith) k0.le)))
def frU (u : Fn 3) := pm s02 u - pm s12 u
lemma fr_H (s : Sp u) (E) : HH E (frU u) (frU u) = 3*HH E u u := by
  have n := s.n
  --> n : Nice u
  have A := iH E 1 2 u u; rw [s.c] at A
  --> A : HH E (-1 • u - pm s02 u) (-1 • u - pm s02 u) = HH E u u
  rw [frU, s.c]; bil (gH (N := 3) E).1 at A ⊢; rw [iH E] at A ⊢; /-> A : -1 * (-1 * HH E u u) - -1 * HH E u (pm s02 u) - (-1 * HH E (pm s02 u) u - HH E u u) = HH E u u  ⊢ HH E u u - (-1 * HH E (pm s02 u) u - HH E u u) - (-1 * HH E u (pm s02 u) - (-1 * (-1 * HH E u u) - -1 * HH E u (pm s02 u)) - (HH E u u - (-1 * HH E (pm s02 u) u - HH E u u))) = 3 * HH E u u -/ linarith
lemma fr_cs (t : CS u) : CS (frU u) := (t.pm _).sub (t.pm _)
lemma fr_st (t : CS u) (s : Sp u) (v : Vec u) : states.Allowed (sc 49 (frU u)) := by
  have T := (fr_cs t).sc (c := 49) (by norm_num)
  --> T : CS (sc 49 (frU u))
  have V : Vec (sc 49 (frU u)) := ((v.pm _).sub (v.pm _)).sc _
  have A := V.ang T.s
  --> A : Ang (sc 49 (frU u))
  have p x : frU u (x ∘ s01) = -frU u x := by simp [frU, pm, sym_p s.s (x 2)]
  have f x : frU u x = frU u (x ∘ s02) + frU u (x ∘ s12) := by
    simp only [frU, pm, Pi.sub_apply, c02, c12]; simp [sym_p s.s (x 2)]; try ring
  refine ⟨fun i j a b x => ?_, fun j h x => ?_, fun x => ?_, fun t x => by simpa [roZ] using A.a t x, fun x => (A.y x).trans (one_mul _).symm, fun x => ?_⟩
  --> i j : Fin 3;  a : i ≠ j;  b : ↑i < 2 ↔ ↑j < 2;  x : Fin 3 → Space
  --> ⊢ sc 49 (frU u) (x ∘ ⇑(Equiv.swap i j)) = -sc 49 (frU u) x
  · rw [show Equiv.swap i j = s01 by revert i j; decide]; /-> ⊢ sc 49 (frU u) (x ∘ ⇑s01) = -sc 49 (frU u) x -/ exact p ((49:ℝ) • x)
  --> j : Fin 3;  h : 2 ≤ ↑j;  x : Fin 3 → Space
  --> ⊢ sc 49 (frU u) x = ∑ i with ↑i < 2, sc 49 (frU u) (x ∘ ⇑(Equiv.swap i j))
  · rw [show j = 2 by omega, spin_e]; /-> ⊢ sc 49 (frU u) x = sc 49 (frU u) (x ∘ ⇑s02) + sc 49 (frU u) (x ∘ ⇑s12) -/ exact f ((49:ℝ) • x)
  --> x : Fin 3 → Space
  --> ⊢ turn 0 1 (turn 0 1 (sc 49 (frU u))) x + turn 1 2 (turn 1 2 (sc 49 (frU u))) x + turn 2 0 (turn 2 0 (sc 49 (frU u))) x = -(↑1 * (↑1 + 1)) * sc 49 (frU u) x
  · have := A.l x; simp only [t2_e T.s] at this; /-> this : turn 0 (0 + 1) (turn 0 (0 + 1) (sc 49 (frU u))) x + turn 1 (1 + 1) (turn 1 (1 + 1) (sc 49 (frU u))) x + turn 2 (2 + 1) (turn 2 (2 + 1) (sc 49 (frU u))) x = -2 * sc 49 (frU u) x -/ exact this.trans (by norm_num)
  --> x : Fin 3 → Space  ⊢ sc 49 (frU u) ((fun r => -r) ∘ x) = -1 * sc 49 (frU u) x
  · obtain ⟨U, a, b⟩ := V; rw [a, a]; erw [b (.neg ℝ)]; /-> U : Cf 3 → Space;  a : ∀ (x : Cf 3), sc 49 (frU u) x = (U x).ofLp 0;  b : ∀ (R : Iso) (x : Fin 3 → Space), U (⇑R ∘ x) = R (U x)  ⊢ ((LinearIsometryEquiv.neg ℝ) (U x)).ofLp 0 = -1 * (U x).ofLp 0 -/ simp
lemma to_LS {E} (F : Fin 26 → Fn 3) (s : ∀ i, Sp (F i)) (v : ∀ i, Vec (F i)) (ng : ∀ c : Fin 26 → ℝ, c ≠ 0 → HH E (∑ i, c i • F i) (∑ i, c i • F i) < 0) : 2401*E ∈ LS := by
  obtain ⟨n, hn⟩ := (gH E).neg (fun i => (s i).n) ng
  --> n : ℕ;  hn : ∀ (c : Fin 26 → ℝ), c ≠ 0 → HH E (ct n * ∑ i, c i • F i) (ct n * ∑ i, c i • F i) < 0
  let L : (Fin 26 → ℝ) →ₗ[ℝ] Fn 3 := ⟨⟨fun c => sc 49 (frU (ct n*∑ i, c i • F i)), fun a b => by simp only [Pi.add_apply, add_smul, sum_add_distrib]; ext; simp [sc, frU, pm]; /-> a b : Fin 26 → ℝ;  x✝ : Cf 3  ⊢ (long) -/ ring⟩,
    fun a b => by simp only [Pi.smul_apply, smul_eq_mul, mul_smul, ← smul_sum]; ext; simp [sc, frU, pm]; ring⟩
  have t c := ((Sp.sum s c).n.ct n).cs
  --> t : ∀ (c : Fin 26 → ℝ), CS (ct n * ∑ i, c i • F i)
  have tL c : CS (L c) := (fr_cs (t c)).sc (by norm_num)
  have ne c (h : c ≠ 0) := (fr_H ((Sp.sum s c).ct n) E).trans_lt (mul_neg_of_pos_of_neg three_pos (hn c h))
  --> ne : ∀ (c : Fin 26 → ℝ), c ≠ 0 → HH E (frU (ct n * ∑ i, c i • F i)) (frU (ct n * ∑ i, c i • F i)) < 0
  let B : LinearMap.BilinForm ℝ (Fin 26 → ℝ) := LinearMap.mk₂ ℝ (fun a b => ip (L a) (L b)) (fun a b c => by rw [map_add, bip.al (tL a).n (tL b).n (tL c).n])
    (fun a b c => by rw [map_smul, bip.ml]; rfl) (fun a b c => by rw [map_add, bip.ar (tL b).n (tL c).n (tL a).n]) (fun a b c => by rw [map_smul, bip.mr]; /-> a : ℝ;  b c : Fin 26 → ℝ  ⊢ a * ip (L b) (L c) = a • ip (L b) (L c) -/ rfl)
  have := LinearMap.BilinForm.exists_orthogonal_basis (B := B) ⟨fun a b => ip_c _ _⟩
  --> this : ∃ v, LinearMap.IsOrthoᵢ B ⇑v
  rw [Module.finrank_fin_fun] at this; obtain ⟨b, o⟩ := this
  --> b : Module.Basis (Fin 26) ℝ (Fin 26 → ℝ);  o : LinearMap.IsOrthoᵢ B ⇑b
  have p i : 0 < ip (L (b i)) (L (b i)) := sc_pos (fr_cs (t _)) (ne _ (b.ne_zero i))
  refine ⟨fun i => L ((√(ip (L (b i)) (L (b i))))⁻¹ • b i), fun c hc => ?_⟩
  --> c : Fin (25 + 1) → ℝ;  hc : ∑ a, c a ^ 2 = 1
  --> ⊢ states.IsState (∑ a, c a • (fun i => L ((√(ip (L (b i)) (L (b i))))⁻¹ • b i)) a) ∧ states.energy (∑ a, c a • (fun i => L ((√(ip (L (b i)) (L (b i))))⁻¹ • b i)) a) ≤ 2401 * E
  have one := bip.gram univ (fun i => (tL ((√(ip (L (b i)) (L (b i))))⁻¹ • b i)).n) c
  --> one : ip (∑ i, c i • L ((√(ip (L (b i)) (L (b i))))⁻¹ • b i)) (∑ i, c i • L ((√(ip (L (b i)) (L (b i))))⁻¹ • b i)) = ∑ i, ∑ j, c i * ip (L ((√(ip (L (b i)) (L (b i))))⁻¹ • b i)) (L ((√(ip (L (b j)) (L (b j))))⁻¹ • b j)) * c j
  rw [sum_congr (M := ℝ) (g := fun i => c i^2) rfl fun i _ => by
    --> i : Fin (25 + 1);  x✝ : i ∈ univ
    --> ⊢ ∑ j, c i * ip (L …) (L ((√(ip (L (b j)) (L (b j))))⁻¹ • b j)) * c j = c i ^ 2
    rw [Fintype.sum_eq_single i fun j h => by simp only [map_smul, bip.ml, bip.mr, show ip (L (b i)) (L (b j)) = 0 from o h.symm]; /-> j : Fin (25 + 1);  h : j ≠ i  ⊢ c i * ((√(ip (L (b i)) (L (b i))))⁻¹ * ((√(ip (L (b j)) (L (b j))))⁻¹ * 0)) * c j = 0 -/ ring]
    --> ⊢ c i * ip (L ((√(ip (L (b i)) (L (b i))))⁻¹ • b i)) (L ((√(ip (L (b i)) (L (b i))))⁻¹ • b i)) * c i = c i ^ 2
    have := p i; simp only [map_smul, bip.ml, bip.mr]; field_simp; rw [sq_sqrt this.le], hc] at one
  --> one : ip (∑ i, c i • L ((√(ip (L (b i)) (L (b i))))⁻¹ • b i)) (∑ i, c i • L ((√(ip (L (b i)) (L (b i))))⁻¹ • b i)) = 1
  obtain ⟨d, hd⟩ : ∃ d, ∑ i, c i • L ((√(ip (L (b i)) (L (b i))))⁻¹ • b i) = L d := ⟨_, by simp only [← map_smul, ← map_sum]; /-> ⊢ L (∑ x, c x • (√(ip (L (b x)) (L (b x))))⁻¹ • b x) = L ?m.545 -/ rfl⟩
  rw [hd] at one ⊢; rw [← sq_ip] at one
  --> one : ∫ (x : Cf 3), L d x ^ 2 = 1  ⊢ states.IsState (L d) ∧ states.energy (L d) ≤ 2401 * E
  refine ⟨⟨(tL d).s, (tL d).c, fr_st (t d) ((Sp.sum s d).ct n) ((Vec.sum _ fun i => (v i).smul _).mul fun R => ct_r R n), one⟩, ?_⟩
  --> ⊢ states.energy (L d) ≤ 2401 * E
  obtain ⟨k, k0, hk⟩ := ener (N := 3) 2
  --> k : ℝ;  k0 : k > 0
  --> hk : ∀ (u : Fn 3), CS u → ∀ (E : ℝ), (molecule 3 2 nuclei).energy (sc 49 u) - 2401 * E * ∫ (x : Cf 3), sc 49 u x ^ 2 = k * HH E u u
  have A : states.energy (L d) - 2401*E*∫ x, L d x^2 < 0 := (hk _ (fr_cs (t d)) E).trans_lt (mul_neg_of_pos_of_neg k0 (ne d (by rintro rfl; /-> one : ∫ (x : Cf 3), L 0 x ^ 2 = 1;  hd : ∑ i, c i • L ((√(ip (L (b i)) (L (b i))))⁻¹ • b i) = L 0  ⊢ False -/ simp at one)))
  rw [one] at A; /-> A : states.energy (L d) - 2401 * E * 1 < 0 -/ linarith
def kap : ℝ := 752/21168
def pk (k : ℕ) : Fn 1 := fun x => x 0 0*‖x 0‖^k*exp (-kap*‖x 0‖)
lemma pk_v (k) : VN (pk k) := VN.mk ((Tame.co 0 0).mul ((Tame.nm 0).pow k)) (fun _ => kap) (by norm_num [kap]) (by simp [pk])
lemma pk_ob {ι} (s : Finset ι) (c : ι → ℝ) (k : ι → ℕ) : Ob (∑ i ∈ s, c i • pk (k i)) := by
  have n := (VN.sum s fun i _ => (pk_v (k i)).smul (c i)).nice
  --> n : Nice (∑ i ∈ s, c i • pk (k i))
  have m := (VN.sum s fun i _ => (VN.mk ((Tame.nm (0:Fin 1)).pow (k i)) (fun _ => kap) (by norm_num [kap]) fun _ => rfl).smul (c i)).nice
  --> m : Nice (∑ i ∈ s, c i • fun x => ‖x 0‖ ^ k i * rexp (∑ i, -kap * ‖x i‖))
  refine ⟨n, by simp [pk], (iv_m 0 0).aestronglyMeasurable.mul n.dec.1, m.b.imp fun C h x _ => ?_⟩
  --> C : ℝ
  --> h : ∀ (x : Cf 1), |(∑ i ∈ s, c i • fun x => ‖x 0‖ ^ k i * rexp (∑ i, -kap * ‖x i‖)) x| ≤ C * wt x
  --> x : Cf 1;  x✝ : x ∈ Om 1  ⊢ |(iv 0 0 * ∑ i ∈ s, c i • pk (k i)) x| ≤ C * wt x
  refine le_trans (le_of_eq ?_) ((mle (a := x 0 0/‖x 0‖) (A := 1) (by rw [abs_div, abs_norm]; exact div_le_one_of_le₀ (co_le ..) (norm_nonneg _)) (h x)).trans_eq (one_mul _))
  --> ⊢ … = |(x 0).ofLp 0 / ‖x 0‖ * (∑ i ∈ s, c i • fun x => ‖x 0‖ ^ k i * rexp (∑ i, -kap * ‖x i‖)) x|
  congr 1; simp [mul_sum, pk, iv, ed_ii]; congr 1; ext; /-> x✝ : ι  ⊢ ‖x 0‖⁻¹ * (c x✝ * ((x 0).ofLp 0 * ‖x 0‖ ^ k x✝ * rexp (-(kap * ‖x 0‖)))) = (x 0).ofLp 0 / ‖x 0‖ * (c x✝ * (‖x 0‖ ^ k x✝ * rexp (-(kap * ‖x 0‖)))) -/ ring
lemma Vec.tt (h : Vec u) : Vec (TT u) := (h.sub ((h.pm _).smul _)).sub ((h.pm _).smul _)
lemma pk_vec (h : Vec (tn P (pk 0))) (k) : Vec (tn P (pk k)) := by
  convert h.mul (v := fun x => ‖x 2‖^k) (by simp) using 1; ext; simp [tn, pk]; /-> x✝ : Cf 3  ⊢ P ![x✝ 0, x✝ 1] * ((x✝ 2).ofLp 0 * ‖x✝ 2‖ ^ k * rexp (-(kap * ‖x✝ 2‖))) = ‖x✝ 2‖ ^ k * (P ![x✝ 0, x✝ 1] * ((x✝ 2).ofLp 0 * rexp (-(kap * ‖x✝ 2‖)))) -/ ring
lemma tn_sum {ι} (s : Finset ι) (c : ι → ℝ) (f : ι → Fn 1) : tn P (∑ i ∈ s, c i • f i) = ∑ i ∈ s, c i • tn P (f i) := by ext; /-> x✝ : Cf 3  ⊢ tn P (∑ i ∈ s, c i • f i) x✝ = (∑ i ∈ s, c i • tn P (f i)) x✝ -/ simp [tn, mul_sum, mul_left_comm]
def um (G : ℕ → ℝ) (k l : ℕ) : ℝ := (0.759*((k+1)*(l+1))+2.939)*G (k+l+2) - (0.759*(752/21168)*(k+l+2)+1.5*47/49)*G (k+l+3) + (0.759*(752/21168)^2+0.000955)*G (k+l+4)
end PartT
section PartF
syntax "res" : tactic
macro_rules | `(tactic| res) => `(tactic| with_reducible first | assumption | (apply Res.add <;> res) | (apply Res.sub <;> res) | (apply Res.smul; res) | (apply Res.pm; res) | (apply Nice.rv; nice) | (apply Nice.res; nice))
variable {P ρ X A : Fn 2} {f g : Fn 1} {Ec e : ℝ} {u v : Fn 3}
lemma lap_pm {N} (σ : Equiv.Perm (Fin N)) (i) (u : Fn N) : lap (σ i) (pm σ u) = pm σ (lap i u) := by unfold lap; simp only [dd_pm]; /-> ⊢ (fun x => ∑ x_1, pm σ (dd (dir i x_1) (dd (dir i x_1) u)) x) = pm σ fun x => ∑ k, dd (dir i k) (dd (dir i k) u) x -/ rfl
lemma lap1 (u : Fn 3) : pm s01 (lap 0 (pm s01 u)) = lap 1 u := by rw [← lap_pm, pm_ss]; /-> ⊢ lap (s01 0) u = lap 1 u -/ rfl
lemma lap2 (u : Fn 3) : pm s02 (lap 0 (pm s02 u)) = lap 2 u := by rw [← lap_pm, pm_ss]; rfl
lemma lt0 (X f) : lap 0 (tn X f) = tn (lap 0 X) f := by ext; /-> x✝ : Cf 3  ⊢ lap 0 (tn X f) x✝ = tn (lap 0 X) f x✝ -/ simp only [lap, dd_t0, tn, sum_mul]
lemma lt1 (X f) : lap 1 (tn X f) = tn (lap 1 X) f := by ext; simp only [lap, dd_t1, tn, sum_mul]
lemma lt2 (X f) : lap 2 (tn X f) = tn X (lap 0 f) := by ext; /-> x✝ : Cf 3  ⊢ lap 2 (tn X f) x✝ = tn X (lap 0 f) x✝ -/ simp only [lap, dd_t2, tn, mul_sum]
lemma ig_l (h : Integrable (tn X f)) (n : ∫ x, f x ≠ 0) : Integrable X := by
  rw [← v1c] at n
  --> n : ∫ (y : Space), f ![y] ≠ 0
  obtain ⟨y, a, b⟩ := ((frequently_ae_ne_zero_of_integral_ne_zero n).and_eventually ((split_i 2 _).1 h).prod_right_ae).exists
  --> y : Space;  a : f ![y] ≠ 0
  --> b : Integrable (fun y_1 => tn X f (Fin.insertNth 2 (y, y_1).1 (y, y_1).2)) volume
  simpa [ins2, tn, v2, a] using b.div_const (f ![y])
where v1c : ∫ y, f ![y] = ∫ x, f x := by rw [← int1]; /-> ⊢ ∫ (x : Cf 1), f ![x 0] = ∫ (x : Cf 1), f x -/ simp only [v1]
lemma ig_r (h : Integrable (tn X f)) (n : ∫ x, X x ≠ 0) : Integrable f := by
  obtain ⟨y, a, b⟩ := ((frequently_ae_ne_zero_of_integral_ne_zero n).and_eventually ((split_i 2 _).1 h).prod_left_ae).exists
  --> y : Cf 2;  a : X y ≠ 0;  b : Integrable (fun x => tn X f (Fin.insertNth 2 (x, y).1 (x, y).2)) volume
  have : Integrable fun x : Cf 1 => _ := (volume_preserving_funUnique (Fin 1) Space).integrable_comp_of_integrable (b.div_const (X y))
  --> this : Integrable (fun x => ((fun x => tn X f (Fin.insertNth 2 (x, y).1 (x, y).2) / X y) ∘ ⇑(MeasurableEquiv.funUnique (Fin 1) Space)) x) volume
  simpa [ins2, tn, v2, v1, a] using this
lemma tn_m (X Y f g) : (fun x => tn X f x*tn Y g x) = tn (fun x => X x*Y x) (fun x => f x*g x) := by ext; simp only [tn]; ring
lemma Res.tn (a : Res X) (b : Res f) : Res (tn X f) := Res.mk (by simp only [wt_tn]; /-> ⊢ Integrable (fun x => Z.tn X f x * (wt ![x 0, x 1] * wt ![x 2])) volume -/ exact (tn_m X wt f wt).symm ▸ ig_tn (a nwt) (b nwt) |> fun (h : Integrable fun x => Z.tn X f x*Z.tn wt wt x) => h)
lemma Res.l (a : Res (Z.tn X f)) (n : Nice f) (p : ip f f ≠ 0) : Res X := fun _ b => ig_l (tn_m .. ▸ a (b.tn n)) p
lemma Res.r (a : Res (Z.tn ss f)) : Res f := fun _ b => ig_r (tn_m .. ▸ a (nss.tn b)) (by rw [← ip, ss_n]; /-> ⊢ 1 ≠ 0 -/ simp)
def hP (P : Fn 2) : Fn 2 := fun x => -(lap 0 P x+lap 1 P x)/2+(iv 0 1 x/49-iv 0 0 x-iv 1 1 x)*P x
def hg (e : ℝ) (f : Fn 1) : Fn 1 := fun x => -lap 0 f x/2-(47/49*iv 0 0 x+e)*f x
def H0 (E : ℝ) (u : Fn 3) : Fn 3 := (-2⁻¹:ℝ) • (lap 0 u+lap 1 u+lap 2 u) - iv 0 0*u - iv 1 1*u - iv 2 2*u - E • u
macro "lin" : tactic => `(tactic| simp (disch := first | nice | res) only [ip_a, ip_s, Bil.ml bip, ip_U])
lemma core_eq (n : Nice P) (a : Res (lap 0 P)) (b : Res (lap 1 P)) (m : Nice f) (Ec : ℝ) : Res (tn (hP P-Ec • P) f) ∧ ∀ v, Nice v →
    h1 0 (tn P f) v + h1 1 (tn P f) v + PF (iv 0 1) (tn P f) v/49 - Ec*ip (tn P f) v = ip (tn (hP P-Ec • P) f) v := by
  have a : Res (lap 0 (tn P f)) := lt0 .. ▸ Res.tn a m.res
  have b : Res (lap 1 (tn P f)) := lt1 .. ▸ Res.tn b m.res
  rw [show tn (hP P-Ec • P) f = (-2⁻¹:ℝ) • (lap 0 (tn P f)+lap 1 (tn P f))+(49⁻¹:ℝ) • (iv 0 1*tn P f)-iv 0 0*tn P f-iv 1 1*tn P f-Ec • tn P f by rw [lt0, lt1]; ext; pw [hP]; /-> x✝ : Cf 3  ⊢ (long) -/ ring]
  --> ⊢ Res (-2⁻¹ • (lap 0 (tn P f) + lap 1 (tn P f)) + 49⁻¹ • (iv 0 1 * tn P f) - iv 0 0 * tn P f - iv 1 1 * tn P f - Ec • tn P f) ∧ ∀ (v : Fn 3), Nice v → … = ip (-2⁻¹ • (lap 0 (tn P f) + lap 1 (tn P f)) + 49⁻¹ • (iv 0 1 * tn P f) - iv 0 0 * tn P f - iv 1 1 * tn P f - Ec • tn P f) v
  refine ⟨by res, fun v h => ?_⟩
  --> v : Fn 3;  h : Nice v
  rw [h1, h1, weak (n.tn m) h 0 a, weak (n.tn m) h 1 b]; lin; /-> ⊢ 2⁻¹ * -ip (lap 0 (tn P f)) v - PF (iv 0 0) (tn P f) v + (2⁻¹ * -ip (lap 1 (tn P f)) v - PF (iv 1 1) (tn P f) v) + PF (iv 0 1) (tn P f) v / 49 - Ec * ip (tn P f) v = -2⁻¹ * (ip (lap 0 (tn P f)) v + ip (lap 1 (tn P f)) v) + 49⁻¹ * PF (iv 0 1) (tn P f) v - PF (iv 0 0) (tn P f) v - PF (iv 1 1) (tn P f) v - Ec * ip (tn P f) v -/ ring
def HA (e : ℝ) (A : Fn 2) (g : Fn 1) : Fn 3 := tn A (hg e g) + (2/49:ℝ) • (S0*tn A g)
lemma HA_e (n : Nice A) (m : Nice g) (r : Res (lap 0 g)) (e) : Res (tn A (hg e g)) ∧ Res (HA e A g) ∧ ∀ v, Nice v → ip (HA e A g) v = b2 e (tn A g) v+2/49*PF S0 (tn A g) v ∧ ip (tn A (hg e g)) v = b2 e (tn A g) v := by
  have a : Res (lap 2 (tn A g)) := lt2 .. ▸ Res.tn n.res r
  have s : Res (S0*tn A g) := fun _ h => by simpa [mul_assoc] using S0_pot.ni (n.tn m) h
  rw [HA, show tn A (hg e g) = (-2⁻¹:ℝ) • lap 2 (tn A g)-(47/49:ℝ) • (iv 2 2*tn A g)-e • tn A g by rw [lt2]; ext; pw [hg]; /-> x✝ : Cf 3  ⊢ A ![x✝ 0, x✝ 1] * (-lap 0 g ![x✝ 2] / 2 - (47 / 49 * ‖x✝ 2‖⁻¹ + e) * g ![x✝ 2]) = -(2⁻¹ * (A ![x✝ 0, x✝ 1] * lap 0 g ![x✝ 2])) - 47 / 49 * (‖x✝ 2‖⁻¹ * (A ![x✝ 0, x✝ 1] * g ![x✝ 2])) - e * (A ![x✝ 0, x✝ 1] * g ![x✝ 2]) -/ ring]
  --> ⊢ Res (-2⁻¹ • lap 2 (tn A g) - (47 / 49) • (iv 2 2 * tn A g) - e • tn A g) ∧ Res (-2⁻¹ • lap 2 (tn A g) - (47 / 49) • (iv 2 2 * tn A g) - e • tn A g + (2 / 49) • (S0 * tn A g)) ∧ ∀ (v : Fn 3), Nice v → ip (-2⁻¹ • lap 2 (tn A g) - (47 / 49) • (iv 2 2 * tn A g) - e • tn A g + (2 / 49) • (S0 * tn A g)) v = … ∧ ip (-2⁻¹ • lap 2 (tn A g) - (47 / 49) • (iv 2 2 * tn A g) - e • tn A g) v = b2 e (tn A g) v
  refine ⟨by res, by res, fun v h => ?_⟩
  --> v : Fn 3;  h : Nice v
  rw [b2, weak (n.tn m) h 2 a]; lin; /-> ⊢ -2⁻¹ * ip (lap 2 (tn A g)) v - 47 / 49 * PF (iv 2 2) (tn A g) v - e * ip (tn A g) v + 2 / 49 * PF S0 (tn A g) v = 2⁻¹ * -ip (lap 2 (tn A g)) v - 47 / 49 * PF (iv 2 2) (tn A g) v - e * ip (tn A g) v + 2 / 49 * PF S0 (tn A g) v ∧ -2⁻¹ * ip (lap 2 (tn A g)) v - 47 / 49 * PF (iv 2 2) (tn A g) v - e * ip (tn A g) v = 2⁻¹ * -ip (lap 2 (tn A g)) v - 47 / 49 * PF (iv 2 2) (tn A g) v - e * ip (tn A g) v -/ constructor <;> ring
lemma H0_e (n : Nice u) (a : Res (lap 0 u)) (b : Res (lap 1 u)) (c : Res (lap 2 u)) (E) : Res (H0 E u) ∧ ∀ v, Nice v →
    HH E u v = ip (H0 E u) v+(PF (iv 0 1) u v+PF (iv 0 2) u v+PF (iv 1 2) u v)/49 := by
  unfold H0; refine ⟨by res, fun v h => ?_⟩
  --> v : Fn 3;  h : Nice v
  --> ⊢ HH E u v = ip (-2⁻¹ • (lap 0 u + lap 1 u + lap 2 u) - iv 0 0 * u - iv 1 1 * u - iv 2 2 * u - E • u) v + …
  rw [HH3, weak n h 0 a, weak n h 1 b, weak n h 2 c]; lin; /-> ⊢ (-ip (lap 0 u) v + -ip (lap 1 u) v + -ip (lap 2 u) v) / 2 - (PF (iv 0 0) u v + PF (iv 1 1) u v + PF (iv 2 2) u v) + … - E * ip u v = -2⁻¹ * (ip (lap 0 u) v + ip (lap 1 u) v + ip (lap 2 u) v) - PF (iv 0 0) u v - PF (iv 1 1) u v - PF (iv 2 2) u v - E * ip u v + (PF (iv 0 1) u v + PF (iv 0 2) u v + PF (iv 1 2) u v) / 49 -/ ring
def w1 : Fn 2 := fun x => ed 0 1 x*(3+‖x 0‖+‖x 1‖)
def w2 : Fn 2 := fun x => ‖x 0‖*(3+2*‖x 0‖+‖x 1‖)
def w3 : Fn 1 := fun x => 1+‖x 0‖/3
lemma dl_b {a b c} (n : Nice X) (o : Ob g) (r : Res (lap 0 g)) (ha : Le (w1*X) a) (hb : Le (w2*X) b) (hc : Le (w3*hg e g) c) (h : Nice v) :
    |b2 e (tn X g) v+2/49*PF S0 (tn X g) v| ≤ (a*c+2/49*(b*mm g))*sn N3 v := by
  rw [← ((HA_e n o.n r e).2.2 v h).2, ← PF1]
  --> ⊢ |PF (fun x => 1) (tn X (hg e g)) v + 2 / 49 * PF S0 (tn X g) v| ≤ (a * c + 2 / 49 * (b * mm g)) * sn N3 v
  have l := h.dec.lp M3_pot
  --> l : Le (M3 * v) (sn (PF fun x => M3 x ^ 2) v)
  have A : |PF (fun _ => 1) (tn X (hg e g)) v| ≤ _ := (ha.tn hc).cu l (fun x => tn w1 w3 x*M3 x) fun x h => ⟨by
    --> x : Cf 3;  h : x ∈ Om 3  ⊢ |1| ≤ tn w1 w3 x * M3 x
    six h; pw [w1, w3, M3, RR, Fin.sum_univ_three]; field_simp; apply le_of_sub_nonneg; ring_nf; positivity, by pw []; /-> x : Cf 3;  h : x ∈ Om 3  ⊢ w1 ![x 0, x 1] * X ![x 0, x 1] * (w3 ![x 2] * hg e g ![x 2]) * (M3 x * v x) = w1 ![x 0, x 1] * w3 ![x 2] * M3 x * (X ![x 0, x 1] * hg e g ![x 2] * v x) -/ ring⟩
  --> A : |PF (fun x => 1) (tn X (hg e g)) v| ≤ a * c * sn (PF fun x => M3 x ^ 2) v
  have B : |PF S0 (tn X g) v| ≤ _ := (hb.tn o.le).cu l (fun x => tn w2 (iv 0 0) x*M3 x) fun x h => ⟨(S0_le h).trans (by
    --> x : Cf 3;  h : x ∈ Om 3  ⊢ ‖x 0‖ / (‖x 0 - x 2‖ * ‖x 2‖) ≤ tn w2 (iv 0 0) x * M3 x
    six h; have t := norm_le_insert (x 0) (x 2); have s := norm_sub_le (x 0) (x 1)
    --> left✝⁴ : 0 < ‖x 0‖;  left✝³ : 0 < ‖x 1‖;  left✝² : 0 < ‖x 2‖;  left✝¹ : 0 < ‖x 0 - x 1‖
    --> left✝ : 0 < ‖x 0 - x 2‖;  right✝ : 0 < ‖x 1 - x 2‖;  t : ‖x 2‖ ≤ ‖x 0‖ + ‖x 0 - x 2‖
    --> s : ‖x 0 - x 1‖ ≤ ‖x 0‖ + ‖x 1‖
    have : 3+RR x ≤ ‖x 0-x 2‖*((3+2*‖x 0‖+‖x 1‖)*(‖x 0-x 1‖⁻¹+‖x 0-x 2‖⁻¹)) := by
      simp only [RR, Fin.sum_univ_three]; field_simp
      --> ⊢ (3 + (‖x 0‖ + ‖x 1‖ + ‖x 2‖)) * ‖x 0 - x 1‖ ≤ (3 + ‖x 0‖ * 2 + ‖x 1‖) * (‖x 0 - x 2‖ + ‖x 0 - x 1‖)
      nlinarith [mul_le_mul_of_nonneg_left t (norm_nonneg (x 0-x 1)), mul_le_mul_of_nonneg_left s (norm_nonneg (x 0-x 2)), mul_nonneg (norm_nonneg (x 0)) (norm_nonneg (x 0-x 2))]
    have R := RR0 x
    --> R : 0 ≤ RR x
    trans ‖x 0‖*(3+2*‖x 0‖+‖x 1‖)*‖x 2‖⁻¹*((‖x 0-x 1‖⁻¹+‖x 0-x 2‖⁻¹)/(3+RR x))
    --> ⊢ ‖x 0‖ / (‖x 0 - x 2‖ * ‖x 2‖) ≤ ‖x 0‖ * (3 + 2 * ‖x 0‖ + ‖x 1‖) * ‖x 2‖⁻¹ * ((‖x 0 - x 1‖⁻¹ + ‖x 0 - x 2‖⁻¹) / (3 + RR x))
    · field_simp at this ⊢; /-> this : (3 + RR x) * ‖x 0 - x 1‖ ≤ (3 + 2 * ‖x 0‖ + ‖x 1‖) * (‖x 0 - x 2‖ + ‖x 0 - x 1‖)  ⊢ (3 + RR x) * ‖x 0 - x 1‖ ≤ (3 + 2 * ‖x 0‖ + ‖x 1‖) * (‖x 0 - x 2‖ + ‖x 0 - x 1‖) -/ linarith
    --> ⊢ ‖x 0‖ * (3 + 2 * ‖x 0‖ + ‖x 1‖) * ‖x 2‖⁻¹ * ((‖x 0 - x 1‖⁻¹ + ‖x 0 - x 2‖⁻¹) / (3 + RR x)) ≤ tn w2 (iv 0 0) x * M3 x
    · pw [w2, M3]; gcongr _*(?_/_); simp), by pw []; /-> x : Cf 3;  h : x ∈ Om 3  ⊢ w2 ![x 0, x 1] * X ![x 0, x 1] * (‖x 2‖⁻¹ * g ![x 2]) * (M3 x * v x) = w2 ![x 0, x 1] * ‖x 2‖⁻¹ * M3 x * (X ![x 0, x 1] * g ![x 2] * v x) -/ ring⟩
  --> B : |PF S0 (tn X g) v| ≤ b * mm g * sn (PF fun x => M3 x ^ 2) v
  rw [abs_le] at A B ⊢; /-> A : -(a * c * sn (PF fun x => M3 x ^ 2) v) ≤ PF (fun x => 1) (tn X (hg e g)) v ∧ PF (fun x => 1) (tn X (hg e g)) v ≤ a * c * sn (PF fun x => M3 x ^ 2) v;  B : -(b * mm g * sn (PF fun x => M3 x ^ 2) v) ≤ PF S0 (tn X g) v ∧ PF S0 (tn X g) v ≤ …  ⊢ -((a * c + 2 / 49 * (b * mm g)) * sn N3 v) ≤ … ∧ PF (fun x => 1) (tn X (hg e g)) v + 2 / 49 * PF S0 (tn X g) v ≤ … -/ constructor <;> linarith [A.1, A.2, B.1, B.2]
def om : Fn 3 := fun x => ‖x 0-x 1‖*‖x 0-x 2‖*(180+14*(‖x 1‖+‖x 2‖))
lemma om_b {R : Fn 3} (i : Integrable fun x => (om*R) x*R x) (n : Nice v) : |ip R v| ≤ √(ip (om*R) R)*wn 0 v :=
  cs_int i ((W_pot 0).ni n n) (omA.mono fun x h => ⟨by simp only [Pi.mul_apply, mul_assoc, om, ← pow_two]; positivity, mul_nonneg (W0 ..) (mul_self_nonneg _), le_of_eq (by six h; pw [om, W]; /-> left✝⁴ : 0 < ‖x 0‖;  left✝³ : 0 < ‖x 1‖;  left✝² : 0 < ‖x 2‖;  left✝¹ : 0 < ‖x 0 - x 1‖;  left✝ : 0 < ‖x 0 - x 2‖;  right✝ : 0 < ‖x 1 - x 2‖  ⊢ (R x * v x) ^ 2 = ‖x 0 - x 1‖ * ‖x 0 - x 2‖ * (180 + 14 * (‖x 1‖ + ‖x 2‖)) * R x * R x * (‖x 0 - x 1‖⁻¹ * ‖x 0 - x 2‖⁻¹ / (180 + 14 * (‖x 1‖ + ‖x 2‖)) * (v x * v x)) -/ fs)⟩)
lemma om_c {R : Fn 3} (i : Integrable fun x => (om*pm s02 R) x*pm s02 R x) (n : Nice v) : |ip R v| ≤ √(ip (om*pm s02 R) (pm s02 R))*wn 2 v := by
  have := om_b i (n.pm s02); have e := fW 0 2 0 v; simp at e; /-> this : |ip (pm s02 R) (pm s02 v)| ≤ √(ip (om * pm s02 R) (pm s02 R)) * wn 0 (pm s02 v);  e : sn (PF (W 0)) (pm (Equiv.swap 0 2) v) = sn (PF (W 2)) v -/ rwa [ip_pm, wn, e] at this
def Nl (u : Fn 3) := u+pm s02 u+pm s01 (pm s12 u)
def RLf (E e : ℝ) (A : Fn 2) (g : Fn 1) (a b c d n1 n2 n3 : Fn 3) : Fn 3 :=
  HA e A g + H0 E (a+b) + (49⁻¹:ℝ) • (iv 0 1*(a+b)+iv 0 2*(a+b)+pm s01 (iv 1 2*b)+iv 0 1*c+pm s01 (iv 0 1*d)) + n1 + n2 - pm s01 n2 + Nl n3
def RCf (E : ℝ) (a c d n1 n4 : Fn 3) : Fn 3 := H0 E (c+d) + (49⁻¹:ℝ) • (iv 0 2*(c+d)+iv 1 2*(c+d)+iv 1 2*a) - n1 + Nl n4
lemma Core.ident (C : Core P ρ Ec) {a b c d n1 n2 n3 n4 : Fn 3} (nA : Nice A) (ng : Nice g) (r : Res (lap 0 g)) (na : Nice a) (nb : Nice b) (nc : Nice c) (nd : Nice d) (_ : Nice n1) (_ : Nice n2) (_ : Nice n3) (_ : Nice n4)
    (l0 : Res (lap 0 (a+b))) (l1 : Res (lap 1 (a+b))) (l2 : Res (lap 2 (a+b))) (r0 : Res (lap 0 (c+d))) (r1 : Res (lap 1 (c+d))) (r2 : Res (lap 2 (c+d))) :
    Res (RLf (Ec+e) e A g a b c d n1 n2 n3) ∧ Res (RCf (Ec+e) a c d n1 n4) ∧ ∀ v, Sp v → HH (Ec+e) (tn P g+Sy (a+b+c+pm s01 d)) v =
    ip (tn ρ g) v + ip (RLf (Ec+e) e A g a b c d n1 n2 n3) v + ip (RCf (Ec+e) a c d n1 n4) v + (b2 e (tn (P-A) g) v+2/49*PF S0 (tn (P-A) g) v) := by
  obtain ⟨-, _, eA⟩ := HA_e nA ng r e
  --> left✝ : Res (HA e A g)
  --> eA : ∀ (v : Fn 3), Nice v → ip (HA e A g) v = b2 e (tn A g) v + 2 / 49 * PF S0 (tn A g) v ∧ ip (tn A (hg e g)) v = b2 e (tn A g) v
  obtain ⟨_, eL⟩ := H0_e (na.add nb) l0 l1 l2 (Ec+e)
  --> left✝ : Res (H0 (Ec + e) (a + b))
  --> eL : ∀ (v : Fn 3), Nice v → HH (Ec + e) (a + b) v = ip (H0 (Ec + e) (a + b)) v + (PF (iv 0 1) (a + b) v + PF (iv 0 2) (a + b) v + PF (iv 1 2) (a + b) v) / 49
  obtain ⟨_, eR⟩ := H0_e (nc.add nd) r0 r1 r2 (Ec+e)
  --> left✝ : Res (H0 (Ec + e) (c + d))
  --> eR : ∀ (v : Fn 3), Nice v → HH (Ec + e) (c + d) v = ip (H0 (Ec + e) (c + d)) v + (PF (iv 0 1) (c + d) v + PF (iv 0 2) (c + d) v + PF (iv 1 2) (c + d) v) / 49
  unfold RLf RCf Nl; refine ⟨by res, by res, fun v s => ?_⟩
  --> v : Fn 3;  s : Sp v
  --> ⊢ … = ip (tn ρ g) v + ip (HA e A g + H0 (Ec + e) (a + b) + 49⁻¹ • (iv 0 1 * (a + b) + iv 0 2 * (a + b) + pm s01 (iv 1 2 * b) + iv 0 1 * c + pm s01 (iv 0 1 * d)) + n1 + n2 - pm s01 n2 + (n3 + pm s02 n3 + pm s01 (pm s12 n3))) v + ip (H0 (Ec + e) (c + d) + 49⁻¹ • (iv 0 2 * (c + d) + iv 1 2 * (c + d) + iv 1 2 * a) - n1 + (n4 + pm s02 n4 + pm s01 (pm s12 n4))) v + …
  have n := s.n; have := C.v.nice; have eL := eL v n; have eR := eR v n; have B := (gH (N := 3) (Ec+e)).1
  --> n : Nice v;  this : Nice P
  --> eL : HH (Ec + e) (a + b) v = ip (H0 (Ec + e) (a + b)) v + (PF (iv 0 1) (a + b) v + PF (iv 0 2) (a + b) v + PF (iv 1 2) (a + b) v) / 49
  --> eR : HH (Ec + e) (c + d) v = ip (H0 (Ec + e) (c + d)) v + (PF (iv 0 1) (c + d) v + PF (iv 0 2) (c + d) v + PF (iv 1 2) (c + d) v) / 49
  --> B : Bil (HH (Ec + e))
  rw [B.al (by nice) (by nice) n, (iH _).sy B (by nice) s, C.split ng s, tn_sub]; lin; bil B at eL eR ⊢
  --> eL : HH (Ec + e) a v + HH (Ec + e) b v = …;  eR : HH (Ec + e) c v + HH (Ec + e) d v = …  ⊢ (long)
  simp only [iip.m, (iH _).m, s.s, s.c, ip_U, (eA v n).1]; bil bip; bil (bb2 e); bil S0_pot.bil
  rw [(Pot.iv 1 2).bil.al na nb n] at eL; rw [(Pot.iv 0 1).bil.al nc nd n] at eR; /-> eL : HH (Ec + e) a v + HH (Ec + e) b v = ip (H0 (Ec + e) (a + b)) v + (… + (PF (iv 1 2) a v + PF (iv 1 2) b v)) / 49;  eR : HH (Ec + e) c v + HH (Ec + e) d v = ip (H0 (Ec + e) (c + d)) v + (PF (iv 0 1) c v + PF (iv 0 1) d v + PF (iv 0 2) (c + d) v + PF (iv 1 2) (c + d) v) / 49  ⊢ (long) -/ linarith
def psL (a b : Fn 3) := a-(2⁻¹:ℝ) • pm s02 b-(2⁻¹:ℝ) • pm s12 a
def psC (a b : Fn 3) := b-(2⁻¹:ℝ) • pm s02 a-(2⁻¹:ℝ) • pm s12 (pm s01 a)
lemma ps_e {a b} (n : Nice u) (s : pm s01 u = u) (_ : Nice a) (_ : Nice b) :
    wn 0 (TT u-psL a b) ≤ 1.5*wn 0 (u-a)+wn 2 (u-b)/2 ∧ wn 2 (TT u-psC a b) ≤ wn 0 (u-a)+wn 2 (u-b) := by
  rw [show TT u-psL a b = psL (u-a) (u-b) by simp only [TT, psL, pm_sub]; module, show TT u-psC a b = psC (u-a) (u-b) by simp only [TT, psC, pm_sub, s]; /-> ⊢ u - 2⁻¹ • pm s02 u - 2⁻¹ • pm s12 u - (b - 2⁻¹ • pm s02 a - 2⁻¹ • pm s12 (pm s01 a)) = u - b - 2⁻¹ • (pm s02 u - pm s02 a) - 2⁻¹ • (pm s12 u - pm s12 (pm s01 a)) -/ module]
  --> ⊢ wn 0 (psL (u - a) (u - b)) ≤ … ∧ wn 2 (psC (u - a) (u - b)) ≤ wn 0 (u - a) + wn 2 (u - b)
  have f := fW; simp only [Fam] at f
  --> f : ∀ (i j c : Fin 3) (u : Fn 3), sn (PF (W c)) (pm (Equiv.swap i j) u) = sn (PF (W ((Equiv.swap i j) c))) u
  constructor <;> refine ((pW _).tt (by nice) (by nice) (by nice)).trans ?_ <;> simp [f] <;> linarith
def G0f (A : Fn 2) (g : Fn 1) (a b : Fn 3) : Fn 3 := tn A g+(2⁻¹:ℝ) • (a+pm s01 b)
lemma G0_e {a b} (_ : Nice P) (_ : Nice A) (_ : Nice g) (_ : Nice u) (_ : Nice a) (_ : Nice b) (c) :
    wn c (tn P g+Sy u-G0f A g a b) ≤ wn c (tn (P-A) g)+0.075*(gn c (u-a)+gn (s01 c) (u-b)) := by
  rw [show tn P g+Sy u-G0f A g a b = tn (P-A) g+(2⁻¹:ℝ) • ((u-a)+pm s01 (u-b)) by simp only [Sy, G0f, tn_sub, pm_sub]; /-> ⊢ tn P g + 2⁻¹ • (u + pm s01 u) - (tn A g + 2⁻¹ • (a + pm s01 b)) = tn P g - tn A g + 2⁻¹ • (u - a + (pm s01 u - pm s01 b)) -/ module]
  --> ⊢ wn c (tn (P - A) g + 2⁻¹ • (u - a + pm s01 (u - b))) ≤ …
  unfold wn; grw [(pW c).add (by nice) (by nice), (pW c).hf (by nice) (by nice)]
  --> ⊢ sn (PF (W c)) (tn (P - A) g) + (sn (PF (W c)) (u - a) + sn (PF (W c)) (pm s01 (u - b))) / 2 ≤ sn (PF (W c)) (tn (P - A) g) + …
  have := fW 0 1 c (u-b); simp only at this
  --> this : sn (PF (W c)) (pm (Equiv.swap 0 1) (u - b)) = sn (PF (W ((Equiv.swap 0 1) c))) (u - b)
  linarith [W_c (u := u-a) (by nice) c, W_c (u := u-b) (by nice) (s01 c)]
lemma Core.est (C : Core P ρ Ec) (o : Ob g) {RL RC X Y0 Y1 Y2 : Fn 3} {A0 A1 A2 : Fn 2} {D : Fn 3} {rL rC d s0 s1 e0 e2 gx : ℝ}
    (nA : Nice A0) (sA : pm sw A0 = A0) (rD : Res D) (nX : Nice X) (_ : Nice Y0) (_ : Nice Y1) (_ : Nice Y2) (_ : Nice A1) (_ : Nice A2)
    (I : Res RL ∧ Res RC ∧ ∀ v, Sp v → HH (Ec+e) (tn P g+Sy X) v = ip (tn ρ g) v+ip RL v+ip RC v+ip D v)
    (hL : ∀ v, Nice v → |ip RL v| ≤ rL*wn 0 v) (hC : ∀ v, Nice v → |ip RC v| ≤ rC*wn 2 v) (hD : ∀ v, Nice v → |ip D v| ≤ d*sn N3 v) (pL : 0 ≤ rL) (pC : 0 ≤ rC) (pd : 0 ≤ d)
    (l0 : Le (rn 0*(ed 0 1*ρ)) s0) (l1 : Le (rn 1*(ed 0 1*ρ)) s1)
    (E0 : e0 = √(2/7*(gn 0 (P-A1)*nr (P-A1))*(mm g*gn 0 g))+0.075*(gn 0 (X-Y0)+gn 1 (X-Y1)))
    (E2 : e2 = 0.15*(nr (P-A2)*gn 0 g+gn 2 (X-Y2)))
    (GX : gx = 0.75*(gn 0 (X-Y0)+gn 0 Y0+gn 1 (X-Y1)+gn 1 Y1)+0.5*(gn 2 (X-Y2)+gn 2 Y2)) :
    let ψ := TT (tn P g+Sy X)
    Sp ψ ∧ (∀ v, Sp v → |HH (Ec+e) ψ v - 1.5*ip (tn ρ g) v| ≤ 1.5*(rL*wn 0 v+rC*wn 2 v+d*sn N3 v)) ∧
    |HH (Ec+e) ψ ψ - 1.5*(ip ρ P*nr g^2+ip RL (psL (G0f A1 g Y0 Y1) (G0f A2 g Y2 Y2))+ip RC (psC (G0f A1 g Y0 Y1) (G0f A2 g Y2 Y2))+ip D (TT (tn A0 g)))| ≤
      1.5*(rL*(1.5*e0+e2/2)+rC*(e0+e2)+d*(12*gn 0 (P-A0)*mm g+2*gx)+nr g*((s0+s1)*0.013*mm g+0.000000016*gx)) ∧ max 0 (1.203*nr g-2*nr X)^2 ≤ ip ψ ψ := by
  intro ψ
  --> ψ : Fn 3  ⊢ (long)
  have n := C.v.nice; have ng := o.n; have nc := n.sub nss
  --> n : Nice P;  ng : Nice g;  nc : Nice (P - ss)  ⊢ (long)
  have sy : pm s01 (tn P g+Sy X) = tn P g+Sy X := by rw [pm_add, Sy_s, tn_sy C.s]
  have sp : Sp ψ := sp_T (by nice) sy
  have H v (s : Sp v) : HH (Ec+e) ψ v = _ := ((iH _).tt (gH _).1 (by nice) s).trans (congrArg _ (I.2.2 v s))
  --> H : ∀ (v : Fn 3), Sp v → HH (Ec + e) ψ v = 1.5 * (ip (tn ρ g) v + ip RL v + ip RC v + ip D v)
  --> ⊢ (long)
  have dc : ψ = TT (tn P g)+TT (Sy X) := TT_add ..
  refine ⟨sp, fun v s => ?_, ?_, ?_⟩
  --> v : Fn 3;  s : Sp v
  --> ⊢ |HH (Ec + e) ψ v - 1.5 * ip (tn ρ g) v| ≤ 1.5 * (rL * wn 0 v + rC * wn 2 v + d * sn N3 v)
  · have := abs_le.1 (ale (ale (hL v s.n) (hC v s.n)) (hD v s.n)); rw [H v s, abs_le]; /-> this : -(rL * wn 0 v + rC * wn 2 v + d * sn N3 v) ≤ ip RL v + ip RC v + ip D v ∧ ip RL v + ip RC v + ip D v ≤ rL * wn 0 v + rC * wn 2 v + d * sn N3 v  ⊢ -(1.5 * …) ≤ 1.5 * (ip (tn ρ g) v + ip RL v + ip RC v + ip D v) - 1.5 * ip (tn ρ g) v ∧ 1.5 * (ip (tn ρ g) v + ip RL v + ip RC v + ip D v) - 1.5 * ip (tn ρ g) v ≤ 1.5 * (rL * wn 0 v + rC * wn 2 v + d * sn N3 v) -/ constructor <;> linarith [this.1, this.2]
  swap
  --> ⊢ max 0 (1.203 * nr g - 2 * nr X) ^ 2 ≤ ip ψ ψ
  · rw [pip.sq]; refine pow_le_pow_left₀ (le_max_left ..) (max_le (sn0 ..) ?_) 2
    --> ⊢ 1.203 * nr g - 2 * nr X ≤ sn ip ψ
    have a : 1.224*nr g ≤ nr (TT (tn ss g)) := Real.le_sqrt_of_sq_le (by
      --> ⊢ (1.224 * nr g) ^ 2 ≤ ip (TT (tn ss g)) (TT (tn ss g))
      rw [iip.tt bip (by nice) (sp_T (by nice) (tn_sy ss_s g))]
      --> ⊢ (1.224 * nr g) ^ 2 ≤ 1.5 * ip (tn ss g) (TT (tn ss g))
      have a := b2_T 0 nss nss o (.inl rfl); have b := b2_T 1 nss nss o (.inl rfl); simp only [b2, b1, ss_n] at a b
      --> a : 2⁻¹ * KK 2 (tn ss g) (TT (tn ss g)) - 47 / 49 * PF (iv 2 2) (tn ss g) (TT (tn ss g)) - 0 * ip (tn ss g) (TT (tn ss g)) = 1 * (2⁻¹ * KK 0 g g - 47 / 49 * PF (iv 0 0) g g - 0 * ip g g)
      --> b : 2⁻¹ * KK 2 (tn ss g) (TT (tn ss g)) - 47 / 49 * PF (iv 2 2) (tn ss g) (TT (tn ss g)) - 1 * ip (tn ss g) (TT (tn ss g)) = 1 * (2⁻¹ * KK 0 g g - 47 / 49 * PF (iv 0 0) g g - 1 * ip g g)
      linarith [pip.sq g, ip0 g])
    rw [show TT (tn ss g) = ψ-TT (tn (P-ss) g)-TT (Sy X) by rw [dc, T_dec P]; abel] at a
    --> a : 1.224 * nr g ≤ nr (ψ - TT (tn (P - ss) g) - TT (Sy X))
    have := sp.n; unfold nr at a; grw [pip.sub (by nice) (by nice), pip.sub (by nice) (by nice)] at a
    --> a : 1.224 * sn ip g ≤ sn ip ψ + sn ip (TT (tn (P - ss) g)) + sn ip (TT (Sy X));  this : Nice ψ
    have b : nr (Sy X) ≤ _ := pip.hf nX (nX.pm _); rw [nr_pm] at b
    --> b : nr (Sy X) ≤ (sn ip X + sn ip X) / 2
    linarith [(C.tb ng).1, nr_T nX.sy, sn0 ip g]
  --> ⊢ |HH (Ec + e) ψ ψ - 1.5 * (ip ρ P * nr g ^ 2 + ip RL (psL (G0f A1 g Y0 Y1) (G0f A2 g Y2 Y2)) + ip RC (psC (G0f A1 g Y0 Y1) (G0f A2 g Y2 Y2)) + ip D (TT (tn A0 g)))| ≤ 1.5 * (rL * (1.5 * e0 + e2 / 2) + rC * (e0 + e2) + d * (12 * gn 0 (P - A0) * mm g + 2 * gx) + nr g * ((s0 + s1) * 13e-3 * mm g + 16e-9 * gx))
  have G : gn 0 (TT (Sy X)) ≤ gx := by
    have a i : gn i (Sy X) ≤ _ := (pK i).hf nX (nX.pm _)
    --> a : ∀ (i : Fin 3), gn i (Sy X) ≤ (sn (KK i) X + sn (KK i) (pm s01 X)) / 2
    have b i {Y} (h : Nice Y) : gn i X ≤ gn i (X-Y)+gn i Y := by simpa using (pK i).add (nX.sub h) h
    have a0 := a 0; have a2 := a 2; simp [g_pm] at a0 a2
    --> a0 : gn 0 (Sy X) ≤ (sn (KK 0) X + sn (KK 1) X) / 2;  a2 : gn 2 (Sy X) ≤ sn (KK 2) X
    linarith [(fG.T pK nX.sy (Sy_s X)).1, b 0 ‹Nice Y0›, b 1 ‹Nice Y1›, b 2 ‹Nice Y2›]
  have a0 : wn 0 (tn P g+Sy X-G0f A1 g Y0 Y1) ≤ e0 := (G0_e n ‹_› ng nX ‹_› ‹_› 0).trans (E0 ▸ add_le_add (sqrt_le_sqrt (W_leg (by nice) o)) le_rfl)
  have a2 : wn 2 (tn P g+Sy X-G0f A2 g Y2 Y2) ≤ e2 := (G0_e n ‹_› ng nX ‹_› ‹_› 2).trans (by
    --> ⊢ wn 2 (tn (P - A2) g) + 75e-3 * (gn 2 (X - Y2) + gn (s01 2) (X - Y2)) ≤ e2
    have := W_c (u := tn (P-A2) g) (by nice) 2; rw [gn, g_t2] at this; rw [s01_2]; /-> this : wn 2 (tn (P - A2) g) ≤ 0.15 * (sn ip (P - A2) * sn (KK 0) g)  ⊢ wn 2 (tn (P - A2) g) + 75e-3 * (gn 2 (X - Y2) + gn 2 (X - Y2)) ≤ e2 -/ linarith)
  have n0 : Nice (G0f A1 g Y0 Y1) := by unfold G0f; /-> ⊢ Nice (tn A1 g + 2⁻¹ • (Y0 + pm s01 Y1)) -/ nice
  have n2 : Nice (G0f A2 g Y2 Y2) := by unfold G0f; /-> ⊢ Nice (tn A2 g + 2⁻¹ • (Y2 + pm s01 Y2)) -/ nice
  generalize G0f A1 g Y0 Y1 = a, G0f A2 g Y2 Y2 = b at *
  --> a b : Fn 3;  a0 : wn 0 (tn P g + Sy X - a) ≤ e0;  a2 : wn 2 (tn P g + Sy X - b) ≤ e2;  n0 : Nice a
  --> n2 : Nice b
  --> ⊢ |HH (Ec + e) ψ ψ - 1.5 * (ip ρ P * nr g ^ 2 + ip RL (psL a b) + ip RC (psC a b) + ip D (TT (tn A0 g)))| ≤ …
  have p := ps_e (by nice) sy n0 n2
  --> p : wn 0 (TT (tn P g + Sy X) - psL a b) ≤ 1.5 * wn 0 (tn P g + Sy X - a) + wn 2 (tn P g + Sy X - b) / 2 ∧ wn 2 (TT (tn P g + Sy X) - psC a b) ≤ wn 0 (tn P g + Sy X - a) + wn 2 (tn P g + Sy X - b)
  have nL : Nice (psL a b) := by unfold psL; /-> ⊢ Nice (a - 2⁻¹ • pm s02 b - 2⁻¹ • pm s12 a) -/ nice
  have nC : Nice (psC a b) := by unfold psC; /-> ⊢ Nice (b - 2⁻¹ • pm s02 a - 2⁻¹ • pm s12 (pm s01 a)) -/ nice
  have b1 := (hL _ (sp.n.sub nL)).trans (mul_le_mul_of_nonneg_left (p.1.trans (by linarith : _ ≤ 1.5*e0+e2/2)) pL)
  --> b1 : |ip RL (ψ - psL a b)| ≤ rL * (1.5 * e0 + e2 / 2)
  have b2 := (hC _ (sp.n.sub nC)).trans (mul_le_mul_of_nonneg_left (p.2.trans (by linarith : _ ≤ e0+e2)) pC)
  --> b2 : |ip RC (ψ - psC a b)| ≤ rC * (e0 + e2)
  rw [ip_r I.1 sp.n nL] at b1; rw [ip_r I.2.1 sp.n nC] at b2
  --> b1 : |ip RL ψ - ip RL (psL a b)| ≤ rL * (1.5 * e0 + e2 / 2)
  --> b2 : |ip RC ψ - ip RC (psC a b)| ≤ rC * (e0 + e2)
  have b3 := (hD _ (sp.n.sub (nA.tn ng).tt)).trans (mul_le_mul_of_nonneg_left (c := 12*gn 0 (P-A0)*mm g+2*gx) (by
    --> ⊢ sn N3 (ψ - TT (tn A0 g)) ≤ 12 * gn 0 (P - A0) * mm g + 2 * gx
    rw [show ψ-TT (tn A0 g) = TT (tn (P-A0) g)+TT (Sy X) by simp only [dc, tn_sub, TT, pm_sub]; /-> ⊢ tn P g - 2⁻¹ • pm s02 (tn P g) - 2⁻¹ • pm s12 (tn P g) + (Sy X - 2⁻¹ • pm s02 (Sy X) - 2⁻¹ • pm s12 (Sy X)) - (tn A0 g - 2⁻¹ • pm s02 (tn A0 g) - 2⁻¹ • pm s12 (tn A0 g)) = tn P g - tn A0 g - 2⁻¹ • (pm s02 (tn P g) - pm s02 (tn A0 g)) - 2⁻¹ • (pm s12 (tn P g) - pm s12 (tn A0 g)) + (Sy X - 2⁻¹ • pm s02 (Sy X) - 2⁻¹ • pm s12 (Sy X)) -/ module]
    --> ⊢ sn N3 (TT (tn (P - A0) g) + TT (Sy X)) ≤ 12 * gn 0 (P - A0) * mm g + 2 * gx
    grw [Z.p3.add (by nice) (by nice)]; linarith [N3_T (n.sub nA) (by rw [pm_sub, sA, C.s]) o, N3_w (sp_T nX.sy (Sy_s X))]) pd)
  --> b3 : |ip D (ψ - TT (tn A0 g))| ≤ d * (12 * gn 0 (P - A0) * mm g + 2 * gx)
  rw [ip_r rD sp.n (nA.tn ng).tt] at b3
  --> b3 : |ip D ψ - ip D (TT (tn A0 g))| ≤ d * (12 * gn 0 (P - A0) * mm g + 2 * gx)
  have b4 := C.rho ng nX.sy.tt; have z := sn0 ip g; grw [G] at b4
  --> b4 : |ip (tn ρ g) (TT (Sy X))| ≤ 8e-9 * nr g * (2 * gx);  z : 0 ≤ sn ip g
  have k := (hardyT nc o 2).to (B := 2*0.013*mm g) (by have := mm0 g; gcongr; /-> this : 0 ≤ mm g  ⊢ sn (KK 0) (P - ss) ≤ 13e-3 -/ exact C.c1)
  --> k : Le (iv 0 2 * tn (P - ss) (iv 0 0 * g)) (2 * 13e-3 * mm g)
  have b5 : |ip (tn ρ g) (pm s02 (tn (P-ss) g))| ≤ _ := (l0.tn ng.dec.le).ce ((k.pm s01).pm s02) fun x h => by
    --> x : Cf 3;  h : x ∈ Om 3
    --> ⊢ tn ρ g x * pm s02 (tn (P - ss) g) x = tn (rn 0 * (ed 0 1 * ρ)) g x * pm s02 (pm s01 (iv 0 2 * tn (P - ss) (iv 0 0 * g))) x
    have q := sw_p C.cs (x 1) (x 2); six h; generalize P-ss = c at q ⊢; simp only [pm, c01, c02]; pw [rn, q]; /-> left✝⁴ : 0 < ‖x 0‖;  left✝³ : 0 < ‖x 1‖;  left✝² : 0 < ‖x 2‖;  left✝¹ : 0 < ‖x 0 - x 1‖;  left✝ : 0 < ‖x 0 - x 2‖;  right✝ : 0 < ‖x 1 - x 2‖;  c : Fn 2;  q : c ![x 1, x 2] = c ![x 2, x 1]  ⊢ ρ ![x 0, x 1] * g ![x 2] * (c ![x 2, x 1] * g ![x 0]) = ‖x 0‖ * (‖x 0 - x 1‖ * ρ ![x 0, x 1]) * g ![x 2] * (‖x 0 - x 1‖⁻¹ * (c ![x 2, x 1] * (‖x 0‖⁻¹ * g ![x 0]))) -/ fs
  --> b5 : |ip (tn ρ g) (pm s02 (tn (P - ss) g))| ≤ s0 * sn ip g * (2 * 13e-3 * mm g)
  have b6 : |ip (tn ρ g) (pm s12 (tn (P-ss) g))| ≤ _ := (l1.tn ng.dec.le).ce (k.pm s12) fun x h => by six h; pw [rn]; /-> x : Cf 3;  h : x ∈ Om 3;  left✝⁴ : 0 < ‖x 0‖;  left✝³ : 0 < ‖x 1‖;  left✝² : 0 < ‖x 2‖;  left✝¹ : 0 < ‖x 0 - x 1‖;  left✝ : 0 < ‖x 0 - x 2‖;  right✝ : 0 < ‖x 1 - x 2‖  ⊢ ρ ![x 0, x 1] * g ![x 2] * ((P ![x 0, x 2] - ss ![x 0, x 2]) * g ![x 1]) = ‖x 1‖ * (‖x 0 - x 1‖ * ρ ![x 0, x 1]) * g ![x 2] * (‖x 0 - x 1‖⁻¹ * ((P ![x 0, x 2] - ss ![x 0, x 2]) * (‖x 1‖⁻¹ * g ![x 1]))) -/ fs
  --> b6 : |ip (tn ρ g) (pm s12 (tn (P - ss) g))| ≤ s1 * sn ip g * (2 * 13e-3 * mm g)
  have r := (congrArg (ip (tn ρ g)) dc)
  --> r : ip (tn ρ g) ψ = ip (tn ρ g) (TT (tn P g) + TT (Sy X))
  rw [C.rA o (by nice) (by nice), C.rP o ng, C.rT o (nc.tn ng), show ip (tn ρ g) (tn (P-ss) g) = ip ρ P*nr g^2 by
    rw [tn_sub, ip_r (C.res ng) (by nice) (by nice), ip_tn, ip_tn, C.ro, pip.sq]; ring] at r
  --> r : ip (tn ρ g) ψ = ip ρ P * nr g ^ 2 - ip (tn ρ g) (pm s02 (tn (P - ss) g)) / 2 - ip (tn ρ g) (pm s12 (tn (P - ss) g)) / 2 + ip (tn ρ g) (TT (Sy X))
  rw [H _ sp, r]; rw [abs_le] at b1 b2 b3 b4 b5 b6 ⊢
  --> b1 : -(rL * (1.5 * e0 + e2 / 2)) ≤ ip RL ψ - ip RL (psL a b) ∧ ip RL ψ - ip RL (psL a b) ≤ rL * (1.5 * e0 + e2 / 2)
  --> b2 : -(rC * (e0 + e2)) ≤ ip RC ψ - ip RC (psC a b) ∧ ip RC ψ - ip RC (psC a b) ≤ rC * (e0 + e2)
  --> b3 : -(d * …) ≤ ip D ψ - ip D (TT (tn A0 g)) ∧ ip D ψ - ip D (TT (tn A0 g)) ≤ d * (12 * gn 0 (P - A0) * mm g + 2 * gx)
  --> b4 : -(8e-9 * nr g * (2 * gx)) ≤ ip (tn ρ g) (TT (Sy X)) ∧ ip (tn ρ g) (TT (Sy X)) ≤ 8e-9 * nr g * (2 * gx)
  --> b5 : -(s0 * sn ip g * (2 * 13e-3 * mm g)) ≤ … ∧ ip (tn ρ g) (pm s02 (tn (P - ss) g)) ≤ s0 * sn ip g * (2 * 13e-3 * mm g)
  --> b6 : -(s1 * sn ip g * (2 * 13e-3 * mm g)) ≤ … ∧ ip (tn ρ g) (pm s12 (tn (P - ss) g)) ≤ s1 * sn ip g * (2 * 13e-3 * mm g)
  --> ⊢ (long)
  constructor <;> linarith only [b1.1, b1.2, b2.1, b2.2, b3.1, b3.2, b4.1, b4.2, b5.1, b5.2, b6.1, b6.2]
lemma pk_ob' (s : Finset ℕ) (c d : ℕ → ℝ) (k : ℕ → ℕ) (h : ∀ i, 0 ≤ d i) (e : ∀ x, g x = (∑ i ∈ s, c i*(‖x 0‖^k i*exp (-d i*‖x 0‖)))*pk 0 x) :
    Ob g ∧ ∀ P, Vec (tn P (pk 0)) → Vec (tn P g) := by
  obtain ⟨u, m, q⟩ : ∃ u : Fn 1, VN u ∧ g = (fun x => x 0 0)*u := ⟨_, VN.sum s fun i _ => (VN.mk ((Tame.nm (0:Fin 1)).pow (k i)) (fun _ => kap+d i) (fun _ => by unfold kap; linarith [h i]) fun _ => rfl).smul (c i), by
    --> ⊢ g = (fun x => (x 0).ofLp 0) * ∑ i ∈ s, c i • fun x => ‖x 0‖ ^ k i * rexp (∑ i_1, -(kap + d i) * ‖x i_1‖)
    ext x; simp [e, pk, mul_sum, sum_mul, add_mul, exp_add]; congr 1; ext; /-> x : Cf 1;  x✝ : ℕ  ⊢ c x✝ * (‖x 0‖ ^ k x✝ * rexp (-(d x✝ * ‖x 0‖))) * ((x 0).ofLp 0 * rexp (-(kap * ‖x 0‖))) = (x 0).ofLp 0 * (c x✝ * (‖x 0‖ ^ k x✝ * (rexp (-(d x✝ * ‖x 0‖)) * rexp (-(kap * ‖x 0‖))))) -/ ring⟩
  have n : Nice g := q ▸ m (.co 0 0)
  refine ⟨⟨n, by simp [pk, e], (iv_m 0 0).aestronglyMeasurable.mul n.dec.1, m.nice.b.imp fun C h x _ => ?_⟩, fun P v => ?_⟩
  --> C : ℝ;  h : ∀ (x : Cf 1), |u x| ≤ C * wt x;  x : Cf 1;  x✝ : x ∈ Om 1  ⊢ |(iv 0 0 * g) x| ≤ C * wt x
  · refine le_trans (le_of_eq ?_) ((mle (a := x 0 0/‖x 0‖) (A := 1) (by rw [abs_div, abs_norm]; exact div_le_one_of_le₀ (co_le ..) (norm_nonneg _)) (h x)).trans_eq (one_mul _))
    --> ⊢ |(iv 0 0 * g) x| = |(x 0).ofLp 0 / ‖x 0‖ * u x|
    congr 1; simp [q, iv, ed_ii]; /-> ⊢ ‖x 0‖⁻¹ * ((x 0).ofLp 0 * u x) = (x 0).ofLp 0 / ‖x 0‖ * u x -/ ring
  --> P : Fn 2;  v : Vec (tn P (pk 0))
  · convert v.mul (v := fun x => ∑ i ∈ s, c i*(‖x 2‖^k i*exp (-d i*‖x 2‖))) (by simp) using 1; ext; simp [tn, e]; /-> x✝ : Cf 3  ⊢ P ![x✝ 0, x✝ 1] * ((∑ x ∈ s, c x * (‖x✝ 2‖ ^ k x * rexp (-(d x * ‖x✝ 2‖)))) * pk 0 ![x✝ 2]) = (∑ x ∈ s, c x * (‖x✝ 2‖ ^ k x * rexp (-(d x * ‖x✝ 2‖)))) * (P ![x✝ 0, x✝ 1] * pk 0 ![x✝ 2]) -/ ring
end PartF
section PartU
variable {P ρ : Fn 2} {Ec e : ℝ} {g : Fn 1} {u v ψ : Fn 3}
lemma cr_pk2 {ι : Type} [Fintype ι] (k : ι → ℕ) (c : ι → ℝ) : cr 0.759 (1.5*47/49) 1.421 9.55e-4 (∑ i, c i • pk (k i)) = 4*π/3*∑ i : ι, ∑ j : ι, c i*um (fun n => n.factorial/(2*kap)^(n+1)) (k i) (k j)*c j := by
  have e : ∑ i, c i • pk (k i) = rad fun r => ∑ i, c i*(r^(k i+1)*exp (-kap*r)) := by
    ext x; by_cases h : x 0 = 0; /-> x : Cf 1;  h : x 0 = 0  ⊢ (∑ i, c i • pk (k i)) x = rad (fun r => ∑ i, c i * (r ^ (k i + 1) * rexp (-kap * r))) x -/ · simp [rad, pk, h]
    --> x : Cf 1;  h : ¬x 0 = 0
    --> ⊢ (∑ i, c i • pk (k i)) x = rad (fun r => ∑ i, c i * (r ^ (k i + 1) * rexp (-kap * r))) x
    have := norm_pos_iff.2 h; simp [rad, pk, mul_sum]; congr 1; ext; /-> this : 0 < ‖x 0‖;  x✝ : ι  ⊢ c x✝ * ((x 0).ofLp 0 * ‖x 0‖ ^ k x✝ * rexp (-(kap * ‖x 0‖))) = (x 0).ofLp 0 / ‖x 0‖ * (c x✝ * (‖x 0‖ ^ (k x✝ + 1) * rexp (-(kap * ‖x 0‖)))) -/ fs
  rw [e, cr_rad _ _ _ _ (e ▸ (pk_ob ..).n) (fun r => HasDerivAt.fun_sum fun i _ => ((hasDerivAt_pow _ r).fun_mul ((hasDerivAt_id' r).const_mul _).exp).const_mul _) (by fun_prop)]
  --> ⊢ 4 * π / 3 * ∫ (r : ℝ) in Pos, 0.759 * r ^ 2 * (∑ i, c i * (↑(k i + 1) * r ^ (k i + 1 - 1) * rexp (-kap * r) + r ^ (k i + 1) * (rexp (-kap * r) * (-kap * 1)))) ^ 2 + (2 * 0.759 + 1.421 - 1.5 * 47 / 49 * r + 955e-6 * r ^ 2) * (∑ i, c i * (r ^ (k i + 1) * rexp (-kap * r))) ^ 2 = …
  have p : 0 < 2*kap := by norm_num [kap]
  have I k (c : ℝ) := (gam_i k p).const_mul c
  --> I : ∀ (k : ℕ) (c : ℝ), Integrable (fun x => c * (x ^ k * rexp (-(2 * kap) * x))) (volume.restrict Pos)
  have J (i j : ι) : IntegrableOn (fun r => c i*um (fun n => r^n*exp (-(2*kap)*r)) (k i) (k j)*c j) Pos := ((((I ..).sub (I ..)).add (I ..)).const_mul _).mul_const _
  congr 1; trans ∫ r in Pos, ∑ i : ι, ∑ j : ι, c i*um (fun n => r^n*exp (-(2*kap)*r)) (k i) (k j)*c j
  --> ⊢ … = ∫ (r : ℝ) in Pos, ∑ i, ∑ j, c i * um (fun n => r ^ n * rexp (-(2 * kap) * r)) (k i) (k j) * c j
  · congr 1; ext r; simp only [pow_two (∑ _, _), sum_mul_sum]; simp only [mul_sum, ← sum_add_distrib]; congr 1; ext; congr 1; ext
    --> r : ℝ;  x✝¹ x✝ : ι
    --> ⊢ 0.759 * r ^ 2 * (c x✝¹ * (↑(k x✝¹ + 1) * r ^ (k x✝¹ + 1 - 1) * rexp (-kap * r) + r ^ (k x✝¹ + 1) * (rexp (-kap * r) * (-kap * 1))) * (c x✝ * (↑(k x✝ + 1) * r ^ (k x✝ + 1 - 1) * rexp (-kap * r) + r ^ (k x✝ + 1) * (rexp (-kap * r) * (-kap * 1))))) + … * (c x✝¹ * (r ^ (k x✝¹ + 1) * rexp (-kap * r)) * (c x✝ * (r ^ (k x✝ + 1) * rexp (-kap * r)))) = c x✝¹ * um … (k x✝¹) (k x✝) * c x✝
    rw [show -(2*kap)*r = -kap*r + -kap*r by ring, exp_add]; generalize exp (-kap*r) = E; simp only [um, kap, Nat.add_sub_cancel]; push_cast; /-> E : ℝ  ⊢ (long) -/ ring
  --> ⊢ ∫ (r : ℝ) in Pos, ∑ i, ∑ j, c i * um (fun n => r ^ n * rexp (-(2 * kap) * r)) (k i) (k j) * c j = …
  rw [integral_finset_sum _ fun i _ => integrable_finset_sum _ fun j _ => J i j]; congr 1; ext i
  --> i : ι
  --> ⊢ ∫ (a : ℝ) in Pos, ∑ i_1, c i * um (fun n => a ^ n * rexp (-(2 * kap) * a)) (k i) (k i_1) * c i_1 = …
  rw [integral_finset_sum _ fun j _ => J i j]; congr 1; ext j
  --> j : ι  ⊢ ∫ (a : ℝ) in Pos, c i * um … (k i) (k j) * c j = …
  simp only [integral_mul_const, integral_const_mul, um]
  rw [integral_add (by exact (I ..).sub (I ..)) (I ..), integral_sub (I ..) (I ..)]; simp only [integral_const_mul, gam_v _ p]
def um2 (G : ℕ → ℝ) (k l : ℕ) := um G k l+0.3*(um G (k+1) l+um G k (l+1))+0.09*um G (k+1) (l+1)
def UM2 := ∀ c : Fin 25 → ℝ, c ≠ 0 → ∑ i : Fin 25, ∑ j : Fin 25, c i*um2 (fun n => n.factorial/(2*kap)^(n+1)) i j*c j < 0
lemma Core.upper2 (C : Core P ρ Ec) (a : Ob g) (a1 : nr g ≤ 1) (he : EOK e) (s : Sp ψ) (ve : Vec ψ) {q} (T : Tem (tn ρ g) (Ec+e) q ψ) (h : HH (Ec+e) ψ ψ < -q)
    (vp : Vec (tn P (pk 0))) (M : UM2) : 2401*(Ec+e) ∈ LS := by
  refine to_LS (Fin.cons ψ fun i => TT (tn P (pk i))+(0.3:ℝ) • TT (tn P (pk (i+1)))) (Fin.cases s fun i => (sp_T (C.v.nice.tn (pk_v _).nice) (tn_sy C.s _)).add ((sp_T (C.v.nice.tn (pk_v _).nice) (tn_sy C.s _)).smul _)) (Fin.cases ve fun i => (pk_vec vp _).tt.add ((pk_vec vp _).tt.smul _)) fun c hc => ?_
  --> c : Fin 26 → ℝ;  hc : c ≠ 0
  --> ⊢ HH (Ec + e) (∑ i, c i • Fin.cons ψ (fun i => TT (tn P (pk ↑i)) + 0.3 • TT (tn P (pk (↑i + 1)))) i) (∑ i, c i • Fin.cons ψ (fun i => TT (tn P (pk ↑i)) + 0.3 • TT (tn P (pk (↑i + 1)))) i) < 0
  rw [Fin.sum_univ_succ]; simp only [Fin.cons_zero, Fin.cons_succ]
  --> ⊢ HH (Ec + e) (c 0 • ψ + ∑ x, c x.succ • (TT (tn P (pk ↑x)) + 0.3 • TT (tn P (pk (↑x + 1))))) (c 0 • ψ + ∑ x, c x.succ • (TT (tn P (pk ↑x)) + 0.3 • TT (tn P (pk (↑x + 1))))) < 0
  have o := pk_ob univ (fun p : Fin 25 × Fin 2 => c p.1.succ*0.3^p.2.1) fun p => p.1.1+p.2.1
  --> o : Ob (∑ i, (c i.1.succ * 0.3 ^ ↑i.2) • pk (↑i.1 + ↑i.2))
  rw [show ∑ i : Fin 25, c i.succ • (TT (tn P (pk i))+(0.3:ℝ) • TT (tn P (pk (i+1)))) = TT (tn P (∑ p : Fin 25 × Fin 2, (c p.1.succ*0.3^p.2.1) • pk (p.1.1+p.2.1))) by
    rw [tn_sum]; rw [Fintype.sum_prod_type]; simp only [Fin.sum_univ_two, Fin.val_zero, Fin.val_one, add_zero]; ext; simp only [TT, pm, Pi.add_apply, Finset.sum_apply, Pi.smul_apply, Pi.sub_apply, smul_eq_mul, mul_sum, ← sum_sub_distrib]; congr 1; ext; /-> x✝¹ : Cf 3;  x✝ : Fin 25  ⊢ (long) -/ ring]
  --> ⊢ HH (Ec + e) (c 0 • ψ + TT (tn P (∑ p, (c p.1.succ * 0.3 ^ ↑p.2) • pk (↑p.1 + ↑p.2)))) (c 0 • ψ + TT (tn P (∑ p, (c p.1.succ * 0.3 ^ ↑p.2) • pk (↑p.1 + ↑p.2)))) < 0
  have su := sp_T (C.v.nice.tn o.n) (tn_sy C.s _)
  --> su : Sp (TT (tn P (∑ i, (c i.1.succ * 0.3 ^ ↑i.2) • pk (↑i.1 + ↑i.2))))
  have U := (C.up a a1 he o).trans_lt (b := cr _ _ _ _ _) (c := c 0^2*(-q-HH (Ec+e) ψ ψ)) (by
    --> ⊢ cr 0.759 (1.5 * 47 / 49) 1.421 955e-6 (∑ i, (c i.1.succ * 0.3 ^ ↑i.2) • pk (↑i.1 + ↑i.2)) < c 0 ^ 2 * (-q - HH (Ec + e) ψ ψ)
    rw [cr_pk2]; by_cases z : (fun i : Fin 25 => c i.succ) = 0
    --> z : (fun i => c i.succ) = 0
    --> ⊢ 4 * π / 3 * ∑ i, ∑ j, c i.1.succ * 0.3 ^ ↑i.2 * um (fun n => ↑n.factorial / (2 * kap) ^ (n + 1)) (↑i.1 + ↑i.2) (↑j.1 + ↑j.2) * (c j.1.succ * 0.3 ^ ↑j.2) < c 0 ^ 2 * (-q - HH (Ec + e) ψ ψ)
    · simp only [congrFun z]; /-> ⊢ 4 * π / 3 * ∑ x, ∑ x_1, 0 x.1 * 0.3 ^ ↑x.2 * um … (↑x.1 + ↑x.2) (↑x_1.1 + ↑x_1.2) * (0 x_1.1 * 0.3 ^ ↑x_1.2) < c 0 ^ 2 * (-q - HH (Ec + e) ψ ψ) -/ simpa using mul_pos (tail0 hc z) (sub_pos.2 h)
    --> z : ¬(fun i => c i.succ) = 0
    --> ⊢ 4 * π / 3 * ∑ i, ∑ j, c i.1.succ * 0.3 ^ ↑i.2 * um (fun n => ↑n.factorial / (2 * kap) ^ (n + 1)) (↑i.1 + ↑i.2) (↑j.1 + ↑j.2) * (c j.1.succ * 0.3 ^ ↑j.2) < c 0 ^ 2 * (-q - HH (Ec + e) ψ ψ)
    · exact (mul_neg_of_pos_of_neg (by positivity) (lt_of_eq_of_lt (by simp only [Fintype.sum_prod_type, Fin.sum_univ_two, Fin.val_zero, Fin.val_one, add_zero, ← sum_add_distrib, um2]; exact sum_congr rfl fun _ _ => sum_congr rfl fun _ _ => by ring) (M _ z))).trans_le (mul_nonneg (sq_nonneg _) (by linarith)))
  --> U : HH (Ec + e) (TT (tn P (∑ i, (c i.1.succ * 0.3 ^ ↑i.2) • pk (↑i.1 + ↑i.2)))) (TT (tn P (∑ i, (c i.1.succ * 0.3 ^ ↑i.2) • pk (↑i.1 + ↑i.2)))) + Wf (tn ρ g) (TT (tn P (∑ i, (c i.1.succ * 0.3 ^ ↑i.2) • pk (↑i.1 + ↑i.2)))) (TT (tn P (∑ i, (c i.1.succ * 0.3 ^ ↑i.2) • pk (↑i.1 + ↑i.2)))) < c 0 ^ 2 * (-q - HH (Ec + e) ψ ψ)
  generalize TT (tn P _) = u at su U ⊢
  --> u : Fn 3;  su : Sp u;  U : HH (Ec + e) u u + Wf (tn ρ g) u u < c 0 ^ 2 * (-q - HH (Ec + e) ψ ψ)
  --> ⊢ HH (Ec + e) (c 0 • ψ + u) (c 0 • ψ + u) < 0
  have t := T _ su (c 0); have := s.n; have := su.n
  --> t : 2 * c 0 * HH (Ec + e) ψ u ≤ Wf (tn ρ g) u u + q * c 0 ^ 2;  this✝ : Nice ψ;  this : Nice u
  bil (gH (N := 3) (Ec+e)).1; rw [(gH _).c u ψ]; /-> ⊢ c 0 * (c 0 * HH (Ec + e) ψ ψ) + c 0 * HH (Ec + e) ψ u + (c 0 * HH (Ec + e) ψ u + HH (Ec + e) u u) < 0 -/ linarith
lemma Core.level2 (C : Core P ρ Ec) (a : Ob g) (a1 : nr g ≤ 1) (s : Sp ψ) (ve : Vec ψ) (vp : Vec (tn P (pk 0))) (M : UM2) {rL rC d est err nl nu lo hi : ℝ}
    (R : ∀ v, Sp v → |HH (Ec+e) ψ v - 1.5*ip (tn ρ g) v| ≤ 1.5*(rL*wn 0 v+rC*wn 2 v+d*sn N3 v))
    (E : |HH (Ec+e) ψ ψ - est| ≤ err) (n : nl ≤ ip ψ ψ) (n' : ip ψ ψ ≤ nu) (h1 : EOK (e + -lo)) (h2 : EOK (e+hi))
    (l : 2.25*(1.32*(rL^2+rC^2)+1e4*d^2+5e-13)+err-est < min ((lo-1e6*lo^2)*nl) ((lo-1e6*lo^2)*nu)) (u : 2.25*(1.32*(rL^2+rC^2)+1e4*d^2+5e-13)+err+est < min ((hi-1e6*hi^2)*nl) ((hi-1e6*hi^2)*nu)) :
    2401*(Ec+(e + -lo)) ≤ states.level 25 ∧ states.level 25 ≤ 2401*(Ec+(e+hi)) := by
  have T z : Tem (tn ρ g) (Ec+(e+z)) (2.25*(1.32*(rL^2+rC^2)+1e4*d^2+5e-13)+1e6*z^2*ip ψ ψ) ψ := fun v sv t => by
    --> z : ℝ;  v : Fn 3;  sv : Sp v;  t : ℝ
    --> ⊢ 2 * t * HH (Ec + (e + z)) ψ v ≤ Wf (tn ρ g) v v + (2.25 * (1.32 * (rL ^ 2 + rC ^ 2) + 1e4 * d ^ 2 + 5e-13) + 1e6 * z ^ 2 * ip ψ ψ) * t ^ 2
    have A := (abs_le.1 (mle (le_refl |t|) (R v sv))).2
    --> A : t * (HH (Ec + e) ψ v - 1.5 * ip (tn ρ g) v) ≤ |t| * (1.5 * (rL * wn 0 v + rC * wn 2 v + d * sn N3 v))
    have := s.n; have := sv.n
    --> this✝ : Nice ψ;  this : Nice v
    have B := ip0 ((1e6*z*t) • ψ+v); bil bip at B; rw [ip_c v ψ] at B
    --> B : 0 ≤ 1e6 * z * t * (1e6 * z * t * ip ψ ψ) + 1e6 * z * t * ip ψ v + (1e6 * z * t * ip ψ v + ip v v)
    rw [← add_assoc, HH_e, Wf, (pW _).sq, (pW _).sq, Z.p3.sq]
    --> ⊢ 2 * t * (HH (Ec + e) ψ v - z * ip ψ v) ≤ 0.76 * (sn (PF (W 0)) v ^ 2 + sn (PF (W 2)) v ^ 2) + 1e-4 * sn N3 v ^ 2 + 1e-6 * ip v v + 2e12 * (ip (tn ρ g) v * ip (tn ρ g) v) + …
    have Q : 0 ≤ 0.76*(wn 0 v-1.5/0.76*rL*|t|)^2+0.76*(wn 2 v-1.5/0.76*rC*|t|)^2+1e-4*(sn N3 v-1.5e4*d*|t|)^2+2e12*(ip (tn ρ g) v-7.5e-13*t)^2 := by positivity
    simp only [sub_sq, mul_pow, sq_abs] at Q; /-> Q : 0 ≤ 0.76 * (wn 0 v ^ 2 - 2 * wn 0 v * (1.5 / 0.76 * rL * |t|) + (1.5 / 0.76) ^ 2 * rL ^ 2 * t ^ 2) + 0.76 * (wn 2 v ^ 2 - 2 * wn 2 v * (1.5 / 0.76 * rC * |t|) + (1.5 / 0.76) ^ 2 * rC ^ 2 * t ^ 2) + 1e-4 * (sn N3 v ^ 2 - 2 * sn N3 v * (15e3 * d * |t|) + 15e3 ^ 2 * d ^ 2 * t ^ 2) + 2e12 * (ip (tn ρ g) v ^ 2 - 2 * ip (tn ρ g) v * (75e-14 * t) + 75e-14 ^ 2 * t ^ 2) -/ linarith [sq_nonneg (rL*t), sq_nonneg (rC*t)]
  have mn (t : ℝ) : min (t*nl) (t*nu) ≤ t*ip ψ ψ := (le_total 0 t).elim (fun h => min_le_of_left_le (mul_le_mul_of_nonneg_left n h)) fun h => min_le_of_right_le (mul_le_mul_of_nonpos_left n' h)
  rw [abs_le] at E
  --> E : -err ≤ HH (Ec + e) ψ ψ - est ∧ HH (Ec + e) ψ ψ - est ≤ err
  have L := C.lower a a1 h1 s ve (T _) (by rw [← add_assoc, HH_e]; /-> ⊢ 2.25 * (1.32 * (rL ^ 2 + rC ^ 2) + 1e4 * d ^ 2 + 5e-13) + 1e6 * (-lo) ^ 2 * ip ψ ψ < HH (Ec + e) ψ ψ - -lo * ip ψ ψ -/ linarith [E.1, mn (lo-1e6*lo^2)])
  --> L : 2401 * (Ec + (e + -lo)) ∈ lowerBounds LS
  have U := C.upper2 a a1 h2 s ve (T _) (by rw [← add_assoc, HH_e]; linarith [E.2, mn (hi-1e6*hi^2)]) vp M
  --> U : 2401 * (Ec + (e + hi)) ∈ LS
  exact ⟨le_csInf ⟨_, U⟩ L, csInf_le ⟨_, L⟩ U⟩
lemma Core.nup (C : Core P ρ Ec) (o : Ob g) {X} (nX : Nice X) : ip (TT (tn P g+Sy X)) (TT (tn P g+Sy X)) ≤ (1.246*nr g+2*nr X)^2 := by
  have n := C.v.nice; have ng := o.n
  --> n : Nice P;  ng : Nice g
  rw [pip.sq]; refine pow_le_pow_left₀ (sn0 ..) ?_ 2
  --> ⊢ sn ip (TT (tn P g + Sy X)) ≤ 1.246 * nr g + 2 * nr X
  have a : nr (TT (tn ss g)) ≤ 1.225*nr g := sn_le (by linarith [sn0 ip g]) (by
    --> ⊢ ip (TT (tn ss g)) (TT (tn ss g)) ≤ (1.225 * nr g) ^ 2
    rw [iip.tt bip (by nice) (sp_T (by nice) (tn_sy ss_s g))]
    --> ⊢ 1.5 * ip (tn ss g) (TT (tn ss g)) ≤ (1.225 * nr g) ^ 2
    have a := b2_T 0 nss nss o (.inl rfl); have b := b2_T 1 nss nss o (.inl rfl); simp only [b2, b1, ss_n] at a b
    --> a : 2⁻¹ * KK 2 (tn ss g) (TT (tn ss g)) - 47 / 49 * PF (iv 2 2) (tn ss g) (TT (tn ss g)) - 0 * ip (tn ss g) (TT (tn ss g)) = 1 * (2⁻¹ * KK 0 g g - 47 / 49 * PF (iv 0 0) g g - 0 * ip g g)
    --> b : 2⁻¹ * KK 2 (tn ss g) (TT (tn ss g)) - 47 / 49 * PF (iv 2 2) (tn ss g) (TT (tn ss g)) - 1 * ip (tn ss g) (TT (tn ss g)) = 1 * (2⁻¹ * KK 0 g g - 47 / 49 * PF (iv 0 0) g g - 1 * ip g g)
    linarith [pip.sq g, ip0 g])
  rw [TT_add, T_dec P]; grw [pip.add (by nice) (by nice), pip.add (by nice) (by nice)]
  --> ⊢ sn ip (TT (tn ss g)) + sn ip (TT (tn (P - ss) g)) + sn ip (TT (Sy X)) ≤ 1.246 * nr g + 2 * nr X
  have b : nr (Sy X) ≤ _ := pip.hf nX (nX.pm _); rw [nr_pm] at b
  --> b : nr (Sy X) ≤ (sn ip X + sn ip X) / 2
  linarith [(C.tb ng).1, nr_T nX.sy, sn0 ip g]
end PartU
section PartJ
open Numerics (ex G V1 V2 dV mV V RL RU L1 L2 dS mS dD dC mD Sec dJ mJ dI mI)
macro "memo" m:ident T:ident : tactic => `(tactic| (funext x y z a b n i j k; simp only [$m:ident]; split_ifs with h; (swap; rfl); simp only [Numerics.hit, ite_eq_left_iff, zero_ne_one, imp_false, not_not] at h; simp only [$T:ident, Numerics.ke, Numerics.kf, h]))
lemma mV_e : mV = dV := by memo mV Numerics.TV
lemma mS_e : mS = dS := by memo mS Numerics.TS
lemma mD_e : mD = dD := by memo mD Numerics.TD
lemma mJ_e : mJ = dJ := by memo mJ Numerics.TJ
lemma mI_e : mI = dI := by memo mI Numerics.TI
lemma ex_p {x} (h : 0 < x) : 0 < ex x := by unfold ex; /-> ⊢ 0 < ↑x / 21168 -/ positivity
lemma ex_a (x y) : ex (x+y) = ex x+ex y := by simp [ex, add_div]
def HI (f : ℝ → ℝ) (v : ℝ) := IntegrableOn f Pos ∧ ∫ r in Pos, f r = v
variable {f g : ℝ → ℝ} {v w a b r : ℝ} {x y z : ℕ}
lemma HI.add (a : HI f v) (b : HI g w) : HI (fun r => f r+g r) (v+w) := ⟨a.1.add b.1, by rw [integral_add a.1 b.1, a.2, b.2]⟩
lemma HI.sub (a : HI f v) (b : HI g w) : HI (fun r => f r-g r) (v-w) := ⟨a.1.sub b.1, by rw [integral_sub a.1 b.1, a.2, b.2]⟩
lemma HI.cm (a : HI f v) (c : ℝ) : HI (fun r => c*f r) (c*v) := ⟨a.1.const_mul c, by rw [integral_const_mul, a.2]⟩
lemma HI.dv (a : HI f v) (c : ℝ) : HI (fun r => f r/c) (v/c) := ⟨a.1.div_const c, by rw [integral_div, a.2]⟩
lemma HI.cg (a : HI f v) (h : ∀ r, 0 < r → f r = g r) : HI g v := ⟨a.1.congr_fun h measurableSet_Ioi, (setIntegral_congr_fun measurableSet_Ioi h).symm.trans a.2⟩
lemma HI.sum {s : Finset ℕ} {f : ℕ → ℝ → ℝ} {v : ℕ → ℝ} (h : ∀ i ∈ s, HI (f i) (v i)) : HI (fun r => ∑ i ∈ s, f i r) (∑ i ∈ s, v i) := …  -- left out, as it's much like another proof
lemma hG (n : ℕ) (P : ℤ) (x) (h : 0 < x ∧ P = n := by omega) : HI (pe P (ex x)) (G n x) := by
  rw [h.2]; unfold pe; simp only [zpow_natCast]; /-> ⊢ HI (fun r => r ^ n * rexp (-ex x * r)) (G n x) -/ exact ⟨gam_i n (ex_p h.1), gam_v n (ex_p h.1)⟩
lemma pe_mul (P Q x y) (h : 0 < r) : pe (P+Q) (ex (x+y)) r = pe P (ex x) r*pe Q (ex y) r := by
  simp only [pe, ex_a, zpow_add₀ h.ne', neg_add, add_mul, exp_add]; /-> ⊢ r ^ P * r ^ Q * (rexp (-ex x * r) * rexp (-ex y * r)) = r ^ P * rexp (-ex x * r) * (r ^ Q * rexp (-ex y * r)) -/ ring
lemma pe_d (P a) (h : r ≠ 0 ∨ 0 ≤ P) : HasDerivAt (pe P a) (P*pe (P-1) a r - a*pe P a r) r :=
  ((hasDerivAt_zpow P r h).fun_mul ((hasDerivAt_id' r).const_mul (-a)).exp).congr_deriv (by unfold pe; /-> ⊢ ↑P * r ^ (P - 1) * rexp (-a * r) + r ^ P * (rexp (-a * r) * (-a * 1)) = ↑P * (r ^ (P - 1) * rexp (-a * r)) - a * (r ^ P * rexp (-a * r)) -/ ring)
lemma LL_d (j : ℕ) (b r) : HasDerivAt (LL j b) (pe j b r) r := ((pe_c (by simp) b).integral_hasStrictDerivAt 0 r).hasDerivAt
lemma LL_c (j : ℕ) (b) : Continuous (LL j b) := continuous_iff_continuousAt.2 fun r => (LL_d j b r).continuousAt
lemma LL_b (j : ℕ) (hb : 0 < b) (h : 0 < r) : |LL j b r| ≤ r^(j+1) := by
  refine (intervalIntegral.norm_integral_le_of_norm_le_const (E := ℝ) (C := r^j) fun s m => ?_).trans (by simp [abs_of_pos h, pow_succ])
  --> s : ℝ;  m : s ∈ Set.uIoc 0 r  ⊢ ‖pe (↑j) b s‖ ≤ r ^ j
  rw [Set.uIoc_of_le h.le] at m; obtain ⟨p, q⟩ := m
  --> p : 0 < s;  q : s ≤ r
  rw [norm_of_nonneg (pe0 _ _ p.le), pe, zpow_natCast]; /-> ⊢ s ^ j * rexp (-b * s) ≤ r ^ j -/ exact (mul_le_of_le_one_right (by positivity) (exp_le_one_iff.2 (by nlinarith))).trans (by gcongr)
lemma LU_s (j : ℕ) (hy : 0 < y) (h : 0 < r) : LL j (ex y) r = G j y - UU j (ex y) r := by
  rw [eq_sub_iff_add_eq, ← (hG j j y).2]; /-> ⊢ LL (↑j) (ex y) r + UU (↑j) (ex y) r = ∫ (r : ℝ) in Pos, pe (↑j) (ex y) r -/ exact intervalIntegral.integral_interval_add_Ioi (hG j j y).1 (pe_U _ (ex_p hy) h)
lemma UU_r (k : ℤ) (hb : 0 < b) (h : 0 < r) : UU k b r = (pe k b r + k*UU (k-1) b r)/b := by
  have i := (pe_U (k-1) hb h).const_mul (k:ℝ); have j := (pe_U k hb h).const_mul b
  --> i : Integrable (fun x => ↑k * pe (k - 1) b x) (volume.restrict (Set.Ioi r))
  --> j : Integrable (fun x => b * pe k b x) (volume.restrict (Set.Ioi r))
  have d s (m : r ≤ s) := pe_d k b (.inl (h.trans_le m).ne')
  --> d : ∀ (s : ℝ), r ≤ s → HasDerivAt (pe k b) (↑k * pe (k - 1) b s - b * pe k b s) s
  have := integral_Ioi_of_hasDerivAt_of_tendsto' d (i.sub j) (tendsto_zero_of_hasDerivAt_of_integrableOn_Ioi (fun s m => d s (le_of_lt m)) (i.sub j) (pe_U k hb h))
  --> this : ∫ (x : ℝ) in Set.Ioi r, ↑k * pe (k - 1) b x - b * pe k b x = 0 - pe k b r
  rw [integral_sub i j, integral_const_mul, integral_const_mul] at this; unfold UU; field_simp; /-> this : (↑k * ∫ (a : ℝ) in Set.Ioi r, pe (k - 1) b a) - b * ∫ (a : ℝ) in Set.Ioi r, pe k b a = 0 - pe k b r  ⊢ (∫ (s : ℝ) in Set.Ioi r, pe k b s) * b = pe k b r + ↑k * ∫ (s : ℝ) in Set.Ioi r, pe (k - 1) b s -/ linarith
lemma LL_0 (hy : 0 < y) (h : 0 < r) : LL (0:ℕ) (ex y) r = (1-pe 0 (ex y) r)/ex y := by
  rw [LU_s 0 hy h, UU_r _ (ex_p hy) h]; simp [G]; /-> ⊢ (ex y)⁻¹ - pe 0 (ex y) r / ex y = (1 - pe 0 (ex y) r) / ex y -/ ring
lemma LL_s (j : ℕ) (hy : 0 < y) (h : 0 < r) : LL (j+1:ℕ) (ex y) r = ((j+1:ℕ)*LL j (ex y) r-pe (j+1:ℕ) (ex y) r)/ex y := by
  rw [LU_s _ hy h, LU_s _ hy h, UU_r _ (ex_p hy) h]; simp [G, Nat.factorial_succ]; /-> ⊢ (↑j + 1) * ↑j.factorial / ex y ^ (j + 1 + 1) - (pe (↑j + 1) (ex y) r + (↑j + 1) * UU (↑j) (ex y) r) / ex y = ((↑j + 1) * (↑j.factorial / ex y ^ (j + 1) - UU (↑j) (ex y) r) - pe (↑j + 1) (ex y) r) / ex y -/ ring
lemma swapI {F : ℝ → ℝ → ℝ} {μ ν : Measure ℝ} [SFinite μ] [SFinite ν] (m : Measurable fun p : ℝ × ℝ => F p.1 p.2) (h : ∀ᵐ s ∂μ, Integrable (F s) ν ∧ 0 ≤ᵐ[ν] F s ∧ ∫ t, F s t ∂ν = f s) (i : Integrable f μ) :
    Integrable (fun t => ∫ s, F s t ∂μ) ν ∧ ∫ t, ∫ s, F s t ∂μ ∂ν = ∫ s, f s ∂μ := by
  have I : Integrable (fun p : ℝ × ℝ => F p.1 p.2) (μ.prod ν) := (integrable_prod_iff m.aestronglyMeasurable).2 ⟨h.mono fun _ h => h.1, i.congr (h.mono fun s h =>
    h.2.2.symm.trans (integral_congr_ae (h.2.1.mono fun _ p => (norm_of_nonneg p).symm)))⟩
  exact ⟨I.integral_prod_right, (integral_integral_swap I).symm.trans (integral_congr_ae (h.mono fun _ h => h.2.2))⟩
lemma frul (ha : 0 < a) (l : a ≤ b) : HI (fun r => (exp (-a*r)-exp (-b*r))/r) (log (b/a)) := by
  have n : (0:ℝ) ∉ Set.uIcc a b := Set.notMem_uIcc_of_lt ha (ha.trans_le l)
  have : HI _ _ := swapI (F := fun s r => exp (-s*r)) (μ := volume.restrict (Set.Ioc a b)) (ν := volume.restrict Pos) (f := fun s => s⁻¹) (by fun_prop)
    (ae_restrict_of_forall_mem measurableSet_Ioc fun s h => ⟨exp_neg_integrableOn_Ioi 0 (ha.trans h.1), .of_forall fun _ => (exp_pos _).le, by simpa using gam_v 0 (ha.trans h.1)⟩) (intervalIntegrable_inv_iff.2 (.inr n)).1
  --> this : HI (fun t => ∫ (s : ℝ) in Set.Ioc a b, rexp (-s * t) ∂volume) (∫ (s : ℝ) in Set.Ioc a b, s⁻¹ ∂volume)
  simp only [← intervalIntegral.integral_of_le l, integral_inv n] at this
  --> this : HI (fun t => ∫ (s : ℝ) in a..b, rexp (-s * t)) (log (b / a))
  refine this.cg fun r h => ?_
  --> r : ℝ;  h : 0 < r  ⊢ ∫ (s : ℝ) in a..b, rexp (-s * r) = (rexp (-a * r) - rexp (-b * r)) / r
  simp only [neg_mul_comm]; rw [intervalIntegral.integral_comp_mul_right exp (by linarith)]; simp; /-> ⊢ -(r⁻¹ * (rexp (-(b * r)) - rexp (-(a * r)))) = (rexp (-(a * r)) - rexp (-(b * r))) / r -/ ring
lemma hV1 (hx : 0 < x) (hy : 0 < y) (p j : ℕ) : HI (fun r => pe (p-1) (ex x) r*LL j (ex y) r) (V1 x y p j) := by
  induction j with
  | zero =>
    --> ⊢ HI (fun r => pe (↑p - 1) (ex x) r * LL (↑0) (ex y) r) (V1 x y p 0)
    rw [V1, if_pos rfl]; split_ifs with e
    --> e : p = 0  ⊢ HI (fun r => pe (↑p - 1) (ex x) r * LL (↑0) (ex y) r) (log (ex (x + y) / ex x) / ex y)
    · refine ((frul (ex_p hx) (by linarith [ex_a x y, ex_p hy])).dv _).cg fun r h => ?_
      --> r : ℝ;  h : 0 < r
      --> ⊢ (rexp (-ex x * r) - rexp (-ex (x + y) * r)) / r / ex y = pe (↑p - 1) (ex x) r * LL (↑0) (ex y) r
      rw [LL_0 hy h, e]; simp [pe, ex_a, add_mul, exp_add]; /-> ⊢ (rexp (-(ex x * r)) - rexp (-(ex y * r)) * rexp (-(ex x * r))) / r / ex y = r⁻¹ * rexp (-(ex x * r)) * ((1 - rexp (-(ex y * r))) / ex y) -/ ring
    --> e : ¬p = 0
    --> ⊢ HI (fun r => pe (↑p - 1) (ex x) r * LL (↑0) (ex y) r) ((G (p - 1) x - G (p - 1) (x + y)) / ex y)
    · refine (((hG _ (p-1) x).sub (hG _ (p-1+0) (x+y))).dv _).cg fun r h => ?_
      --> r : ℝ;  h : 0 < r
      --> ⊢ (pe (↑p - 1) (ex x) r - pe (↑p - 1 + 0) (ex (x + y)) r) / ex y = pe (↑p - 1) (ex x) r * LL (↑0) (ex y) r
      rw [LL_0 hy h, pe_mul _ _ _ _ h]; /-> ⊢ (pe (↑p - 1) (ex x) r - pe (↑p - 1) (ex x) r * pe 0 (ex y) r) / ex y = pe (↑p - 1) (ex x) r * ((1 - pe 0 (ex y) r) / ex y) -/ ring
  | succ j ih =>
    --> ih : HI (fun r => pe (↑p - 1) (ex x) r * LL (↑j) (ex y) r) (V1 x y p j)
    --> ⊢ HI (fun r => pe (↑p - 1) (ex x) r * LL (↑(j + 1)) (ex y) r) (V1 x y p (j + 1))
    rw [V1, if_neg (by simp)]
    --> ⊢ HI … ((↑(j + 1) * V1 x y p (j + 1 - 1) - G (p + (j + 1) - 1) (x + y)) / ex y)
    refine (((ih.cm _).sub (hG _ (p-1+(j+1:ℕ)) (x+y))).dv _).cg fun r h => ?_
    --> r : ℝ;  h : 0 < r
    --> ⊢ (↑(j + 1) * (pe (↑p - 1) (ex x) r * LL (↑j) (ex y) r) - pe (↑p - 1 + ↑(j + 1)) (ex (x + y)) r) / ex y = …
    rw [LL_s j hy h, pe_mul _ _ _ _ h]; /-> ⊢ (… - pe (↑p - 1) (ex x) r * pe (↑(j + 1)) (ex y) r) / ex y = pe (↑p - 1) (ex x) r * ((↑(j + 1) * LL (↑j) (ex y) r - pe (↑(j + 1)) (ex y) r) / ex y) -/ ring
lemma ibpR (d n : ℕ) (l : d+2 ≤ n) (ha : 0 < a) (D : ∀ r, HasDerivAt f (g r) r) (b : ∀ r, 0 < r → |f r| ≤ r^n)
    (A : HI (fun r => pe (-1-d) a r*g r) v) (B : HI (fun r => pe (-1-d) a r*f r) w) : HI (fun r => pe (-1-(d+1:ℕ)) a r*f r) ((v-a*w)/(d+1:ℕ)) := by
  have c : Continuous f := continuous_iff_continuousAt.2 fun r => (D r).continuousAt
  have bd P r (h : 0 < r) : ‖pe P a r*f r‖ ≤ pe (P+n) a r := by
    rw [pe_z _ _ _ h, norm_mul, norm_of_nonneg (pe0 _ _ h.le), zpow_natCast]; /-> ⊢ pe P a r * ‖f r‖ ≤ pe P a r * r ^ n -/ exact mul_le_mul_of_nonneg_left (b r h) (pe0 _ _ h.le)
  have I : IntegrableOn (fun r => pe (-1-(d+1:ℕ)) a r*f r) Pos := (pe_I (by omega) ha).mono' ((pe_m ..).mul c.measurable).aestronglyMeasurable (ae_restrict_of_forall_mem measurableSet_Ioi (bd _))
  have S := (A.sub (B.cm a)).sub (HI.cm ⟨I, rfl⟩ (d+1:ℕ))
  --> S : HI (fun r => pe (-1 - ↑d) a r * g r - a * (pe (-1 - ↑d) a r * f r) - ↑(d + 1) * (pe (-1 - ↑(d + 1)) a r * f r)) (v - a * w - ↑(d + 1) * ∫ (r : ℝ) in Pos, pe (-1 - ↑(d + 1)) a r * f r)
  have E r (h : r ∈ Pos) : HasDerivAt (fun r => pe (-1-d) a r*f r) (pe (-1-d) a r*g r-a*(pe (-1-d) a r*f r)-(d+1:ℕ)*(pe (-1-(d+1:ℕ)) a r*f r)) r :=
    ((pe_d _ a (.inl (ne_of_gt h))).fun_mul (D r)).congr_deriv (by push_cast; rw [sub_sub (-1:ℤ)]; /-> r : ℝ;  h : r ∈ Pos  ⊢ ((-1 - ↑d) * pe (-1 - (↑d + 1)) a r - a * pe (-1 - ↑d) a r) * f r + pe (-1 - ↑d) a r * g r = pe (-1 - ↑d) a r * g r - a * (pe (-1 - ↑d) a r * f r) - (↑d + 1) * (pe (-1 - (↑d + 1)) a r * f r) -/ ring)
  have z P (h : P ≠ 0) : pe P a 0 = 0 := by simp [pe, zero_zpow _ h]
  have := integral_Ioi_of_hasDerivAt_of_tendsto (by
    --> ⊢ ContinuousWithinAt (fun r => pe (-1 - ↑d) a r * f r) (Set.Ici 0) 0
    rw [← continuousWithinAt_Ioi_iff_Ici, ContinuousWithinAt, z _ (by omega), zero_mul]
    --> ⊢ Tendsto (fun r => pe (-1 - ↑d) a r * f r) (𝓝[>] 0) (𝓝 0)
    exact squeeze_zero_norm' (eventually_nhdsWithin_of_forall (bd _)) (((pe_c (by omega) a).tendsto' 0 0 (z _ (by omega))).mono_left nhdsWithin_le_nhds)) E S.1 (tendsto_zero_of_hasDerivAt_of_integrableOn_Ioi E S.1 B.1)
  --> this : ∫ (x : ℝ) in Set.Ioi 0, pe (-1 - ↑d) a x * g x - a * (pe (-1 - ↑d) a x * f x) - ↑(d + 1) * (pe (-1 - ↑(d + 1)) a x * f x) = 0 - pe (-1 - ↑d) a 0 * f 0
  rw [S.2, z _ (by omega)] at this
  --> this : v - a * w - ↑(d + 1) * ∫ (r : ℝ) in Pos, pe (-1 - ↑(d + 1)) a r * f r = 0 - 0 * f 0
  exact ⟨I, by rw [eq_div_iff (by positivity)]; /-> ⊢ (∫ (r : ℝ) in Pos, (fun r => pe (-1 - ↑(d + 1)) a r * f r) r) * ↑(d + 1) = v - a * w -/ linarith⟩
lemma hV (x y p j : ℕ) (P : ℤ) (h : 0 < x ∧ 0 < y ∧ P+100 = p ∧ 99 ≤ p+j := by omega) : HI (fun r => pe P (ex x) r*LL j (ex y) r) (V x y p j) := by
  obtain ⟨hx, hy, e, l⟩ := h
  --> hx : 0 < x;  hy : 0 < y;  e : P + 100 = ↑p;  l : 99 ≤ p + j
  rw [V, mV_e, dV]; split_ifs with c
  swap; /-> c : ¬p < 99  ⊢ HI (fun r => pe P (ex x) r * LL (↑j) (ex y) r) (V1 x y (p - 99) j) -/ · rw [show P = (p-99:ℕ)-1 by omega]; /-> ⊢ HI (fun r => pe (↑(p - 99) - 1) (ex x) r * LL (↑j) (ex y) r) (V1 x y (p - 99) j) -/ exact hV1 hx hy _ _
  --> c : p < 99  ⊢ HI (fun r => pe P (ex x) r * LL (↑j) (ex y) r) (V2 x y j (99 - p))
  rw [show P = -1-(99-p:ℕ) by omega]
  --> ⊢ HI (fun r => pe (-1 - ↑(99 - p)) (ex x) r * LL (↑j) (ex y) r) (V2 x y j (99 - p))
  have : 99-p ≤ j := by omega
  generalize 99-p = d at this
  --> d : ℕ;  this : d ≤ j  ⊢ HI (fun r => pe (-1 - ↑d) (ex x) r * LL (↑j) (ex y) r) (V2 x y j d)
  induction d with
  --> this : 0 ≤ j  ⊢ HI (fun r => pe (-1 - ↑0) (ex x) r * LL (↑j) (ex y) r) (V2 x y j 0)
  | zero => rw [V2]; /-> ⊢ HI … (if 0 = 0 then V1 x y 0 j else (G (j - 0) (x + y) - ex x * V2 x y j (0 - 1)) / ↑0) -/ exact hV1 hx hy 0 j
  | succ d ih =>
    --> ih : d ≤ j → HI (fun r => pe (-1 - ↑d) (ex x) r * LL (↑j) (ex y) r) (V2 x y j d);  this : d + 1 ≤ j
    --> ⊢ HI (fun r => pe (-1 - ↑(d + 1)) (ex x) r * LL (↑j) (ex y) r) (V2 x y j (d + 1))
    rw [V2, if_neg (by simp)]
    --> ⊢ HI … ((G (j - (d + 1)) (x + y) - ex x * V2 x y j (d + 1 - 1)) / ↑(d + 1))
    exact ibpR d (j+1) (by omega) (ex_p hx) (LL_d j _) (fun r => LL_b j (ex_p hy)) ((hG _ (-1-d+j) (x+y)).cg fun r => pe_mul _ _ _ _) (ih (by omega))
lemma hW (x y p k : ℕ) (P K : ℤ) (h : 0 < x ∧ 0 < y ∧ P = p ∧ K+100 = k ∧ 99 ≤ k := by omega) : HI (fun r => pe P (ex x) r*UU K (ex y) r) (V y x k p) := by
  have A := hV y x k p K; obtain ⟨hx, hy, rfl, -⟩ := h
  --> A : HI (fun r => pe K (ex y) r * LL (↑p) (ex x) r) (V y x k p);  hx : 0 < x;  hy : 0 < y
  --> ⊢ HI (fun r => pe (↑p) (ex x) r * UU K (ex y) r) (V y x k p)
  have e s : (fun r => if r ≤ s then pe K (ex y) s*pe p (ex x) r else 0) = (Set.Iic s).indicator fun r => pe K (ex y) s*pe p (ex x) r := by ext; /-> ⊢ (if x✝ ≤ s then pe K (ex y) s * pe (↑p) (ex x) x✝ else 0) = (Set.Iic s).indicator (fun r => pe K (ex y) s * pe (↑p) (ex x) r) x✝ -/ simp [Set.indicator]
  have : HI _ _ := swapI (F := fun s r => if r ≤ s then pe K (ex y) s*pe p (ex x) r else 0) (ν := volume.restrict Pos) (Measurable.ite (measurableSet_le measurable_snd measurable_fst) (by fun_prop) measurable_const)
    (ae_restrict_of_forall_mem measurableSet_Ioi fun s (h : 0 < s) => ⟨by simp only [e]; /-> s : ℝ;  h : 0 < s  ⊢ Integrable ((Set.Iic s).indicator fun r => pe K (ex y) s * pe (↑p) (ex x) r) (volume.restrict Pos) -/ exact ((hG p p x).1.const_mul _).indicator measurableSet_Iic,
      ae_restrict_of_forall_mem measurableSet_Ioi fun r (g : 0 < r) => by simp only [Pi.zero_apply, pe]; /-> s : ℝ;  h : 0 < s;  r : ℝ;  g : 0 < r  ⊢ 0 ≤ if r ≤ s then s ^ K * rexp (-ex y * s) * (r ^ ↑p * rexp (-ex x * r)) else 0 -/ positivity,
      by simp only [e]; rw [setIntegral_indicator measurableSet_Iic, integral_const_mul, LL, intervalIntegral.integral_of_le h.le]; rfl⟩) A.1
  --> this : HI (fun t => ∫ (s : ℝ) in Set.Ioi 0, if t ≤ s then pe K (ex y) s * pe (↑p) (ex x) t else 0 ∂volume) (∫ (s : ℝ) in Set.Ioi 0, pe K (ex y) s * LL (↑p) (ex x) s ∂volume)
  rw [A.2] at this; refine this.cg fun r h => ?_
  --> this : HI … (V y x k p);  r : ℝ;  h : 0 < r
  --> ⊢ ∫ (s : ℝ) in Set.Ioi 0, if r ≤ s then pe K (ex y) s * pe (↑p) (ex x) r else 0 ∂volume = pe (↑p) (ex x) r * UU K (ex y) r
  rw [UU, ← integral_Ici_eq_integral_Ioi (x := r), mul_comm, ← integral_mul_const, ← Set.inter_eq_right.2 (Set.Ici_subset_Ioi.2 h), ← setIntegral_indicator measurableSet_Ici]; /-> ⊢ … = ∫ (x_1 : ℝ) in Set.Ioi 0, (Set.Ici r).indicator (fun a => pe K (ex y) a * pe (↑p) (ex x) r) x_1 -/ rfl
lemma recU (P : ℤ) (hz : 0 < z) {F R : ℕ → ℝ} (e : ∀ k, R k = (F k+if k = 0 then 0 else k*R (k-1))/ex z) (h : ∀ k : ℕ, HI (fun r => pe (P+k) (ex (x+z)) r*f r) (F k)) (k : ℕ) :
    HI (fun r => pe P (ex x) r*(f r*UU k (ex z) r)) (R k) := by
  induction k with
  --> ⊢ HI (fun r => pe P (ex x) r * (f r * UU (↑0) (ex z) r)) (R 0)
  | zero => rw [e, if_pos rfl, add_zero]; /-> ⊢ HI (fun r => pe P (ex x) r * (f r * UU (↑0) (ex z) r)) (F 0 / ex z) -/ exact ((h 0).dv _).cg fun r p => by rw [UU_r _ (ex_p hz) p, pe_mul _ _ _ _ p]; simp; /-> r : ℝ;  p : 0 < r  ⊢ pe P (ex x) r * pe 0 (ex z) r * f r / ex z = pe P (ex x) r * (f r * (pe 0 (ex z) r / ex z)) -/ ring
  --> ih : HI (fun r => pe P (ex x) r * (f r * UU (↑k) (ex z) r)) (R k)
  --> ⊢ HI (fun r => pe P (ex x) r * (f r * UU (↑(k + 1)) (ex z) r)) (R (k + 1))
  | succ k ih => rw [e, if_neg (by simp)]; /-> ⊢ HI (fun r => pe P (ex x) r * (f r * UU (↑(k + 1)) (ex z) r)) ((F (k + 1) + ↑(k + 1) * R (k + 1 - 1)) / ex z) -/ exact (((h _).add (ih.cm _)).dv _).cg fun r p => by rw [UU_r (k+1:ℕ) (ex_p hz) p, pe_mul _ _ _ _ p]; simp; /-> r : ℝ;  p : 0 < r  ⊢ (pe P (ex x) r * pe (↑k + 1) (ex z) r * f r + (↑k + 1) * (pe P (ex x) r * (f r * UU (↑k) (ex z) r))) / ex z = pe P (ex x) r * (f r * ((pe (↑k + 1) (ex z) r + (↑k + 1) * UU (↑k) (ex z) r) / ex z)) -/ ring
lemma hRL (x y z p j k : ℕ) (P : ℤ) (h : 0 < x ∧ 0 < y ∧ 0 < z ∧ P+100 = p ∧ 99 ≤ p+j := by omega) : HI (fun r => pe P (ex x) r*(LL j (ex y) r*UU k (ex z) r)) (RL x y z p j k) :=
  recU P h.2.2.1 (R := RL x y z p j) (fun k => by rw [RL]) (fun k => hV (x+z) y (p+k) j (P+k)) k
lemma hRU (x y z p j k : ℕ) (P J : ℤ) (h : 0 < x ∧ 0 < y ∧ 0 < z ∧ P+100 = p ∧ J+100 = j ∧ 99 ≤ j ∧ 0 ≤ P := by omega) : HI (fun r => pe P (ex x) r*(UU J (ex y) r*UU k (ex z) r)) (RU x y z p j k) :=
  recU P h.2.2.1 (R := RU x y z p j) (fun k => by rw [RU]) (fun k => hW (x+z) y (p+k-100) j (P+k) J) k
lemma hL1 (x y z p j k : ℕ) (P : ℤ) (h : 0 < x ∧ 0 < y ∧ 0 < z ∧ P+100 = p ∧ 99 ≤ p := by omega) : HI (fun r => pe P (ex x) r*(LL j (ex y) r*LL k (ex z) r)) (L1 x y z p j k) :=
  (((hV x y p j P).cm _).sub (hRL x y z p j k P)).cg fun r g => by rw [LU_s k h.2.2.1 g]; /-> ⊢ G k z * (pe P (ex x) r * LL (↑j) (ex y) r) - pe P (ex x) r * (LL (↑j) (ex y) r * UU (↑k) (ex z) r) = pe P (ex x) r * (LL (↑j) (ex y) r * (G k z - UU (↑k) (ex z) r)) -/ ring
lemma hS0 (x y z p j k : ℕ) (P J K : ℤ) (h : 0 < x ∧ 0 < y ∧ 0 < z ∧ J = j ∧ K = k ∧ P+100 = p ∧ 98 ≤ p+j+k := by omega) : HI (fun r => pe P (ex x) r*(LL J (ex y) r*LL K (ex z) r)) (mS x y z 0 0 0 p j k) := by
  obtain ⟨hx, hy, hz, rfl, rfl, e, l⟩ := h
  --> hx : 0 < x;  hy : 0 < y;  hz : 0 < z;  e : P + 100 = ↑p;  l : 98 ≤ p + j + k
  --> ⊢ HI (fun r => pe P (ex x) r * (LL (↑j) (ex y) r * LL (↑k) (ex z) r)) (mS x y z 0 0 0 p j k)
  rw [mS_e, dS, if_pos rfl]; split_ifs with c
  swap; /-> c : ¬p < 99  ⊢ HI (fun r => pe P (ex x) r * (LL (↑j) (ex y) r * LL (↑k) (ex z) r)) (L1 x y z p j k) -/ · exact hL1 x y z p j k P
  --> c : p < 99
  --> ⊢ HI (fun r => pe P (ex x) r * (LL (↑j) (ex y) r * LL (↑k) (ex z) r)) (L2 x y z j k (99 - p))
  rw [show P = -1-(99-p:ℕ) by omega]
  --> ⊢ HI (fun r => pe (-1 - ↑(99 - p)) (ex x) r * (LL (↑j) (ex y) r * LL (↑k) (ex z) r)) (L2 x y z j k (99 - p))
  have : 99-p ≤ j+k+1 ∧ 99-p < 100 := by omega
  generalize 99-p = d at this
  --> d : ℕ;  this : d ≤ j + k + 1 ∧ d < 100
  --> ⊢ HI (fun r => pe (-1 - ↑d) (ex x) r * (LL (↑j) (ex y) r * LL (↑k) (ex z) r)) (L2 x y z j k d)
  induction d with
  --> this : 0 ≤ j + k + 1 ∧ 0 < 100
  --> ⊢ HI (fun r => pe (-1 - ↑0) (ex x) r * (LL (↑j) (ex y) r * LL (↑k) (ex z) r)) (L2 x y z j k 0)
  | zero => rw [L2, if_pos rfl]; /-> ⊢ HI (fun r => pe (-1 - ↑0) (ex x) r * (LL (↑j) (ex y) r * LL (↑k) (ex z) r)) (L1 x y z 99 j k) -/ exact hL1 x y z 99 j k _
  | succ d ih =>
    --> ih : d ≤ j + k + 1 ∧ d < 100 → HI (fun r => pe (-1 - ↑d) (ex x) r * (LL (↑j) (ex y) r * LL (↑k) (ex z) r)) (L2 x y z j k d)
    --> this : d + 1 ≤ j + k + 1 ∧ d + 1 < 100
    --> ⊢ HI (fun r => pe (-1 - ↑(d + 1)) (ex x) r * (LL (↑j) (ex y) r * LL (↑k) (ex z) r)) (L2 x y z j k (d + 1))
    rw [L2, if_neg (by simp)]
    --> ⊢ HI … ((V (x + y) z (100 + j - (d + 1)) k + V (x + z) y (100 + k - (d + 1)) j - ex x * L2 x y z j k (d + 1 - 1)) / ↑(d + 1))
    refine ibpR d (j+1+(k+1)) (by omega) (ex_p hx) (fun r => (LL_d j _ r).fun_mul (LL_d k _ r)) (fun r h => by rw [pow_add]; /-> r : ℝ;  h : 0 < r  ⊢ |LL (↑j) (ex y) r * LL (↑k) (ex z) r| ≤ r ^ (j + 1) * r ^ (k + 1) -/ exact norm_mul_le_of_le (a₁ := LL j (ex y) r) (LL_b j (ex_p hy) h) (LL_b k (ex_p hz) h))
      (((hV (x+y) z _ k (-1-d+j)).add (hV (x+z) y _ j (-1-d+k))).cg fun r h => by simp only [pe_mul _ _ _ _ h]; ring) (ih (by omega))
lemma hS1 (x y z p j k : ℕ) (P J K : ℤ) (h : 0 < x ∧ 0 < y ∧ 0 < z ∧ J = j ∧ K+100 = k ∧ P+100 = p ∧ 99 ≤ p+j ∧ 99 ≤ k ∧ (k = 99 → 0 ≤ P) := by omega) : HI (fun r => pe P (ex x) r*(LL J (ex y) r*UU K (ex z) r)) (mS x y z 0 0 1 p j k) := by
  rw [mS_e, dS, if_neg (by simp), if_pos rfl, h.2.2.2.1]; split_ifs with c
  --> c : k < 100
  --> ⊢ HI (fun r => pe P (ex x) r * (LL (↑j) (ex y) r * UU K (ex z) r)) (G j y * V z x k (p - 100) - RU x z y p k j)
  · exact (((hW x z (p-100) k P K).cm _).sub (hRU x z y p k j P K)).cg fun r g => by rw [LU_s j h.2.1 g]; /-> r : ℝ;  g : 0 < r  ⊢ G j y * (pe P (ex x) r * UU K (ex z) r) - pe P (ex x) r * (UU K (ex z) r * UU (↑j) (ex y) r) = pe P (ex x) r * ((G j y - UU (↑j) (ex y) r) * UU K (ex z) r) -/ ring
  --> c : ¬k < 100
  --> ⊢ HI (fun r => pe P (ex x) r * (LL (↑j) (ex y) r * UU K (ex z) r)) (RL x y z p j (k - 100))
  · rw [show K = (k-100:ℕ) by omega]; /-> ⊢ HI (fun r => pe P (ex x) r * (LL (↑j) (ex y) r * UU (↑(k - 100)) (ex z) r)) (RL x y z p j (k - 100)) -/ exact hRL x y z p j _ P
lemma hS2 (x y z p j k : ℕ) (P J K : ℤ) (h : 0 < x ∧ 0 < y ∧ 0 < z ∧ J+100 = j ∧ K+100 = k ∧ P+100 = p ∧ 99 ≤ j ∧ 99 ≤ k ∧ 199 ≤ j+k ∧ 0 ≤ P := by omega) : HI (fun r => pe P (ex x) r*(UU J (ex y) r*UU K (ex z) r)) (mS x y z 0 0 2 p j k) := by
  rw [mS_e, dS, if_neg (by simp), if_neg (by simp)]; split_ifs with c
  --> c : k < 100  ⊢ HI (fun r => pe P (ex x) r * (UU J (ex y) r * UU K (ex z) r)) (RU x z y p k (j - 100))
  · rw [show J = (j-100:ℕ) by omega]; /-> ⊢ HI (fun r => pe P (ex x) r * (UU (↑(j - 100)) (ex y) r * UU K (ex z) r)) (RU x z y p k (j - 100)) -/ exact (hRU x z y p k _ P K).cg fun r _ => by ring
  --> c : ¬k < 100
  --> ⊢ HI (fun r => pe P (ex x) r * (UU J (ex y) r * UU K (ex z) r)) (RU x y z p j (k - 100))
  · rw [show K = (k-100:ℕ) by omega]; /-> ⊢ HI (fun r => pe P (ex x) r * (UU J (ex y) r * UU (↑(k - 100)) (ex z) r)) (RU x y z p j (k - 100)) -/ exact hRU x y z p j _ P J
def OKK (x y z n i j k : ℕ) := 0 < x ∧ 0 < y ∧ 0 < z ∧ 2 ≤ i+j ∧ 2 ≤ i+k ∧ 2 ≤ j+k ∧ n < 40
lemma hSec {m i j k a b e f : ℕ} (h : OKK x y z m i j k) (he : e ≤ a+m) (hf : f ≤ b+m) :
    HI (fun r => pe i (ex x) r*(Leg (j-2+m) (ex y) a e r*Leg (k-2+m) (ex z) b f r)) (Sec x y z a b i (j+m) (k+m) e f) := by
  unfold OKK at h
  --> h : 0 < x ∧ 0 < y ∧ 0 < z ∧ 2 ≤ i + j ∧ 2 ≤ i + k ∧ 2 ≤ j + k ∧ m < 40
  refine ((((hS0 x y z _ _ _ (i+(a-1-e)+(b-1-f)) (j-2+m+2+e) (k-2+m+2+f)).add (hS1 x y z _ _ _ (i+(a-1-e)+f) (j-2+m+2+e) (k-2+m+1+b-f))).add
    (hS1 x z y _ _ _ (i+e+(b-1-f)) (k-2+m+2+f) (j-2+m+1+a-e))).add (hS2 x y z _ _ _ (i+e+f) (j-2+m+1+a-e) (k-2+m+1+b-f))).cg fun r p => ?_
  --> r : ℝ;  p : 0 < r  ⊢ (long)
  simp only [pe_z _ _ _ p, Leg]; ring
abbrev S3 := Space × Space × Space
def H3 (F : S3 → ℝ) (v : ℝ) := Integrable F ∧ ∫ p, F p = (4*π)^3*v
def st (x y z a b i j k : ℕ) (p : S3) := pe (i-2) (ex x) ‖p.1‖*(lg (j-2) (ex y) a p.1 p.2.1*lg (k-2) (ex z) b p.1 p.2.2)
lemma st0 (x y z a b i j k p) : 0 ≤ st x y z a b i j k p := mul_nonneg (pe0 _ _ (norm_nonneg _)) (mul_nonneg (lg0 ..) (lg0 ..))
lemma st_m (x y z a b i j k) : Measurable (st x y z a b i j k) := by unfold st lg; /-> ⊢ Measurable fun p => pe (↑i - 2) (ex x) ‖p.1‖ * (pe (↑j - 2) (ex y) ‖p.2.1‖ * ‖p.1 - p.2.1‖ ^ (↑a - 1) * (pe (↑k - 2) (ex z) ‖p.2.2‖ * ‖p.1 - p.2.2‖ ^ (↑b - 1))) -/ fun_prop
lemma ae3 : ∀ᵐ p : S3, 0 < ‖p.2.1‖ ∧ 0 < ‖p.2.2‖ :=
  Measure.quasiMeasurePreserving_snd.ae ((Measure.quasiMeasurePreserving_fst.ae ae_n0).and (Measure.quasiMeasurePreserving_snd.ae ae_n0))
lemma st_s (x y z a b i j k m n) {p : S3} (h : 0 < ‖p.2.1‖ ∧ 0 < ‖p.2.2‖) : st x y z a b i (j+m) (k+n) p = st x y z a b i j k p*(‖p.2.1‖^m*‖p.2.2‖^n) := by
  simp only [st, lg, Nat.cast_add, add_sub_right_comm, pe_z _ _ _ h.1, pe_z _ _ _ h.2, zpow_natCast]; /-> ⊢ pe (↑i - 2) (ex x) ‖p.1‖ * (pe (↑j - 2) (ex y) ‖p.2.1‖ * ‖p.2.1‖ ^ m * ‖p.1 - p.2.1‖ ^ (↑a - 1) * (pe (↑k - 2) (ex z) ‖p.2.2‖ * ‖p.2.2‖ ^ n * ‖p.1 - p.2.2‖ ^ (↑b - 1))) = pe (↑i - 2) (ex x) ‖p.1‖ * (pe (↑j - 2) (ex y) ‖p.2.1‖ * ‖p.1 - p.2.1‖ ^ (↑a - 1) * (pe (↑k - 2) (ex z) ‖p.2.2‖ * ‖p.1 - p.2.2‖ ^ (↑b - 1))) * (‖p.2.1‖ ^ m * ‖p.2.2‖ ^ n) -/ ring
lemma hJ0 {m i j k : ℕ} (h : OKK x y z m i j k) (a b) : ∃ F : Space → ℝ, Integrable F ∧ ∫ u, F u = (4*π)^3*mJ x y z a b m i j k ∧
    ∀ u, 0 < ‖u‖ → F u = ∫ w, ∫ v, st x y z a b i j k (u,v,w)*inner ℝ v w^m := by
  have A := HI.sum (s := range (a/2+m/2+1)) fun e he => HI.sum (s := range (b/2+m/2+1)) fun f hf =>
    (hSec (a := a) (b := b) (e := m%2+2*e) (f := m%2+2*f) h (by grind) (by grind)).cm (Cc a b m (m%2+2*e) (m%2+2*f))
  have B := A.cg fun r p => (mul_div_cancel₀ _ (pow_pos p 2).ne').symm
  obtain ⟨hx, hy, hz, h⟩ := h
  --> hx : 0 < x;  hy : 0 < y;  hz : 0 < z;  h : 2 ≤ i + j ∧ 2 ≤ i + k ∧ 2 ≤ j + k ∧ m < 40
  refine ⟨_, ((rad_i _).2 B.1).const_mul ((4*π)^2), ?_, fun u p => ?_⟩
  --> ⊢ ∫ (u : Space), (4 * π) ^ 2 * ((∑ i_1 ∈ range (a / 2 + m / 2 + 1), ∑ i_2 ∈ range (b / 2 + m / 2 + 1), Cc a b m (m % 2 + 2 * i_1) (m % 2 + 2 * i_2) * (pe (↑i) (ex x) ‖u‖ * (Leg (↑j - 2 + ↑m) (ex y) a (m % 2 + 2 * i_1) ‖u‖ * Leg (↑k - 2 + ↑m) (ex z) b (m % 2 + 2 * i_2) ‖u‖))) / ‖u‖ ^ 2) = (4 * π) ^ 3 * mJ x y z a b m i j k
  · have := (rad_v _).trans (congrArg (4*π*·) B.2)
    rw [integral_const_mul, this, mJ_e, dJ, if_pos (by simp [Numerics.good, h]), ← mul_assoc, ← pow_succ, mD_e]; /-> ⊢ (4 * π) ^ (2 + 1) * ∑ i_1 ∈ range (a / 2 + m / 2 + 1), ∑ i_2 ∈ range (b / 2 + m / 2 + 1), … * Sec x y z a b i (j + m) (k + m) (m % 2 + 2 * i_1) (m % 2 + 2 * i_2) = (4 * π) ^ 3 * ∑ h ∈ range (a / 2 + m / 2 + 1), ∑ g ∈ range (b / 2 + m / 2 + 1), dD 0 0 0 a b m 0 h g * Sec x y z a b i (j + m) (k + m) (m % 2 + 2 * h) (m % 2 + 2 * g) -/ rfl
  --> u : Space;  p : 0 < ‖u‖
  --> ⊢ (4 * π) ^ 2 * ((∑ i_1 ∈ range (a / 2 + m / 2 + 1), ∑ i_2 ∈ range (b / 2 + m / 2 + 1), Cc a b m (m % 2 + 2 * i_1) (m % 2 + 2 * i_2) * (pe (↑i) (ex x) ‖u‖ * (Leg (↑j - 2 + ↑m) (ex y) a (m % 2 + 2 * i_1) ‖u‖ * Leg (↑k - 2 + ↑m) (ex z) b (m % 2 + 2 * i_2) ‖u‖))) / ‖u‖ ^ 2) = …
  · simp only [st, mul_comm (lg (j-2) _ _ _ _) (lg _ _ _ _ _), mul_assoc, integral_const_mul]
    --> ⊢ … = pe (↑i - 2) (ex x) ‖u‖ * ∫ (a_1 : Space), lg (↑k - 2) (ex z) b u a_1 * ∫ (a_2 : Space), lg (↑j - 2) (ex y) a u a_2 * inner ℝ a_2 a_1 ^ m
    rw [two_leg (by omega) (by omega) (ex_p hy) (ex_p hz) a b m p]
    --> ⊢ … = pe (↑i - 2) (ex x) ‖u‖ * ((4 * π) ^ 2 * ∑ h ∈ range (a / 2 + m / 2 + 1), ∑ g ∈ range (b / 2 + m / 2 + 1), Cc a b m (m % 2 + 2 * h) (m % 2 + 2 * g) * (Leg (↑j - 2 + ↑m) (ex y) a (m % 2 + 2 * h) ‖u‖ * Leg (↑k - 2 + ↑m) (ex z) b (m % 2 + 2 * g) ‖u‖))
    simp only [sum_div, mul_sum, pe, zpow_sub₀ p.ne', zpow_ofNat]; congr! 2; ring
lemma st_i {i j k : ℕ} (h : OKK x y z 0 i j k) (a b) : Integrable (st x y z a b i j k) := by
  obtain ⟨F, I, -, e⟩ := hJ0 h a b
  --> F : Space → ℝ;  I : Integrable F volume
  --> e : ∀ (u : Space), 0 < ‖u‖ → F u = ∫ (w : Space) (v : Space), st x y z a b i j k (u, v, w) * inner ℝ v w ^ 0
  have J u (p : 0 < ‖u‖) : Integrable (fun q => st x y z a b i j k (u,q)) (volume.prod volume) := by
    simp only [st]; /-> ⊢ Integrable (fun q => pe (↑i - 2) (ex x) ‖u‖ * (lg (↑j - 2) (ex y) a u q.1 * lg (↑k - 2) (ex z) b u q.2)) (volume.prod volume) -/ exact ((lg_i (by omega) (ex_p h.2.1) a p).mul_prod (lg_i (by omega) (ex_p h.2.2.1) b p)).const_mul _
  refine (integrable_prod_iff (st_m ..).aestronglyMeasurable).2 ⟨ae_n0.mono J, I.congr (ae_n0.mono fun u p => ?_)⟩
  --> u : Space;  p : 0 < ‖u‖
  --> ⊢ F u = (fun x_1 => ∫ (y_1 : Space × Space), ‖st x y z a b i j k (x_1, y_1)‖ ∂volume) u
  simp only [e u p, norm_of_nonneg (st0 ..), pow_zero, mul_one]; /-> ⊢ ∫ (w : Space) (v : Space), st x y z a b i j k (u, v, w) = ∫ (y_1 : Space × Space), st x y z a b i j k (u, y_1) ∂volume -/ exact (integral_prod_symm _ (J u p)).symm
lemma hJ {m i j k : ℕ} (h : OKK x y z m i j k) (a b) : H3 (fun p => st x y z a b i j k p*inner ℝ p.2.1 p.2.2^m) (mJ x y z a b m i j k) := by
  obtain ⟨F, -, v, e⟩ := hJ0 h a b
  --> F : Space → ℝ;  v : ∫ (u : Space), F u = (4 * π) ^ 3 * mJ x y z a b m i j k
  --> e : ∀ (u : Space), 0 < ‖u‖ → F u = ∫ (w : Space) (v : Space), st x y z a b i j k (u, v, w) * inner ℝ v w ^ m
  have I : Integrable fun p => st x y z a b i j k p*inner ℝ p.2.1 p.2.2^m := (st_i (x := x) (y := y) (z := z) (i := i) (j := j+m) (k := k+m) (by unfold OKK at *; omega) a b).mono'
    ((st_m ..).mul (by fun_prop)).aestronglyMeasurable (ae3.mono fun p h => by
      --> p : S3;  h : 0 < ‖p.2.1‖ ∧ 0 < ‖p.2.2‖
      --> ⊢ ‖st x y z a b i j k p * inner ℝ p.2.1 p.2.2 ^ m‖ ≤ st x y z a b i (j + m) (k + m) p
      have := st0 x y z a b i j k p
      --> this : 0 ≤ st x y z a b i j k p
      rw [st_s _ _ _ _ _ _ _ _ _ _ h, norm_mul, norm_of_nonneg this, norm_pow, ← mul_pow]; gcongr; /-> ⊢ ‖inner ℝ p.2.1 p.2.2‖ ≤ ‖p.2.1‖ * ‖p.2.2‖ -/ exact norm_inner_le_norm _ _)
  refine ⟨I, (integral_prod _ I).trans (Eq.trans (integral_congr_ae ?_) v)⟩
  --> ⊢ (fun x_1 => ∫ (y_1 : Space × Space), st x y z a b i j k (x_1, y_1) * inner ℝ (x_1, y_1).2.1 (x_1, y_1).2.2 ^ m) =ᵐ[volume] F
  filter_upwards [ae_n0, I.prod_right_ae] with u p J
  --> u : Space;  p : 0 < ‖u‖
  --> J : Integrable (fun y_1 => st x y z a b i j k (u, y_1) * inner ℝ y_1.1 y_1.2 ^ m) volume
  --> ⊢ ∫ (y_1 : Space × Space), st x y z a b i j k (u, y_1) * inner ℝ y_1.1 y_1.2 ^ m = F u
  rw [e u p]; /-> ⊢ … = ∫ (w : Space) (v : Space), st x y z a b i j k (u, v, w) * inner ℝ v w ^ m -/ exact integral_prod_symm _ J
lemma H3.cm {F} (a : H3 F v) (c : ℝ) : H3 (fun r => c*F r) (c*v) := ⟨a.1.const_mul c, by rw [integral_const_mul, a.2]; /-> ⊢ c * ((4 * π) ^ 3 * v) = (4 * π) ^ 3 * (c * v) -/ ring⟩
lemma H3.sum {s : Finset ℕ} {f : ℕ → S3 → ℝ} {v : ℕ → ℝ} (h : ∀ i ∈ s, H3 (f i) (v i)) : H3 (fun r => ∑ i ∈ s, f i r) (∑ i ∈ s, v i) :=
  ⟨integrable_finset_sum _ fun i m => (h i m).1, by rw [integral_finset_sum _ fun i m => (h i m).1, mul_sum]; /-> ⊢ ∑ i ∈ s, ∫ (a : S3), f i a = ∑ i ∈ s, (4 * π) ^ 3 * v i -/ exact sum_congr rfl fun i m => (h i m).2⟩
lemma H3.cg {F F'} (a : H3 F v) (h : F =ᵐ[volume] F') : H3 F' v := ⟨a.1.congr h, (integral_congr_ae h).symm.trans a.2⟩
lemma hI {n i j k : ℕ} (h : OKK x y z n i j k) (a b) : H3 (fun p => st x y z a b i j k p*(‖p.2.1-p.2.2‖^2)^n) (mI x y z a b n i j k) := by
  rw [mI_e, dI]
  --> ⊢ H3 … (∑ m ∈ range (n + 1), Numerics.pm2 m * Numerics.tri n m * ∑ l ∈ range (n - m + 1), Numerics.tri (n - m) l * mJ x y z a b m i (j + 2 * l) (k + 2 * (n - m - l)))
  refine (H3.sum fun m hm => (H3.sum fun l _ => (hJ (by unfold OKK at *; simp at hm; omega) a b).cm _).cm _).cg (ae3.mono fun p h => ?_)
  --> p : S3;  h : 0 < ‖p.2.1‖ ∧ 0 < ‖p.2.2‖
  --> ⊢ (fun r => ∑ i_1 ∈ range (n + 1), Numerics.pm2 i_1 * Numerics.tri n i_1 * ∑ i_2 ∈ range (n - i_1 + 1), Numerics.tri (n - i_1) i_2 * (st x y z a b i (j + 2 * i_2) (k + 2 * (n - i_1 - i_2)) r * inner ℝ r.2.1 r.2.2 ^ i_1)) p = … p
  simp only [st_s _ _ _ _ _ _ _ _ _ _ h, Numerics.tri, Numerics.pm2]
  --> ⊢ ∑ i_1 ∈ range (n + 1), (-2) ^ i_1 * ↑(n.choose i_1) * ∑ i_2 ∈ range (n - i_1 + 1), ↑((n - i_1).choose i_2) * (st x y z a b i j k p * (‖p.2.1‖ ^ (2 * i_2) * ‖p.2.2‖ ^ (2 * (n - i_1 - i_2))) * inner ℝ p.2.1 p.2.2 ^ i_1) = …
  rw [show ‖p.2.1-p.2.2‖^2 = -2*inner ℝ p.2.1 p.2.2+(‖p.2.1‖^2+‖p.2.2‖^2) by rw [norm_sub_sq_real]; /-> ⊢ ‖p.2.1‖ ^ 2 - 2 * inner ℝ p.2.1 p.2.2 + ‖p.2.2‖ ^ 2 = -2 * inner ℝ p.2.1 p.2.2 + (‖p.2.1‖ ^ 2 + ‖p.2.2‖ ^ 2) -/ ring]
  --> ⊢ … = st x y z a b i j k p * (-2 * inner ℝ p.2.1 p.2.2 + (‖p.2.1‖ ^ 2 + ‖p.2.2‖ ^ 2)) ^ n
  simp only [add_pow, mul_sum, sum_mul, mul_pow, pow_mul]; congr! 2; /-> a✝¹ : x✝¹ ∈ range (n + 1);  a✝ : x✝ ∈ range (n - x✝¹ + 1)  ⊢ (-2) ^ x✝¹ * ↑(n.choose x✝¹) * (↑((n - x✝¹).choose x✝) * (st x y z a b i j k p * ((‖p.2.1‖ ^ 2) ^ x✝ * (‖p.2.2‖ ^ 2) ^ (n - x✝¹ - x✝)) * inner ℝ p.2.1 p.2.2 ^ x✝¹)) = st x y z a b i j k p * ((-2) ^ x✝¹ * inner ℝ p.2.1 p.2.2 ^ x✝¹ * ((‖p.2.1‖ ^ 2) ^ x✝ * (‖p.2.2‖ ^ 2) ^ (n - x✝¹ - x✝) * ↑((n - x✝¹).choose x✝)) * ↑(n.choose x✝¹)) -/ ring
end PartJ
section PartM
open Numerics (ex K ln pf pp sft mt tg cv lc lq lw lv gr mI bc)
variable {x : Cf 3} {k l : ℕ → ℕ} {a b q c u w : ℕ} {C D : ℕ → ℝ} {F G : Fn 3}
def Sc (k : ℕ → ℕ) : Fn 3 := fun x => pe (k 0-1) (ex (k 6)) ‖x 0‖*‖x 0-x 1‖^(k 3-1:ℤ)*‖x 0-x 2‖^(k 4-1:ℤ)*(pe (k 1-1) (ex (k 7)) ‖x 1‖*pe (k 2-1) (ex (k 8)) ‖x 2‖*‖x 1-x 2‖^(k 5-1:ℤ))
def f3 (p : ℕ) : Fin 3 := ⟨p%3, by omega⟩
@[simp] lemma f30 : f3 0 = 0 := rfl
@[simp] lemma f31 : f3 1 = 1 := rfl
@[simp] lemma f32 : f3 2 = 2 := rfl
def Mon (k : ℕ → ℕ) : Fn 3 := fun x => x (f3 (k 9)) 0*Sc k x
lemma Sc_r (k) (R : Iso) (x) : Sc k (R ∘ x) = Sc k x := by simp [Sc, ← map_sub]
lemma Sc0 (k x) : 0 ≤ Sc k x := by unfold Sc pe; /-> ⊢ 0 ≤ ‖x 0‖ ^ (↑(k 0) - 1) * rexp (-ex (k 6) * ‖x 0‖) * ‖x 0 - x 1‖ ^ (↑(k 3) - 1) * ‖x 0 - x 2‖ ^ (↑(k 4) - 1) * (‖x 1‖ ^ (↑(k 1) - 1) * rexp (-ex (k 7) * ‖x 1‖) * (‖x 2‖ ^ (↑(k 2) - 1) * rexp (-ex (k 8) * ‖x 2‖)) * ‖x 1 - x 2‖ ^ (↑(k 5) - 1)) -/ positivity
lemma Mon_vec (k) : Vec (Mon k) := by convert (Vec.co (f3 (k 9))).mul (Sc_r k) using 1; ext; /-> x✝ : Cf 3  ⊢ Mon k x✝ = (Sc k * fun x => (x (f3 (k 9))).ofLp 0) x✝ -/ exact mul_comm ..
lemma ex0 (n) : 0 ≤ ex n := by unfold ex; /-> ⊢ 0 ≤ ↑n / 21168 -/ positivity
lemma ex_l {n} (h : 700 ≤ n) : 0.02 ≤ ex n := by have : (700:ℝ) ≤ n := mod_cast h; unfold ex; /-> ⊢ 2e-2 ≤ ↑n / 21168 -/ linarith
lemma zp {n : ℕ} (h : 0 < n) (r : ℝ) : r^(n-1:ℤ) = r^(n-1) := by rw [← zpow_natCast]; congr 1; /-> ⊢ ↑n - 1 = ↑(n - 1) -/ omega
def EP (k : ℕ → ℕ) := 700 ≤ k 6 ∧ 700 ≤ k 7 ∧ 700 ≤ k 8
lemma Mon_n (h : ∀ f < 6, 0 < k f) (e : EP k) : Nice (Mon k) := VN.nice <|
  VN.mk ((Tame.co (f3 (k 9)) 0).mul <| ((Tame.nm 0).pow (k 0-1)).mul <| ((Tame.nm 1).pow (k 1-1)).mul <| ((Tame.nm 2).pow (k 2-1)).mul <| ((Tame.ed 0 1).pow (k 3-1)).mul <| ((Tame.ed 0 2).pow (k 4-1)).mul <| (Tame.ed 1 2).pow (k 5-1))
    ![ex (k 6), ex (k 7), ex (k 8)] (fun i => by fin_cases i; exacts [ex_l e.1, ex_l e.2.1, ex_l e.2.2]) fun x => by
    --> ⊢ Mon k x = (x (f3 (k 9))).ofLp 0 * (‖x 0‖ ^ (k 0 - 1) * (‖x 1‖ ^ (k 1 - 1) * (‖x 2‖ ^ (k 2 - 1) * (ed 0 1 x ^ (k 3 - 1) * (ed 0 2 x ^ (k 4 - 1) * ed 1 2 x ^ (k 5 - 1)))))) * rexp (∑ i, -![ex (k 6), ex (k 7), ex (k 8)] i * ‖x i‖)
    simp (disch := exact h _ (by omega)) only [Mon, Sc, pe, zp]; pw [Fin.sum_univ_three, exp_add]; ring
lemma Sc_m (k) : Measurable (Sc k) := by unfold Sc; /-> ⊢ Measurable fun x => pe (↑(k 0) - 1) (ex (k 6)) ‖x 0‖ * ‖x 0 - x 1‖ ^ (↑(k 3) - 1) * ‖x 0 - x 2‖ ^ (↑(k 4) - 1) * (pe (↑(k 1) - 1) (ex (k 7)) ‖x 1‖ * pe (↑(k 2) - 1) (ex (k 8)) ‖x 2‖ * ‖x 1 - x 2‖ ^ (↑(k 5) - 1)) -/ fun_prop
lemma Mon_r (h : (1-k 0)+(1-k 1)+(1-k 2)+(1-k 3)+(1-k 4)+(1-k 5) ≤ 2) (e : EP k) : Res (Mon k) := fun v n => by
  --> ⊢ Integrable (fun x => Mon k x * v x) volume
  have m := Mon_n (k := fun f => if f < 6 then max (k f) 1 else k f) (by simp +contextual) e
  --> m : Nice (Mon fun f => if f < 6 then max (k f) 1 else k f)
  have p : Pot fun x : Cf 3 => iv 0 0 x^(1-k 0)*iv 1 1 x^(1-k 1)*iv 2 2 x^(1-k 2)*iv 0 1 x^(1-k 3)*iv 0 2 x^(1-k 4)*iv 1 2 x^(1-k 5) :=
    ((Pot.const 1).add (Pot.sum univ fun e : Fin 3 × Fin 3 => .iv2 e.1 e.2)).mono (by fun_prop) fun x _ => by
      --> x : Cf 3;  x✝ : x ∈ Om 3
      --> ⊢ |iv 0 0 x ^ (1 - k 0) * iv 1 1 x ^ (1 - k 1) * iv 2 2 x ^ (1 - k 2) * iv 0 1 x ^ (1 - k 3) * iv 0 2 x ^ (1 - k 4) * iv 1 2 x ^ (1 - k 5)| ≤ 1 + ∑ i, iv i.1 i.2 x ^ 2
      have b i j : |iv i j x| ≤ √(1+∑ e : Fin 3 × Fin 3, iv e.1 e.2 x^2) := by
        have := single_le_sum (f := fun e : Fin 3 × Fin 3 => iv e.1 e.2 x^2) (fun _ _ => sq_nonneg _) (mem_univ (i,j))
        --> this : iv (i, j).1 (i, j).2 x ^ 2 ≤ ∑ x_1, iv x_1.1 x_1.2 x ^ 2
        dsimp only at this; /-> this : iv i j x ^ 2 ≤ ∑ x_1, iv x_1.1 x_1.2 x ^ 2 -/ exact abs_le_sqrt (le_add_of_nonneg_of_le zero_le_one this)
      simp only [abs_mul, abs_pow]; grw [b 0 0, b 1 1, b 2 2, b 0 1, b 0 2, b 1 2]; simp only [← pow_add]
      --> ⊢ √(1 + ∑ e, iv e.1 e.2 x ^ 2) ^ (1 - k 0 + (1 - k 1) + (1 - k 2) + (1 - k 3) + (1 - k 4) + (1 - k 5)) ≤ 1 + ∑ e, iv e.1 e.2 x ^ 2
      exact (pow_le_pow_right₀ (one_le_sqrt.2 (by simp; positivity)) h).trans_eq (sq_sqrt (by positivity))
  have z (n : ℕ) (r : ℝ) : r^(n-1:ℤ) = r⁻¹^(1-n)*r^((max n 1:ℕ)-1:ℤ) := by rcases n with _|n <;> simp
  refine (p.ni m n).congr (.of_forall fun x => ?_)
  --> x : Cf 3
  --> ⊢ (fun x => iv 0 0 x ^ (1 - k 0) * iv 1 1 x ^ (1 - k 1) * iv 2 2 x ^ (1 - k 2) * iv 0 1 x ^ (1 - k 3) * iv 0 2 x ^ (1 - k 4) * iv 1 2 x ^ (1 - k 5) * (Mon (fun f => if f < 6 then max (k f) 1 else k f) x * v x)) x = (fun x => Mon k x * v x) x
  simp only [Mon, Sc, pe, z (k _)]; pw []; ring
lemma Mon_s (k) : Sm (Om 3) (Mon k) := fun x h => by
  --> ⊢ ContDiffAt ℝ ∞ (Mon k) x
  have z i j (n : ℤ) : ContDiffAt ℝ ∞ (fun x => ed i j x^n) x := ContDiffAt.comp (g := fun r : ℝ => r^n) x ((analyticAt_id (𝕜 := ℝ) (z := ed i j x)).zpow (h i j).ne' (n := n)).contDiffAt (ed_sm i j x h)
  have p i n a : ContDiffAt ℝ ∞ (fun x => pe n a (ed i i x)) x := (z i i n).mul (contDiffAt_const.mul (ed_sm i i x h)).exp
  exact ContDiffAt.mul (by fun_prop) ((((p 0 _ _).mul (z 0 1 _)).mul (z 0 2 _)).mul (((p 1 _ _).mul (p 2 _ _)).mul (z 1 2 _)))
def Sh (c : ℕ) : Fn 3 := fun x => ‖x 0‖^((c/100000%10:ℕ)-2:ℤ)*‖x 1‖^((c/10000%10:ℕ)-2:ℤ)*‖x 2‖^((c/1000%10:ℕ)-2:ℤ)*‖x 0-x 1‖^((c/100%10:ℕ)-2:ℤ)*‖x 0-x 2‖^((c/10%10:ℕ)-2:ℤ)*‖x 1-x 2‖^((c%10:ℕ)-2:ℤ)
lemma Mon_lap (h : x ∈ Om 3) (k) : lap 0 (Mon k) x = ∑ o ∈ range 14, lw o (ex (k 6)) (k 0-1) (k 3-1) (k 4-1) (if f3 (k 9) = 0 then 2 else 0)*((if o < 12 then x (f3 (k 9)) 0 else x (f3 (o-11)) 0)*(Sh (lc o) x*Sc k x)) := by
  let L (m : Fin 3) (j : Fin 3) (n α : ℝ) (x : Cf 3) := (n-α*ed 0 j x)*lin 0 j x m/(ed 0 j x*ed 0 j x)
  have E j m {x} (h : x ∈ Om 3) : HD (dir 0 m) (ed 0 j) x (lin 0 j x m/ed 0 j x) := by simpa [lin_dir] using hd_ed h 0 j (dir 0 m)
  have DL m j n α : HD (dir 0 m) (L m j n α) x ((n-α*ed 0 j x)/ed 0 j x^2+(α*ed 0 j x-2*n)*lin 0 j x m^2/ed 0 j x^4) := by
    have := h 0 j
    --> this : 0 < ed 0 j x
    exact ((((HD.const n).sub ((E j m h).cm α)).mul (hd_co (lin 0 j) m x _)).div ((E j m h).mul (E j m h)) (by positivity)).to (by simp [lin_dir]; /-> ⊢ ((-(α * (((lin 0 j) x).ofLp m / ed 0 j x) * ((lin 0 j) x).ofLp m) + (n - α * ed 0 j x)) * (ed 0 j x * ed 0 j x) - (n - α * ed 0 j x) * ((lin 0 j) x).ofLp m * (((lin 0 j) x).ofLp m / ed 0 j x * ed 0 j x + ed 0 j x * (((lin 0 j) x).ofLp m / ed 0 j x))) / (ed 0 j x * ed 0 j x) ^ 2 = (n - α * ed 0 j x) / ed 0 j x ^ 2 + … -/ fs)
  have DP m j n α {x} (h : x ∈ Om 3) : HD (dir 0 m) (fun x => pe n α (ed 0 j x)) x (L m j n α x*pe n α (ed 0 j x)) := by
    have p := h 0 j
    --> p : 0 < ed 0 j x
    exact ((E j m h).comp (pe_d n α (.inl p.ne'))).to (by simp only [L, pe, zpow_sub_one₀ p.ne']; /-> ⊢ (↑n * (ed 0 j x ^ n * (ed 0 j x)⁻¹ * rexp (-α * ed 0 j x)) - α * (ed 0 j x ^ n * rexp (-α * ed 0 j x))) * (((lin 0 j) x).ofLp m / ed 0 j x) = (↑n - α * ed 0 j x) * ((lin 0 j) x).ofLp m / (ed 0 j x * ed 0 j x) * (ed 0 j x ^ n * rexp (-α * ed 0 j x)) -/ fs)
  let T m x := L m 0 (k 0-1) (ex (k 6)) x+L m 1 (k 3-1) 0 x+L m 2 (k 4-1) 0 x
  have DS m {x} (h : x ∈ Om 3) : HD (dir 0 m) (Sc k) x (T m x*Sc k x) := by
    have c : HD (dir 0 m) (fun x : Cf 3 => pe (k 1-1) (ex (k 7)) ‖x 1‖*pe (k 2-1) (ex (k 8)) ‖x 2‖*‖x 1-x 2‖^(k 5-1:ℤ)) x 0 := by simp [HD, dir_ap, hasDerivAt_const]
    have := (((DP m 0 (k 0-1) (ex (k 6)) h).mul (DP m 1 (k 3-1) 0 h)).mul (DP m 2 (k 4-1) 0 h)).mul c
    have z n r : pe n 0 r = r^n := by simp [pe]
    simp [z, ed_ap] at this; exact this.to (by simp only [T, Sc]; ring)
  have D2 m : dd (dir 0 m) (dd (dir 0 m) (Mon k)) x = _ := (dd_congr (v := fun x => dir (0:Fin 3) m (f3 (k 9)) 0*Sc k x+x (f3 (k 9)) 0*(T m x*Sc k x)) (by
    --> m : Fin 3
    --> ⊢ dd (dir 0 m) (Mon k) =ᶠ[𝓝 x] fun x => (dir 0 m (f3 (k 9))).ofLp 0 * Sc k x + (x (f3 (k 9))).ofLp 0 * (T m x * Sc k x)
    filter_upwards [omO.mem_nhds h] with y g using ((hd_c _ 0 y _).mul (DS m g)).eq)).trans (((DS m h).cm _).add ((hd_c _ 0 x _).mul ((((DL m _ _ _).add (DL m _ _ _)).add (DL m _ _ _)).mul (DS m h)))).eq
  simp only [lap, D2, T, L]; clear D2 DS DP DL E T L
  generalize Sc k x = S, ex (k 6) = α, (k 0-1:ℝ) = n, (k 3-1:ℝ) = a, (k 4-1:ℝ) = b, f3 (k 9) = p
  --> S α n a b : ℝ;  p : Fin 3  ⊢ (long)
  have key : ∀ r s t u v w : ℝ, 0 < r → 0 < s → 0 < t → ∀ y z1 z2 : Fin 3 → ℝ, r^2 = ∑ m, y m^2 → s^2 = ∑ m, z1 m^2 → t^2 = ∑ m, z2 m^2 → u^2 = ∑ m, (y m-z1 m)^2 → v^2 = ∑ m, (y m-z2 m)^2 → w^2 = ∑ m, (z1 m-z2 m)^2 →
      ∀ A B C A' B' C' : ℝ, ∑ m, ((A*y m+B*z1 m+C*z2 m)^2+A'*y m^2+B'*z1 m^2+C'*z2 m^2) = (A^2+A')*r^2+(B^2+B')*s^2+(C^2+C')*t^2+A*B*(r^2+s^2-u^2)+A*C*(r^2+t^2-v^2)+B*C*(s^2+t^2-w^2) := by
    intro r s t u v w _ _ _ y z1 z2 a b c d e f _ _ _ _ _ _; rw [a, b, c, d, e, f]; simp only [Fin.sum_univ_three]; /-> r s t u v w : ℝ;  a✝² : 0 < r;  a✝¹ : 0 < s;  a✝ : 0 < t;  y z1 z2 : Fin 3 → ℝ;  a : r ^ 2 = ∑ m, y m ^ 2;  b : s ^ 2 = ∑ m, z1 m ^ 2;  c : t ^ 2 = ∑ m, z2 m ^ 2;  d : u ^ 2 = ∑ m, (y m - z1 m) ^ 2;  e : v ^ 2 = ∑ m, (y m - z2 m) ^ 2;  f : w ^ 2 = ∑ m, (z1 m - z2 m) ^ 2  ⊢ (long) -/ ring
  six h
  --> left✝⁴ : 0 < ‖x 0‖;  left✝³ : 0 < ‖x 1‖;  left✝² : 0 < ‖x 2‖;  left✝¹ : 0 < ‖x 0 - x 1‖
  --> left✝ : 0 < ‖x 0 - x 2‖;  right✝ : 0 < ‖x 1 - x 2‖  ⊢ (long)
  have := key ‖x 0‖ ‖x 0-x 1‖ ‖x 0-x 2‖ ‖x 1‖ ‖x 2‖ ‖x 1-x 2‖ ‹_› ‹_› ‹_› (x 0 ·) (fun m => x 0 m-x 1 m) (fun m => x 0 m-x 2 m)
    (by simp [nsq, Fin.sum_univ_three]) (by simp [nsq, Fin.sum_univ_three]) (by simp [nsq, Fin.sum_univ_three]) (by simp [nsq, Fin.sum_univ_three]) (by simp [nsq, Fin.sum_univ_three]) (by simp [nsq, Fin.sum_univ_three]; /-> ⊢ ((x 1).ofLp 0 - (x 2).ofLp 0) ^ 2 + ((x 1).ofLp 1 - (x 2).ofLp 1) ^ 2 + ((x 1).ofLp 2 - (x 2).ofLp 2) ^ 2 = ((x 2).ofLp 0 - (x 1).ofLp 0) ^ 2 + ((x 2).ofLp 1 - (x 1).ofLp 1) ^ 2 + ((x 2).ofLp 2 - (x 1).ofLp 2) ^ 2 -/ ring)
    ((n-α*‖x 0‖)/‖x 0‖^2) (a/‖x 0-x 1‖^2) (b/‖x 0-x 2‖^2) ((α*‖x 0‖-2*n)/‖x 0‖^4) (-2*a/‖x 0-x 1‖^4) (-2*b/‖x 0-x 2‖^4)
  simp only [Fin.sum_univ_three] at this
  by_cases e : p = 0 <;> simp [Fin.sum_univ_three, sum_range_succ, lw, lc, Sh, e, dir_ap, lin_ap, ed_ap, zpow_ofNat]
  --> e : p = 0  ⊢ (long)
  · linear_combination (norm := (field_simp; ring)) x 0 0*S*this
  --> e : ¬p = 0  ⊢ (long)
  · linear_combination (norm := (field_simp; ring)) x p 0*S*this
def ev (a : ℕ) (C : ℕ → ℝ) : Fn 3 := ∑ t ∈ range (ln a), C t • Mon (K a t)
lemma ev_ap (a C x) : ev a C x = ∑ t ∈ range (ln a), C t*Mon (K a t) x := by simp [ev]
def Rep (a : ℕ) (C : ℕ → ℝ) (F : Fn 3) := ∀ x ∈ Om 3, ev a C x = F x
lemma Rep.cg (h : Rep a C F) (c : C = D) (e : ∀ x ∈ Om 3, F x = G x) : Rep a D G := fun x m => c ▸ (h x m).trans (e x m)
lemma Rep.add (h : Rep a C F) (g : Rep a D G) : Rep a (fun t => C t+D t) (F+G) := fun x m => by simp only [Pi.add_apply, ← h x m, ← g x m, ev_ap, add_mul, sum_add_distrib]
lemma Rep.cm (h : Rep a C F) (c : ℝ) : Rep a (fun t => c*C t) (c • F) := fun x m => by simp [← h x m, ev_ap, mul_sum, mul_assoc]
lemma Rep.sum {n} {C : ℕ → ℕ → ℝ} {F : ℕ → Fn 3} (h : ∀ i < n, Rep a (C i) (F i)) : Rep a (fun t => ∑ i ∈ range n, C i t) fun x => ∑ i ∈ range n, F i x := fun x m => by
  --> ⊢ ev a (fun t => ∑ i ∈ range n, C i t) x = (fun x => ∑ i ∈ range n, F i x) x
  simp only [ev_ap, sum_mul]; rw [sum_comm]; /-> ⊢ ∑ y ∈ range n, ∑ x_1 ∈ range (ln a), C y x_1 * Mon (K a x_1) x = ∑ i ∈ range n, F i x -/ exact sum_congr rfl fun i g => (ev_ap ..).symm.trans (h i (mem_range.1 g) x m)
def ga (a b q c u w : ℕ) (C : ℕ → ℝ) (t : ℕ) := if Numerics.sc a b q c u w t < ln a then C (Numerics.sc a b q c u w t) else 0
def Mt (q c u w : ℕ) (k l : ℕ → ℕ) := (∀ f < 9, l f+2 = k (pf q f)+sft c u w f) ∧ l 9 = pp q (k 9)
lemma gather (h : ∀ s < ln a, C s = 0 ∨ cv a b q c u w s = 1) (M : ℕ → Fn 3) (e : ∀ s l, K a s 9 < 3 → Mt q c u w (K a s) l → ∀ x ∈ Om 3, Mon l x = M s x) :
    Rep b (ga a b q c u w C) fun x => ∑ s ∈ range (ln a), C s*M s x := fun x m => by
  --> ⊢ ev b (ga a b q c u w C) x = (fun x => ∑ s ∈ range (ln a), C s * M s x) x
  have A t (l : Numerics.sc a b q c u w t < ln a) : mt a b q c u w (Numerics.sc a b q c u w t) t = 0 ∧ tg a b q c u w (Numerics.sc a b q c u w t) = t := by
    unfold Numerics.sc at l ⊢; split_ifs at l ⊢ with g; /-> g : Numerics.mt a b q c u w (Numerics.sr a b q c u w t) t = 0 ∧ tg a b q c u w (Numerics.sr a b q c u w t) = t;  l : Numerics.sr a b q c u w t < ln a  ⊢ Numerics.mt a b q c u w (Numerics.sr a b q c u w t) t = 0 ∧ tg a b q c u w (Numerics.sr a b q c u w t) = t -/ exacts [g, absurd l (lt_irrefl _)]
  have B s (l : s ∈ range (ln a)) (n : C s ≠ 0) : tg a b q c u w s < ln b ∧ Numerics.sc a b q c u w (tg a b q c u w s) = s ∧ K a s 9 < 3 := by
    by_contra g; /-> g : ¬(tg a b q c u w s < ln b ∧ Numerics.sc a b q c u w (tg a b q c u w s) = s ∧ K a s 9 < 3)  ⊢ False -/ simpa [cv, if_neg g] using (h s (mem_range.1 l)).resolve_left n
  have V s (l : s ∈ range (ln a)) (n : C s ≠ 0) : C s*M s x = ga a b q c u w C (tg a b q c u w s)*Mon (K b (tg a b q c u w s)) x := by
    obtain ⟨-, p, r⟩ := B s l n
    --> p : Numerics.sc a b q c u w (tg a b q c u w s) = s;  r : K a s 9 < 3
    have := (A _ (p.trans_lt (mem_range.1 l))).1
    --> this : Numerics.mt a b q c u w (Numerics.sc a b q c u w (tg a b q c u w s)) (tg a b q c u w s) = 0
    rw [p] at this; /-> this : Numerics.mt a b q c u w s (tg a b q c u w s) = 0 -/ rw [ga, p, if_pos (mem_range.1 l), e s _ r (by simpa [Numerics.mt, Mt] using this) x m]
  rw [ev_ap]; symm
  --> ⊢ (fun x => ∑ s ∈ range (ln a), C s * M s x) x = ∑ t ∈ range (ln b), ga a b q c u w C t * Mon (K b t) x
  refine sum_bij_ne_zero (fun s _ _ => tg a b q c u w s) (fun s l n => mem_range.2 (B s l (left_ne_zero_of_mul n)).1)
    (fun s l n s' l' n' g => by rw [← (B s l (left_ne_zero_of_mul n)).2.1, g, (B s' l' (left_ne_zero_of_mul n')).2.1]) (fun t _ n => ?_) fun s l n => V s l (left_ne_zero_of_mul n)
  --> t : ℕ;  x✝ : t ∈ range (ln b);  n : ga a b q c u w C t * Mon (K b t) x ≠ 0
  --> ⊢ ∃ a_1, ∃ (_ : a_1 ∈ range (ln a)) (_ : C a_1 * M a_1 x ≠ 0), tg a b q c u w a_1 = t
  obtain ⟨l, z⟩ := ite_ne_right_iff.1 (left_ne_zero_of_mul n)
  --> l : Numerics.sc a b q c u w t < ln a;  z : C (Numerics.sc a b q c u w t) ≠ 0
  exact ⟨_, mem_range.2 l, by rwa [V _ (mem_range.2 l) z, (A t l).2], (A t l).2⟩
lemma Sc_sh (hq : q = 0 ∨ q = 4 ∨ q = 5) (m : Mt q c u w k l) (h : x ∈ Om 3) : Sc l x = Sh c x*(‖x 2‖^u*exp (-ex w*‖x 2‖))*Sc k x := by
  have p : ∀ f < 9, pf q f = f := by rcases hq with rfl|rfl|rfl <;> decide
  have m f (h : f < 9) := p f h ▸ m.1 f h
  --> m : ∀ f < 9, l f + 2 = k f + sft c u w f
  have z f (h : f < 9) : (l f-1:ℤ) = (k f-1)+(sft c u w f-2) := by have := m f h; /-> this : l f + 2 = k f + sft c u w f -/ omega
  have a : l 6 = k 6 := by simpa [sft] using m 6
  have b : l 7 = k 7 := by simpa [sft] using m 7
  have d : l 8 = k 8+w := by have := m 8; simp [sft] at this; /-> this : l 8 + 2 = k 8 + (2 + w) -/ omega
  six h; simp (disch := omega) only [Sc, Sh, pe, z, a, b, d, ex_a]; simp only [sft, neg_add, add_mul, exp_add, Nat.cast_add, add_sub_right_comm _ (_:ℤ) 2]
  --> left✝⁴ : 0 < ‖x 0‖;  left✝³ : 0 < ‖x 1‖;  left✝² : 0 < ‖x 2‖;  left✝¹ : 0 < ‖x 0 - x 1‖
  --> left✝ : 0 < ‖x 0 - x 2‖;  right✝ : 0 < ‖x 1 - x 2‖  ⊢ (long)
  simp (disch := positivity) only [zpow_add₀]; simp; ring
lemma Rep.sh (r : Rep a C F) (h : ∀ s < ln a, cv a b 0 c u w s = 1) : Rep b (ga a b 0 c u w C) fun x => Sh c x*(‖x 2‖^u*exp (-ex w*‖x 2‖))*F x :=
  (gather (fun s l => .inr (h s l)) (fun s x => Sh c x*(‖x 2‖^u*exp (-ex w*‖x 2‖))*Mon (K a s) x) fun s l p m x g => by
    --> ⊢ Mon l x = Sh c x * (‖x 2‖ ^ u * rexp (-ex w * ‖x 2‖)) * Mon (K a s) x
    rw [Mon, Mon, Sc_sh (.inl rfl) m g, m.2, (by decide : ∀ p < 3, pp 0 p = p) _ p]; ring).cg rfl fun x g => by rw [← r x g, ev_ap, mul_sum]; congr 1; ext; /-> ⊢ C x✝ * (Sh c x * (‖x 2‖ ^ u * rexp (-ex w * ‖x 2‖)) * Mon (K a x✝) x) = Sh c x * (‖x 2‖ ^ u * rexp (-ex w * ‖x 2‖)) * (C x✝ * Mon (K a x✝) x) -/ ring
lemma Rep.mu (r : Rep a C F) (h : ∀ s < ln a, cv a b 0 c 0 0 s = 1) : Rep b (ga a b 0 c 0 0 C) (Sh c*F) := (r.sh h).cg rfl (by simp [ex])
lemma Rep.pm (r : Rep a C F) (σ) (h : ∀ s < ln a, cv a b q 222222 0 0 s = 1) (e : q = 1 ∧ σ = s01 ∨ q = 2 ∧ σ = s02 ∨ q = 3 ∧ σ = s12 := by simp) : Rep b (ga a b q 222222 0 0 C) (pm σ F) :=
  (gather (fun s l => .inr (h s l)) (fun s x => Mon (K a s) (x ∘ σ)) fun s l p m x g => by
    --> ⊢ Mon l x = Mon (K a s) (x ∘ ⇑σ)
    have z f (h : f < 9) : l f = K a s (pf q f) := by have := m.1 f h; /-> this : l f + 2 = K a s (pf q f) + sft 222222 0 0 f -/ rwa [(by decide : ∀ f < 9, sft 222222 0 0 f = 2) f h, Nat.add_right_cancel_iff] at this
    simp (disch := omega) only [Mon, Sc, m.2, z]; generalize K a s 9 = n at p
    --> n : ℕ;  p : n < 3  ⊢ (long)
    rcases e with ⟨rfl, rfl⟩|⟨rfl, rfl⟩|⟨rfl, rfl⟩ <;> interval_cases n <;> pw [pp, pf] <;> ring).cg rfl fun x g => (ev_ap ..).symm.trans (r _ (om_p σ g))
lemma Rep.lap (r : Rep a C F) (h : ∀ o < 14, ∀ s < ln a, cv a b (lq o) (lc o) 0 0 s = 1 ∨ lv a o s = 0) (p : ∀ s < ln a, K a s 9 < 3) :
    Rep b (fun t => ∑ o ∈ range 14, ga a b (lq o) (lc o) 0 0 (fun s => lv a o s*C s) t) (lap 0 F) := by
  refine (Rep.sum fun o l => gather (fun s g => (h o l s g).symm.imp_left (mul_eq_zero_of_left · _))
    (fun s x => (if o < 12 then x (f3 (K a s 9)) 0 else x (f3 (o-11)) 0)*(Sh (lc o) x*Sc (K a s) x)) fun s k p m x g => ?_).cg rfl fun x g => ?_
  --> o : ℕ;  l : o < 14;  s : ℕ;  k : ℕ → ℕ;  p : K a s 9 < 3;  m : Mt (lq o) (lc o) 0 0 (K a s) k
  --> x : Cf 3;  g : x ∈ Om 3
  --> ⊢ Mon k x = (if o < 12 then (x (f3 (K a s 9))).ofLp 0 else (x (f3 (o - 11))).ofLp 0) * (Sh (lc o) x * Sc (K a s) x)
  · rw [Mon, Sc_sh (by unfold lq; split_ifs <;> omega) m g, m.2, (by decide : ∀ o < 14, ∀ p < 3, pp (lq o) p = if o < 12 then p else o-11) o l _ p]; /-> ⊢ (x (f3 (if o < 12 then K a s 9 else o - 11))).ofLp 0 * (Sh (lc o) x * (‖x 2‖ ^ 0 * rexp (-ex 0 * ‖x 2‖)) * Sc (K a s) x) = … -/ split_ifs <;> simp [ex]
  --> x : Cf 3;  g : x ∈ Om 3
  --> ⊢ ∑ i ∈ range 14, ∑ s ∈ range (ln a), lv a i s * C s * ((if i < 12 then (x (f3 (K a s 9))).ofLp 0 else (x (f3 (i - 11))).ofLp 0) * (Sh (lc i) x * Sc (K a s) x)) = Z.lap 0 F x
  have L {F : Fn 3} {M : ℕ → Fn 3} (s : ∀ t, Sm (Om 3) (M t)) (e : ∀ x ∈ Om 3, F x = ∑ t ∈ range (ln a), C t*M t x) d x (g : x ∈ Om 3) : dd d F x = ∑ t ∈ range (ln a), C t*dd d (M t) x :=
    (dd_congr (eventually_of_mem (omO.mem_nhds g) e)).trans (HD.eq (HasDerivAt.fun_sum fun t _ => ((s t).hd g d).cm (C t)))
  simp only [Z.lap, fun d => L (fun _ => (Mon_s _).dd omO d) (L (fun _ => Mon_s _) (fun x g => (r x g).symm.trans (ev_ap ..)) d) d x g]
  --> ⊢ ∑ x_1 ∈ range 14, ∑ x_2 ∈ range (ln a), lv a x_1 x_2 * C x_2 * ((if x_1 < 12 then (x (f3 (K a x_2 9))).ofLp 0 else (x (f3 (x_1 - 11))).ofLp 0) * (Sh (lc x_1) x * Sc (K a x_2) x)) = ∑ x_1, ∑ t ∈ range (ln a), C t * dd (dir 0 x_1) (dd (dir 0 x_1) (Mon (K a t))) x
  rw [sum_comm, sum_comm (s := univ)]; refine sum_congr rfl fun s l => ?_
  --> s : ℕ;  l : s ∈ range (ln a)
  --> ⊢ ∑ x_1 ∈ range 14, lv a x_1 s * C s * ((if x_1 < 12 then (x (f3 (K a s 9))).ofLp 0 else (x (f3 (x_1 - 11))).ofLp 0) * (Sh (lc x_1) x * Sc (K a s) x)) = ∑ x_1, C s * dd (dir 0 x_1) (dd (dir 0 x_1) (Mon (K a s))) x
  rw [← mul_sum, ← Z.lap, Mon_lap g, mul_sum]; congr 1; ext o
  --> o : ℕ
  --> ⊢ lv a o s * C s * ((if o < 12 then (x (f3 (K a s 9))).ofLp 0 else (x (f3 (o - 11))).ofLp 0) * (Sh (lc o) x * Sc (K a s) x)) = C s * (lw o (ex (K a s 6)) (↑(K a s 0) - 1) (↑(K a s 3) - 1) (↑(K a s 4) - 1) (if f3 (K a s 9) = 0 then 2 else 0) * ((if o < 12 then (x (f3 (K a s 9))).ofLp 0 else (x (f3 (o - 11))).ofLp 0) * (Sh (lc o) x * Sc (K a s) x)))
  simp only [(by decide : ∀ p < 3, (f3 p = 0 ↔ p = 0)) _ (p s (mem_range.1 l)), lv]; push_cast; /-> ⊢ lw o (ex (K a s 6)) (↑(K a s 0) - 1) (↑(K a s 3) - 1) (↑(K a s 4) - 1) (if K a s 9 = 0 then 2 else 0) * C s * … = C s * (lw o (ex (K a s 6)) (↑(K a s 0) - 1) (↑(K a s 3) - 1) (↑(K a s 4) - 1) (if K a s 9 = 0 then 2 else 0) * …) -/ ring
lemma Rep.res (r : Rep a C F) (h : ∀ s < ln a, (1-K a s 0)+(1-K a s 1)+(1-K a s 2)+(1-K a s 3)+(1-K a s 4)+(1-K a s 5) ≤ 2 ∧ EP (K a s)) : Res F := fun v n =>
  (integrable_finset_sum (range (ln a)) fun s l => (Mon_r (h s (mem_range.1 l)).1 (h s (mem_range.1 l)).2 n).const_mul (C s)).congr (omA.mono fun x g => by simp only [← r x g, ev_ap, sum_mul, mul_assoc])
def BS (a) := ∀ s < ln a, (∀ f < 6, 0 < K a s f) ∧ EP (K a s)
lemma BS.n (h : BS a) : Nice (ev a (bc a)) := .sum _ fun s l => (Mon_n (h s (mem_range.1 l)).1 (h s (mem_range.1 l)).2).smul _
lemma ev_vec (a C) : Vec (ev a C) := .sum _ fun _ => (Mon_vec _).smul _
def ev2 (a : ℕ) : Fn 2 := ∑ t ∈ range (ln a), bc a t • fun x : Cf 2 => ‖x 0‖^(K a t 0-1)*(‖x 1‖^(K a t 1-1)*ed 0 1 x^(K a t 3-1))*exp (∑ i, -![ex (K a t 6), ex (K a t 7)] i*‖x i‖)
lemma BS.v (h : BS a) : VN (ev2 a) := VN.sum _ fun s l => (VN.mk (((Tame.nm 0).pow _).mul (((Tame.nm 1).pow _).mul ((Tame.ed 0 1).pow _))) _ (fun i => by
  --> ⊢ 2e-2 ≤ ![ex (K a s 6), ex (K a s 7)] i
  have e := (h s (mem_range.1 l)).2; fin_cases i; exacts [ex_l e.1, ex_l e.2.1]) fun _ => rfl).smul _
lemma BS.cr (h : BS a) (c : ∀ s < ln a, K a s 2 = 1 ∧ K a s 4 = 1 ∧ K a s 5 = 1 ∧ K a s 8 = 752 ∧ K a s 9 = 2) : ev a (bc a) = tn (ev2 a) (pk 0) := by
  ext x; simp only [ev_ap, tn, ev2, Finset.sum_apply, sum_mul]; refine sum_congr rfl fun s l => ?_
  --> x : Cf 3;  s : ℕ;  l : s ∈ range (ln a)
  --> ⊢ bc a s * Mon (K a s) x = (bc a s • fun x => ‖x 0‖ ^ (K a s 0 - 1) * (‖x 1‖ ^ (K a s 1 - 1) * ed 0 1 x ^ (K a s 3 - 1)) * rexp (∑ i, -![ex (K a s 6), ex (K a s 7)] i * ‖x i‖)) ![x 0, x 1] * pk 0 ![x 2]
  rw [mem_range] at l
  --> l : s < ln a
  have h := (h s l).1
  --> h : ∀ f < 6, 0 < K a s f
  simp (disch := exact h _ (by omega)) only [Mon, Sc, pe, zp]; pw [c s l, pk, exp_add, show ex 752 = kap by simp [ex, kap]]; /-> ⊢ bc a s * ((x 2).ofLp 0 * (‖x 0‖ ^ (K a s 0 - 1) * rexp (-(ex (K a s 6) * ‖x 0‖)) * ‖x 0 - x 1‖ ^ (K a s 3 - 1) * (‖x 1‖ ^ (K a s 1 - 1) * rexp (-(ex (K a s 7) * ‖x 1‖)) * rexp (-(kap * ‖x 2‖))))) = bc a s * (‖x 0‖ ^ (K a s 0 - 1) * (‖x 1‖ ^ (K a s 1 - 1) * ‖x 0 - x 1‖ ^ (K a s 3 - 1)) * (rexp (-(ex (K a s 7) * ‖x 1‖)) * rexp (-(ex (K a s 6) * ‖x 0‖)))) * ((x 2).ofLp 0 * rexp (-(kap * ‖x 2‖))) -/ ring
def HC (F : Fn 3) (v : ℝ) := Integrable F ∧ ∫ x, F x = (4*π)^3*v
lemma H3.hc {F v} (h : H3 F v) : HC (fun x => F (x 0, x 1, x 2)) v := by
  have m := ((MeasurePreserving.id (volume : Measure Space)).prod (volume_preserving_finTwoArrow Space)).comp (volume_preserving_piFinSuccAbove (fun _ : Fin 3 => Space) 0)
  --> m : MeasurePreserving (Prod.map id ⇑MeasurableEquiv.finTwoArrow ∘ ⇑(MeasurableEquiv.piFinSuccAbove (fun x => Space) 0)) volume (volume.prod volume)
  exact ⟨m.integrable_comp_of_integrable h.1, (m.integral_comp ((MeasurableEquiv.piFinSuccAbove (fun _ : Fin 3 => Space) 0).trans ((MeasurableEquiv.refl _).prodCongr .finTwoArrow)).measurableEmbedding F).trans h.2⟩
lemma HC.cg {v} (h : HC F v) (e : ∀ x ∈ Om 3, F x = G x) : HC G v := ⟨h.1.congr (omA.mono e), (int_om e).symm.trans h.2⟩
lemma HC.t {H a b c} (f : HC F a) (g : HC G b) (h : HC H c) : HC (fun x => (F+G-H) x*0.5) ((a+b-c)*0.5) :=
  ⟨((f.1.add g.1).sub h.1).mul_const _, by rw [integral_mul_const, Pi.sub_def, integral_sub (f.1.add g.1) h.1, integral_add' f.1 g.1, f.2, g.2, h.2]; /-> ⊢ ((4 * π) ^ 3 * a + (4 * π) ^ 3 * b - (4 * π) ^ 3 * c) * 0.5 = (4 * π) ^ 3 * ((a + b - c) * 0.5) -/ ring⟩
lemma hdot {α β γ n i j k} (h : OKK α β γ (n+1) i j k) (a b) (p q : Fin 3) :
    HC (fun x => inner ℝ (x p) (x q)*(st α β γ a b i j k (x 0, x 1, x 2)*(‖x 1-x 2‖^2)^n)) (Numerics.dot p q α β γ a b n i j k) := by
  have I a b n' i' j' k' (g : n' ≤ n+1 ∧ i ≤ i' ∧ j ≤ j' ∧ k ≤ k') := (hI (x := α) (y := β) (z := γ) (n := n') (i := i') (j := j') (k := k') (by unfold OKK at *; omega) a b).hc
  --> I : ∀ (a b n' i' j' k' : ℕ), n' ≤ n + 1 ∧ i ≤ i' ∧ j ≤ j' ∧ k ≤ k' → HC (fun x => st α β γ a b i' j' k' (x 0, x 1, x 2) * (‖(x 0, x 1, x 2).2.1 - (x 0, x 1, x 2).2.2‖ ^ 2) ^ n') (mI α β γ a b n' i' j' k')
  simp only [real_inner_eq_norm_mul_self_add_norm_mul_self_sub_norm_sub_mul_self_div_two]
  --> ⊢ HC (fun x => (‖x p‖ * ‖x p‖ + ‖x q‖ * ‖x q‖ - ‖x p - x q‖ * ‖x p - x q‖) / 2 * …) …
  fin_cases p <;> fin_cases q <;> simp only [Numerics.dot, Nat.reduceAdd, Nat.reduceEqDiff, ↓reduceIte]
  --> ⊢ HC (fun x => (‖x ⟨0, ⋯⟩‖ * ‖x ⟨0, ⋯⟩‖ + ‖x ⟨0, ⋯⟩‖ * ‖x ⟨0, ⋯⟩‖ - ‖x ⟨0, ⋯⟩ - x ⟨0, ⋯⟩‖ * ‖x ⟨0, ⋯⟩ - x ⟨0, ⋯⟩‖) / 2 * …) (mI α β γ a b n (i + 2) j k)
  all_goals
    with_reducible first | refine (HC.t (I _ _ _ _ _ _ (by omega)) (I _ _ _ _ _ _ (by omega)) (I _ _ _ _ _ _ (by omega))).cg fun x g => ?_ | refine (I _ _ _ _ _ _ (by omega)).cg fun x g => ?_
    six g; simp (disch := positivity) only [Pi.add_apply, Pi.sub_apply, st, lg, pe, Nat.cast_add, add_sub_right_comm _ ((2:ℕ):ℤ), zpow_add₀, zpow_natCast]; pw []; ring
def ST (a) := ∀ s < ln a, Numerics.star a s = 1 ∧ K a s 5 < 30
def PO (a) := ∀ s < ln a, 0 < K a s 3 ∧ 0 < K a s 4
lemma hgr {s t} (ha : ST a) (hb : ST b) (po : PO a) (ls : s < ln a) (lt : t < ln b) : HC (fun x => Mon (K a s) x*Mon (K b t) x) (gr a s b t/3) := by
  have ha := ha s ls; have hb := hb t lt; have po := po s ls
  --> ha : Numerics.star a s = 1 ∧ K a s 5 < 30;  hb : Numerics.star b t = 1 ∧ K b t 5 < 30
  --> po : 0 < K a s 3 ∧ 0 < K a s 4
  simp only [Numerics.star, ite_eq_left_iff, zero_ne_one, imp_false, not_not] at ha hb
  --> ha : (K a s 5 % 2 = 1 ∧ 0 < K a s 0 + K a s 1 ∧ 0 < K a s 0 + K a s 2 ∧ 0 < K a s 1 + K a s 2 ∧ 0 < K a s 6 ∧ 0 < K a s 7 ∧ 0 < K a s 8) ∧ K a s 5 < 30
  --> hb : (K b t 5 % 2 = 1 ∧ 0 < K b t 0 + K b t 1 ∧ 0 < K b t 0 + K b t 2 ∧ 0 < K b t 1 + K b t 2 ∧ 0 < K b t 6 ∧ 0 < K b t 7 ∧ 0 < K b t 8) ∧ K b t 5 < 30
  simp only [gr, show ∀ a t f, Numerics.lf (Numerics.ls a+t) f = K a t f from fun _ _ _ => rfl]; generalize K a s = k, K b t = l at *
  --> k l : ℕ → ℕ;  po : 0 < k 3 ∧ 0 < k 4
  --> ha : (k 5 % 2 = 1 ∧ 0 < k 0 + k 1 ∧ 0 < k 0 + k 2 ∧ 0 < k 1 + k 2 ∧ 0 < k 6 ∧ 0 < k 7 ∧ 0 < k 8) ∧ k 5 < 30
  --> hb : (l 5 % 2 = 1 ∧ 0 < l 0 + l 1 ∧ 0 < l 0 + l 2 ∧ 0 < l 1 + l 2 ∧ 0 < l 6 ∧ 0 < l 7 ∧ 0 < l 8) ∧ l 5 < 30
  --> ⊢ HC (fun x => Mon k x * Mon l x) (Numerics.dot (k 9 % 3) (l 9 % 3) (k 6 + l 6) (k 7 + l 7) (k 8 + l 8) (k 3 + l 3 - 1) (k 4 + l 4 - 1) (k 5 / 2 + l 5 / 2) (k 0 + l 0) (k 1 + l 1) (k 2 + l 2) / 3)
  have H p q := (hdot (α := k 6+l 6) (β := k 7+l 7) (γ := k 8+l 8) (n := k 5/2+l 5/2) (i := k 0+l 0) (j := k 1+l 1) (k := k 2+l 2) (by unfold OKK; omega) (k 3+l 3-1) (k 4+l 4-1) p q).cg
    (G := fun x => inner ℝ (x p) (x q)*(Sc k x*Sc l x)) fun x g => by
    --> p q : Fin 3;  x : Cf 3;  g : x ∈ Om 3
    --> ⊢ inner ℝ (x p) (x q) * (st (k 6 + l 6) (k 7 + l 7) (k 8 + l 8) (k 3 + l 3 - 1) (k 4 + l 4 - 1) (k 0 + l 0) (k 1 + l 1) (k 2 + l 2) (x 0, x 1, x 2) * (‖x 1 - x 2‖ ^ 2) ^ (k 5 / 2 + l 5 / 2)) = inner ℝ (x p) (x q) * (Sc k x * Sc l x)
    six g; have e (m n : ℕ) : ((m+n:ℕ)-2:ℤ) = (m-1)+(n-1) := by omega
    --> left✝⁴ : 0 < ‖x 0‖;  left✝³ : 0 < ‖x 1‖;  left✝² : 0 < ‖x 2‖;  left✝¹ : 0 < ‖x 0 - x 1‖
    --> left✝ : 0 < ‖x 0 - x 2‖;  right✝ : 0 < ‖x 1 - x 2‖
    have f (m n : ℕ) (h : 0 < m) : ((m+n-1:ℕ)-1:ℤ) = (m-1)+(n-1) := by omega
    rw [← pow_mul, ← zpow_natCast, show ((2*(k 5/2+l 5/2):ℕ):ℤ) = (k 5-1)+(l 5-1) by omega]
    --> ⊢ inner ℝ (x p) (x q) * (… * ‖x 1 - x 2‖ ^ (↑(k 5) - 1 + (↑(l 5) - 1))) = …
    simp (disch := positivity) only [st, lg, Sc, e, f _ _ po.1, f _ _ po.2, pe_mul, zpow_add₀]; ring
  --> H : ∀ (p q : Fin 3), HC (fun x => inner ℝ (x p) (x q) * (Sc k x * Sc l x)) (Numerics.dot (↑p) (↑q) (k 6 + l 6) (k 7 + l 7) (k 8 + l 8) (k 3 + l 3 - 1) (k 4 + l 4 - 1) (k 5 / 2 + l 5 / 2) (k 0 + l 0) (k 1 + l 1) (k 2 + l 2))
  have I p q m : Integrable fun x : Cf 3 => x p m*x q m*(Sc k x*Sc l x) := ((H p p).1.add (H q q).1).mono' (Measurable.aestronglyMeasurable (.fun_mul (by fun_prop) ((Sc_m k).mul (Sc_m l)))) (.of_forall fun x => by
    --> p q m : Fin 3;  x : Cf 3
    --> ⊢ ‖(x p).ofLp m * (x q).ofLp m * (Sc k x * Sc l x)‖ ≤ ((fun x => inner ℝ (x p) (x p) * (Sc k x * Sc l x)) + fun x => inner ℝ (x q) (x q) * (Sc k x * Sc l x)) x
    simp only [Pi.add_apply, ← add_mul, real_inner_self_eq_norm_sq]
    --> ⊢ ‖(x p).ofLp m * (x q).ofLp m * (Sc k x * Sc l x)‖ ≤ (‖x p‖ ^ 2 + ‖x q‖ ^ 2) * (Sc k x * Sc l x)
    exact mle ((mle (co_le _ _) (co_le _ _)).trans (by nlinarith [sq_nonneg (‖x p‖-‖x q‖)])) (abs_of_nonneg (mul_nonneg (Sc0 ..) (Sc0 ..))).le)
  refine HC.cg ⟨I (f3 (k 9)) (f3 (l 9)) 0, ?_⟩ fun x _ => by simp only [Mon]; /-> x : Cf 3;  x✝ : x ∈ Om 3  ⊢ (x (f3 (k 9))).ofLp 0 * (x (f3 (l 9))).ofLp 0 * (Sc k x * Sc l x) = (x (f3 (k 9))).ofLp 0 * Sc k x * ((x (f3 (l 9))).ofLp 0 * Sc l x) -/ ring
  --> ⊢ ∫ (x : Cf 3), (x (f3 (k 9))).ofLp 0 * (x (f3 (l 9))).ofLp 0 * (Sc k x * Sc l x) = (4 * π) ^ 3 * …
  rw [isot _ _ _ (by simp [Sc_r]) (I _ _), (H _ _).2, mul_div_assoc]; /-> ⊢ (4 * π) ^ 3 * (Numerics.dot (↑(f3 (k 9))) (↑(f3 (l 9))) (k 6 + l 6) (k 7 + l 7) (k 8 + l 8) (k 3 + l 3 - 1) (k 4 + l 4 - 1) (k 5 / 2 + l 5 / 2) (k 0 + l 0) (k 1 + l 1) (k 2 + l 2) / 3) = … -/ rfl
def Gr {N} (F G : Fn N) (v : ℝ) := (Integrable fun x => F x*G x) ∧ ip F G = v
lemma Rep.gr (r : Rep a C F) (r' : Rep b D G) (ha : ST a) (hb : ST b) (po : PO a) : Gr F G ((4*π)^3/3*∑ s ∈ range (ln a), C s*∑ t ∈ range (ln b), D t*gr a s b t) := by
  have S {n} {f : ℕ → Fn 3} {v : ℕ → ℝ} (c : ℕ → ℝ) (h : ∀ i < n, HC (f i) (v i)) : HC (fun x => ∑ i ∈ range n, c i*f i x) (∑ i ∈ range n, c i*v i) := by
    have h i m := h i (mem_range.1 m)
    --> h : ∀ i ∈ range n, HC (f i) (v i)
    refine ⟨integrable_finset_sum _ fun i m => (h i m).1.const_mul _, ?_⟩
    --> ⊢ ∫ (x : Cf 3), (fun x => ∑ i ∈ range n, c i * f i x) x = (4 * π) ^ 3 * ∑ i ∈ range n, c i * v i
    rw [integral_finset_sum _ fun i m => (h i m).1.const_mul _, mul_sum]; /-> ⊢ ∑ i ∈ range n, ∫ (a : Cf 3), c i * f i a = ∑ i ∈ range n, (4 * π) ^ 3 * (c i * v i) -/ exact sum_congr rfl fun i m => by rw [integral_const_mul, (h i m).2]; /-> i : ℕ;  m : i ∈ range n  ⊢ c i * ((4 * π) ^ 3 * v i) = (4 * π) ^ 3 * (c i * v i) -/ ring
  have := (S C fun s ls => S D fun t lt => hgr ha hb po ls lt).cg (G := fun x => F x*G x) fun x g => by
    --> x : Cf 3;  g : x ∈ Om 3
    --> ⊢ ∑ i ∈ range (ln a), C i * ∑ i_1 ∈ range (ln b), D i_1 * (Mon (K a i) x * Mon (K b i_1) x) = F x * G x
    rw [← r x g, ← r' x g, ev_ap, ev_ap, sum_mul_sum]; simp only [mul_sum]; congr! 2; /-> a✝¹ : x✝¹ ∈ range (ln a);  a✝ : x✝ ∈ range (ln b)  ⊢ C x✝¹ * (D x✝ * (Mon (K a x✝¹) x * Mon (K b x✝) x)) = C x✝¹ * Mon (K a x✝¹) x * (D x✝ * Mon (K b x✝) x) -/ ring
  --> this : HC (fun x => F x * G x) (∑ i ∈ range (ln a), C i * ∑ i_1 ∈ range (ln b), D i_1 * (Numerics.gr a i b i_1 / 3))
  exact ⟨this.1, this.2.trans (by simp only [mul_sum]; congr! 2; /-> a✝¹ : x✝¹ ∈ range (ln a);  a✝ : x✝ ∈ range (ln b)  ⊢ (4 * π) ^ 3 * (C x✝¹ * (D x✝ * (Numerics.gr a x✝¹ b x✝ / 3))) = (4 * π) ^ 3 / 3 * (C x✝¹ * (D x✝ * Numerics.gr a x✝¹ b x✝)) -/ ring)⟩
lemma Gr.lf {X Y f v n} (h : Gr (tn X f) (tn Y f) v) (g : Gr (tn ss f) (tn ss f) n) (p : 0 < n) : Gr X Y (v/n) := by
  have e := g.2; rw [ip_tn, ss_n, one_mul] at e
  --> e : ip f f = n
  exact ⟨ig_l (tn_m .. ▸ h.1) (e.trans_ne p.ne'), by rw [← h.2, ip_tn, e]; /-> ⊢ ip X Y = ip X Y * n / n -/ fs⟩
lemma Gr.r {f g v} (h : Gr (tn ss f) (tn ss g) v) : Gr f g v := ⟨ig_r (tn_m .. ▸ h.1) (by rw [← ip, ss_n]; simp), by rw [← h.2, ip_tn, ss_n, one_mul]⟩
lemma Gr.n {N} {F : Fn N} {v} (h : Gr F F v) : nr F = √v := congrArg _ h.2
lemma Gr.le {N} {F : Fn N} {v} (h : Gr F F v) : Le F √v := ⟨h.1, h.n.le⟩
lemma Gr.g {N} {F : Fn N} {v i} (h : Gr F (lap i F) v) (n : Nice F) (r : Res (lap i F)) : gn i F = √(-v) := by rw [gn, sn, weak n n i r, ip_c, h.2]
end PartM
section PartG
open Numerics (K ln bc)
def g0 : Fn 1 := fun x => (∑ i ∈ range (Numerics.par 10), Numerics.fc i*(‖x 0‖^Numerics.fk i*exp (-Numerics.ex (Numerics.fd i)*‖x 0‖)))*pk 0 x
lemma tn_g (X x) : ∑ i ∈ range (Numerics.par 10), (Numerics.fc i • fun x => Sh 222222 x*(‖x 2‖^Numerics.fk i*exp (-Numerics.ex (Numerics.fd i)*‖x 2‖))*tn X (pk 0) x) x = tn X g0 x := by
  simp [Sh, tn, g0, mul_sum, sum_mul]; congr 1; ext; /-> x✝ : ℕ  ⊢ Numerics.fc x✝ * (‖x 2‖ ^ Numerics.fk x✝ * rexp (-(Numerics.ex (Numerics.fd x✝) * ‖x 2‖)) * (X ![x 0, x 1] * pk 0 ![x 2])) = X ![x 0, x 1] * (Numerics.fc x✝ * (‖x 2‖ ^ Numerics.fk x✝ * rexp (-(Numerics.ex (Numerics.fd x✝) * ‖x 2‖))) * pk 0 ![x 2]) -/ ring

-- Left out here: 24 repetitive declarations (fa0, fa1, fa2, …, fa23).
variable (H : Facts)
include H
lemma fa24 :   ((0 : ℝ) < Numerics.«np») := H.2.2.2.2.2.2.2.2.2.2.2.2.2.2.2.2.2.2.2.2.2.2.2.2.1

-- Left out here: 150 repetitive declarations (fa25, fa26, fa27, …, fa174).
lemma fa175 :   (∀ «s» : ℕ, «s» < (Numerics.«ln» (67 : ℕ)) → ((Numerics.«cv» (67 : ℕ) (68 : ℕ) (1 : ℕ) (222222 : ℕ) (0 : ℕ) (0 : ℕ) «s») = (1 : ℕ))) := H.2.2.2.2.2.2.2.2.2.2.2.2.2.2.2.2.2.2.2.2.2.2.2.2.2.2.2.2.2.2.2.2.2.2.2.2.2.2.2.2.2.2.2.2.2.2.2.2.2.2.2.2.2.2.2.2.2.2.2.2.2.2.2.2.2.2.2.2.2.2.2.2.2.2.2.2.2.2.2.2.2.2.2.2.2.2.2.2.2.2.2.2.2.2.2.2.2.2.2.2.2.2.2.2.2.2.2.2.2.2.2.2.2.2.2.2.2.2.2.2.2.2.2.2.2.2.2.2.2.2.2.2.2.2.2.2.2.2.2.2.2.2.2.2.2.2.2.2.2.2.2.2.2.2.2.2.2.2.2.2.2.2.2.2.2.2.2.2.2.2.2.2.2.2.2.1

-- Left out here: 149 repetitive declarations (fa176, fa177, fa178, …, fa324).
lemma bBb : BS 0 := (fa0 H)
def Bb := ev2 0
lemma eBb : ev 0 (bc 0) = tn Bb (pk 0) := (bBb H).cr (fa1 H)
lemma vBb : VN Bb := (bBb H).v
lemma nBb : Nice Bb := (vBb H).nice
lemma rBb : Rep 0 Numerics.CBb (tn Bb (pk 0)) := fun x _ => congrFun (eBb H) x
lemma bAa : BS 1 := (fa2 H)
def Aa := ev2 1
lemma eAa : ev 1 (bc 1) = tn Aa (pk 0) := (bAa H).cr (fa3 H)
lemma vAa : VN Aa := (bAa H).v
lemma nAa : Nice Aa := (vAa H).nice
lemma rAa : Rep 1 Numerics.CAa (tn Aa (pk 0)) := fun x _ => congrFun (eAa H) x
lemma bA0b : BS 2 := (fa4 H)
def A0b := ev2 2
lemma eA0b : ev 2 (bc 2) = tn A0b (pk 0) := (bA0b H).cr (fa5 H)
lemma vA0b : VN A0b := (bA0b H).v
lemma nA0b : Nice A0b := (vA0b H).nice
lemma rA0b : Rep 2 Numerics.CA0b (tn A0b (pk 0)) := fun x _ => congrFun (eA0b H) x
lemma bA1 : BS 3 := (fa6 H)
def A1 := ev2 3
lemma eA1 : ev 3 (bc 3) = tn A1 (pk 0) := (bA1 H).cr (fa7 H)
lemma vA1 : VN A1 := (bA1 H).v
lemma nA1 : Nice A1 := (vA1 H).nice
lemma rA1 : Rep 3 Numerics.CA1 (tn A1 (pk 0)) := fun x _ => congrFun (eA1 H) x
lemma bA2 : BS 4 := (fa8 H)
def A2 := ev2 4
lemma eA2 : ev 4 (bc 4) = tn A2 (pk 0) := (bA2 H).cr (fa9 H)
lemma vA2 : VN A2 := (bA2 H).v
lemma nA2 : Nice A2 := (vA2 H).nice
lemma rA2 : Rep 4 Numerics.CA2 (tn A2 (pk 0)) := fun x _ => congrFun (eA2 H) x
lemma bXA : BS 5 := (fa10 H)
def XA := ev 5 (bc 5)
lemma nXA : Nice XA := (bXA H).n
lemma rXA : Rep 5 Numerics.CXA (XA) := fun _ _ => rfl
lemma bXB : BS 6 := (fa11 H)
def XB := ev 6 (bc 6)
lemma nXB : Nice XB := (bXB H).n
lemma rXB : Rep 6 Numerics.CXB (XB) := fun _ _ => rfl
lemma bXC : BS 7 := (fa12 H)
def XC := ev 7 (bc 7)
lemma nXC : Nice XC := (bXC H).n
lemma rXC : Rep 7 Numerics.CXC (XC) := fun _ _ => rfl
lemma bXD : BS 8 := (fa13 H)
def XD := ev 8 (bc 8)
lemma nXD : Nice XD := (bXD H).n
lemma rXD : Rep 8 Numerics.CXD (XD) := fun _ _ => rfl
lemma bM1 : BS 9 := (fa14 H)
def M1 := ev 9 (bc 9)
lemma nM1 : Nice M1 := (bM1 H).n
lemma rM1 : Rep 9 Numerics.CM1 (M1) := fun _ _ => rfl
lemma bM2 : BS 10 := (fa15 H)
def M2 := ev 10 (bc 10)
lemma nM2 : Nice M2 := (bM2 H).n
lemma rM2 : Rep 10 Numerics.CM2 (M2) := fun _ _ => rfl
lemma bM3b : BS 11 := (fa16 H)
def M3b := ev 11 (bc 11)
lemma nM3b : Nice M3b := (bM3b H).n
lemma rM3b : Rep 11 Numerics.CM3b (M3b) := fun _ _ => rfl
lemma bM4 : BS 12 := (fa17 H)
def M4 := ev 12 (bc 12)
lemma nM4 : Nice M4 := (bM4 H).n
lemma rM4 : Rep 12 Numerics.CM4 (M4) := fun _ _ => rfl
lemma bY0 : BS 13 := (fa18 H)
def Y0 := ev 13 (bc 13)
lemma nY0 : Nice Y0 := (bY0 H).n
lemma rY0 : Rep 13 Numerics.CY0 (Y0) := fun _ _ => rfl
lemma bY1 : BS 14 := (fa19 H)
def Y1 := ev 14 (bc 14)
lemma nY1 : Nice Y1 := (bY1 H).n
lemma rY1 : Rep 14 Numerics.CY1 (Y1) := fun _ _ => rfl
lemma bY2 : BS 15 := (fa20 H)
def Y2 := ev 15 (bc 15)
lemma nY2 : Nice Y2 := (bY2 H).n
lemma rY2 : Rep 15 Numerics.CY2 (Y2) := fun _ _ => rfl
lemma rS : Rep 16 Numerics.CS (tn ss (pk 0)) := fun x _ => by
  --> ⊢ ev 16 Numerics.CS x = tn ss (pk 0) x
  have h := (fa21 H); simp only [ev_ap, h.1, sum_range_one, Mon, Sc, h]; pw [pe, Numerics.CS, ss, es, pk, kap, Numerics.ex]; /-> h : ln 16 = 1 ∧ K 16 0 0 = 1 ∧ K 16 0 1 = 1 ∧ K 16 0 2 = 1 ∧ K 16 0 3 = 1 ∧ K 16 0 4 = 1 ∧ K 16 0 5 = 1 ∧ K 16 0 6 = 21168 ∧ K 16 0 7 = 21168 ∧ K 16 0 8 = 752 ∧ K 16 0 9 = 2  ⊢ π⁻¹ * ((x 2).ofLp 0 * (rexp (-‖x 0‖) * (rexp (-‖x 1‖) * rexp (-(752 / 21168 * ‖x 2‖))))) = rexp (-‖x 0‖) * rexp (-‖x 1‖) / π * ((x 2).ofLp 0 * rexp (-(752 / 21168 * ‖x 2‖))) -/ ring
lemma Gnp : Gr (tn ss (pk 0)) (tn ss (pk 0)) Numerics.np := (rS H).gr (rS H) (fa22 H) (fa22 H) (fa23 H)
lemma hnp : 0 < Numerics.np := (fa24 H)
lemma rBs : Rep 17 Numerics.CBs (tn (Bb+pm sw Bb) (pk 0)) := ((((rBb H).mu (fa25 H)).cm (1)).add (((rBb H).pm s01 (fa26 H)).cm (1))).cg (by funext t; rw [Numerics.CBs]; simp only [ga]) fun x g => by
  --> ⊢ (1 • (Sh 222222 * tn Bb (pk 0)) + 1 • pm s01 (tn Bb (pk 0))) x = tn (Bb + pm sw Bb) (pk 0) x
  six g; simp only [Pi.add_apply, Pi.smul_apply, Pi.mul_apply, pm]; pw [Sh, zpow_ofNat]; /-> left✝⁴ : 0 < ‖x 0‖;  left✝³ : 0 < ‖x 1‖;  left✝² : 0 < ‖x 2‖;  left✝¹ : 0 < ‖x 0 - x 1‖;  left✝ : 0 < ‖x 0 - x 2‖;  right✝ : 0 < ‖x 1 - x 2‖  ⊢ Bb ![x 0, x 1] * pk 0 ![x 2] + Bb ![x 1, x 0] * pk 0 ![x 2] = (Bb ![x 0, x 1] + Bb ![x 1, x 0]) * pk 0 ![x 2] -/ fs
lemma Gov : Gr (ss) ((Bb+pm sw Bb)) Numerics.ov := ((rS H).gr (rBs H) (fa22 H) (fa27 H) (fa23 H)).lf (Gnp H) (fa24 H)
def P0 : Fn 2 := (1/Numerics.ov) • (Bb+pm sw Bb)
lemma rP : Rep 18 Numerics.CP (tn (P0) (pk 0)) := (((rBs H).mu (fa28 H)).cm (1/Numerics.ov)).cg (by funext t; rw [Numerics.CP]; simp only [ga]) fun x g => by
  --> ⊢ ((1 / Numerics.ov) • (Sh 222222 * tn (Bb + pm sw Bb) (pk 0))) x = tn P0 (pk 0) x
  six g; simp only [Pi.add_apply, Pi.smul_apply, Pi.mul_apply, pm]; pw [Sh, zpow_ofNat, P0]; /-> left✝⁴ : 0 < ‖x 0‖;  left✝³ : 0 < ‖x 1‖;  left✝² : 0 < ‖x 2‖;  left✝¹ : 0 < ‖x 0 - x 1‖;  left✝ : 0 < ‖x 0 - x 2‖;  right✝ : 0 < ‖x 1 - x 2‖  ⊢ Numerics.ov⁻¹ * ((Bb ![x 0, x 1] + Bb ![x 1, x 0]) * pk 0 ![x 2]) = Numerics.ov⁻¹ * (Bb ![x 0, x 1] + Bb ![x 1, x 0]) * pk 0 ![x 2] -/ fs
lemma rPl0 : Rep 19 Numerics.CPl0 (tn (lap 0 (P0)) (pk 0)) := ((rP H).lap (fa29 H) (fa30 H)).cg rfl fun x _ => by rw [lt0]
lemma sPl0 : Res (tn (lap 0 (P0)) (pk 0)) := (rPl0 H).res (fa31 H)
lemma GkP : Gr ((P0)) ((lap 0 (P0))) Numerics.kP := ((rP H).gr (rPl0 H) (fa32 H) (fa33 H) (fa34 H)).lf (Gnp H) (fa24 H)
lemma GnP : Gr ((P0)) ((P0)) Numerics.nP := ((rP H).gr (rP H) (fa32 H) (fa32 H) (fa34 H)).lf (Gnp H) (fa24 H)
lemma rPl1a : Rep 20 Numerics.CPl1a (pm s01 (tn (P0) (pk 0))) := ((rP H).pm s01 (fa35 H)).cg rfl fun x _ => rfl
lemma rPl1b : Rep 21 Numerics.CPl1b (lap 0 (pm s01 (tn (P0) (pk 0)))) := ((rPl1a H).lap (fa36 H) (fa37 H)).cg rfl fun x _ => rfl
lemma rPl1 : Rep 22 Numerics.CPl1 (tn (lap 1 P0) (pk 0)) := ((rPl1b H).pm s01 (fa38 H)).cg rfl fun x _ => by rw [lap1, lt1]
lemma sPl1 : Res (tn (lap 1 P0) (pk 0)) := (rPl1 H).res (fa39 H)
lemma rHP : Rep 23 Numerics.CHP (tn (hP P0) (pk 0)) := (((((((rPl0 H).mu (fa40 H)).cm (-1/2)).add (((rPl1 H).mu (fa41 H)).cm (-1/2))).add (((rP H).mu (fa42 H)).cm (1/49))).add (((rP H).mu (fa43 H)).cm (-1))).add (((rP H).mu (fa44 H)).cm (-1))).cg (by funext t; rw [Numerics.CHP]; simp only [ga]) fun x g => by
  --> ⊢ ((-1 / 2) • (Sh 222222 * tn (lap 0 P0) (pk 0)) + (-1 / 2) • (Sh 222222 * tn (lap 1 P0) (pk 0)) + (1 / 49) • (Sh 222122 * tn P0 (pk 0)) + -1 • (Sh 122222 * tn P0 (pk 0)) + -1 • (Sh 212222 * tn P0 (pk 0))) x = tn (hP P0) (pk 0) x
  six g; simp only [Pi.add_apply, Pi.smul_apply, Pi.mul_apply, pm]; pw [Sh, zpow_ofNat, hP]; fs
lemma GEc : Gr (ss) ((hP P0)) Numerics.Ec := ((rS H).gr (rHP H) (fa22 H) (fa45 H) (fa23 H)).lf (Gnp H) (fa24 H)
def rho : Fn 2 := hP P0-Numerics.Ec • P0
lemma rQ : Rep 24 Numerics.CQ (tn (rho) (pk 0)) := ((((rHP H).mu (fa46 H)).cm (1)).add (((rP H).mu (fa47 H)).cm (-Numerics.Ec))).cg (by funext t; rw [Numerics.CQ]; simp only [ga]) fun x g => by
  --> ⊢ (1 • (Sh 222222 * tn (hP P0) (pk 0)) + -Numerics.Ec • (Sh 222222 * tn P0 (pk 0))) x = tn rho (pk 0) x
  six g; simp only [Pi.add_apply, Pi.smul_apply, Pi.mul_apply, pm]; pw [Sh, zpow_ofNat, rho]; /-> left✝⁴ : 0 < ‖x 0‖;  left✝³ : 0 < ‖x 1‖;  left✝² : 0 < ‖x 2‖;  left✝¹ : 0 < ‖x 0 - x 1‖;  left✝ : 0 < ‖x 0 - x 2‖;  right✝ : 0 < ‖x 1 - x 2‖  ⊢ hP P0 ![x 0, x 1] * pk 0 ![x 2] + -(Numerics.Ec * (P0 ![x 0, x 1] * pk 0 ![x 2])) = (hP P0 ![x 0, x 1] - Numerics.Ec * P0 ![x 0, x 1]) * pk 0 ![x 2] -/ fs
lemma Grc : Gr ((P0)) ((rho)) Numerics.rc := ((rP H).gr (rQ H) (fa32 H) (fa48 H) (fa34 H)).lf (Gnp H) (fa24 H)
lemma rQw : Rep 25 Numerics.CQw (tn (ed 0 1*rho) (pk 0)) := (((rQ H).mu (fa49 H)).cm (1)).cg (by funext t; rw [Numerics.CQw]; simp only [ga]) fun x g => by
  --> ⊢ (1 • (Sh 222322 * tn rho (pk 0))) x = tn (ed 0 1 * rho) (pk 0) x
  six g; simp only [Pi.add_apply, Pi.smul_apply, Pi.mul_apply, pm]; pw [Sh, zpow_ofNat]; /-> left✝⁴ : 0 < ‖x 0‖;  left✝³ : 0 < ‖x 1‖;  left✝² : 0 < ‖x 2‖;  left✝¹ : 0 < ‖x 0 - x 1‖;  left✝ : 0 < ‖x 0 - x 2‖;  right✝ : 0 < ‖x 1 - x 2‖  ⊢ ‖x 0 - x 1‖ * (rho ![x 0, x 1] * pk 0 ![x 2]) = ‖x 0 - x 1‖ * rho ![x 0, x 1] * pk 0 ![x 2] -/ fs
lemma GnQw : Gr ((ed 0 1*rho)) ((ed 0 1*rho)) Numerics.nQw := ((rQw H).gr (rQw H) (fa50 H) (fa50 H) (fa51 H)).lf (Gnp H) (fa24 H)
lemma rQ0 : Rep 26 Numerics.CQ0 (tn (rn 0*(ed 0 1*rho)) (pk 0)) := (((rQw H).mu (fa52 H)).cm (1)).cg (by funext t; rw [Numerics.CQ0]; simp only [ga]) fun x g => by
  --> ⊢ (1 • (Sh 322222 * tn (ed 0 1 * rho) (pk 0))) x = tn (rn 0 * (ed 0 1 * rho)) (pk 0) x
  six g; simp only [Pi.add_apply, Pi.smul_apply, Pi.mul_apply, pm]; pw [Sh, zpow_ofNat, rn]; /-> left✝⁴ : 0 < ‖x 0‖;  left✝³ : 0 < ‖x 1‖;  left✝² : 0 < ‖x 2‖;  left✝¹ : 0 < ‖x 0 - x 1‖;  left✝ : 0 < ‖x 0 - x 2‖;  right✝ : 0 < ‖x 1 - x 2‖  ⊢ ‖x 0‖ * (‖x 0 - x 1‖ * rho ![x 0, x 1] * pk 0 ![x 2]) = ‖x 0‖ * (‖x 0 - x 1‖ * rho ![x 0, x 1]) * pk 0 ![x 2] -/ fs
lemma GnQ0 : Gr ((rn 0*(ed 0 1*rho))) ((rn 0*(ed 0 1*rho))) Numerics.nQ0 := ((rQ0 H).gr (rQ0 H) (fa53 H) (fa53 H) (fa54 H)).lf (Gnp H) (fa24 H)
lemma rQ1 : Rep 27 Numerics.CQ1 (tn (rn 1*(ed 0 1*rho)) (pk 0)) := …  -- left out, as it's much like another proof
lemma GnQ1 : Gr ((rn 1*(ed 0 1*rho))) ((rn 1*(ed 0 1*rho))) Numerics.nQ1 := ((rQ1 H).gr (rQ1 H) (fa56 H) (fa56 H) (fa57 H)).lf (Gnp H) (fa24 H)
lemma rc : Rep 28 Numerics.Cc (tn (P0-ss) (pk 0)) := ((((rP H).mu (fa58 H)).cm (1)).add (((rS H).mu (fa59 H)).cm (-1))).cg (by funext t; rw [Numerics.Cc]; simp only [ga]) fun x g => by
  --> ⊢ (1 • (Sh 222222 * tn P0 (pk 0)) + -1 • (Sh 222222 * tn ss (pk 0))) x = tn (P0 - ss) (pk 0) x
  six g; simp only [Pi.add_apply, Pi.smul_apply, Pi.mul_apply, pm]; pw [Sh, zpow_ofNat]; /-> left✝⁴ : 0 < ‖x 0‖;  left✝³ : 0 < ‖x 1‖;  left✝² : 0 < ‖x 2‖;  left✝¹ : 0 < ‖x 0 - x 1‖;  left✝ : 0 < ‖x 0 - x 2‖;  right✝ : 0 < ‖x 1 - x 2‖  ⊢ P0 ![x 0, x 1] * pk 0 ![x 2] + -(ss ![x 0, x 1] * pk 0 ![x 2]) = (P0 ![x 0, x 1] - ss ![x 0, x 1]) * pk 0 ![x 2] -/ fs
lemma Gnc : Gr ((P0-ss)) ((P0-ss)) Numerics.nc := ((rc H).gr (rc H) (fa60 H) (fa60 H) (fa61 H)).lf (Gnp H) (fa24 H)
lemma rcl0 : Rep 29 Numerics.Ccl0 (tn (lap 0 (P0-ss)) (pk 0)) := ((rc H).lap (fa62 H) (fa63 H)).cg rfl fun x _ => by rw [lt0]
lemma scl0 : Res (tn (lap 0 (P0-ss)) (pk 0)) := (rcl0 H).res (fa64 H)
lemma Gkc : Gr ((P0-ss)) ((lap 0 (P0-ss))) Numerics.kc := ((rc H).gr (rcl0 H) (fa60 H) (fa65 H) (fa61 H)).lf (Gnp H) (fa24 H)
lemma rPa : Rep 30 Numerics.CPa (tn (rn 0*P0) (pk 0)) := (((rP H).mu (fa66 H)).cm (1)).cg (by funext t; rw [Numerics.CPa]; simp only [ga]) fun x g => by
  --> ⊢ (1 • (Sh 322222 * tn P0 (pk 0))) x = tn (rn 0 * P0) (pk 0) x
  six g; simp only [Pi.add_apply, Pi.smul_apply, Pi.mul_apply, pm]; pw [Sh, zpow_ofNat, rn]; /-> left✝⁴ : 0 < ‖x 0‖;  left✝³ : 0 < ‖x 1‖;  left✝² : 0 < ‖x 2‖;  left✝¹ : 0 < ‖x 0 - x 1‖;  left✝ : 0 < ‖x 0 - x 2‖;  right✝ : 0 < ‖x 1 - x 2‖  ⊢ ‖x 0‖ * (P0 ![x 0, x 1] * pk 0 ![x 2]) = ‖x 0‖ * P0 ![x 0, x 1] * pk 0 ![x 2] -/ fs
lemma GnPa : Gr ((rn 0*P0)) ((rn 0*P0)) Numerics.nPa := ((rPa H).gr (rPa H) (fa67 H) (fa67 H) (fa68 H)).lf (Gnp H) (fa24 H)
lemma rPal0 : Rep 31 Numerics.CPal0 (tn (lap 0 (rn 0*P0)) (pk 0)) := ((rPa H).lap (fa69 H) (fa70 H)).cg rfl fun x _ => by rw [lt0]
lemma sPal0 : Res (tn (lap 0 (rn 0*P0)) (pk 0)) := (rPal0 H).res (fa71 H)
lemma GkPa : Gr ((rn 0*P0)) ((lap 0 (rn 0*P0))) Numerics.kPa := ((rPa H).gr (rPal0 H) (fa67 H) (fa72 H) (fa68 H)).lf (Gnp H) (fa24 H)
lemma rPb0 : Rep 32 Numerics.CPb0 (tn (rn 0*(rn 0*P0)) (pk 0)) := (((rPa H).mu (fa73 H)).cm (1)).cg (by funext t; rw [Numerics.CPb0]; simp only [ga]) fun x g => by
  --> ⊢ (1 • (Sh 322222 * tn (rn 0 * P0) (pk 0))) x = tn (rn 0 * (rn 0 * P0)) (pk 0) x
  six g; simp only [Pi.add_apply, Pi.smul_apply, Pi.mul_apply, pm]; pw [Sh, zpow_ofNat, rn]; /-> left✝⁴ : 0 < ‖x 0‖;  left✝³ : 0 < ‖x 1‖;  left✝² : 0 < ‖x 2‖;  left✝¹ : 0 < ‖x 0 - x 1‖;  left✝ : 0 < ‖x 0 - x 2‖;  right✝ : 0 < ‖x 1 - x 2‖  ⊢ ‖x 0‖ * (‖x 0‖ * P0 ![x 0, x 1] * pk 0 ![x 2]) = ‖x 0‖ * (‖x 0‖ * P0 ![x 0, x 1]) * pk 0 ![x 2] -/ fs
lemma rPb0l0 : Rep 33 Numerics.CPb0l0 (tn (lap 0 (rn 0*(rn 0*P0))) (pk 0)) := ((rPb0 H).lap (fa74 H) (fa75 H)).cg rfl fun x _ => by rw [lt0]
lemma sPb0l0 : Res (tn (lap 0 (rn 0*(rn 0*P0))) (pk 0)) := (rPb0l0 H).res (fa76 H)
lemma GkPb0 : Gr ((rn 0*(rn 0*P0))) ((lap 0 (rn 0*(rn 0*P0)))) Numerics.kPb0 := ((rPb0 H).gr (rPb0l0 H) (fa77 H) (fa78 H) (fa79 H)).lf (Gnp H) (fa24 H)
lemma rPb1 : Rep 34 Numerics.CPb1 (tn (rn 1*(rn 0*P0)) (pk 0)) := …  -- left out, as it's much like another proof
lemma rPb1l0 : Rep 35 Numerics.CPb1l0 (tn (lap 0 (rn 1*(rn 0*P0))) (pk 0)) := ((rPb1 H).lap (fa81 H) (fa82 H)).cg rfl fun x _ => by rw [lt0]
lemma sPb1l0 : Res (tn (lap 0 (rn 1*(rn 0*P0))) (pk 0)) := (rPb1l0 H).res (fa83 H)
lemma GkPb1 : Gr ((rn 1*(rn 0*P0))) ((lap 0 (rn 1*(rn 0*P0)))) Numerics.kPb1 := ((rPb1 H).gr (rPb1l0 H) (fa84 H) (fa85 H) (fa86 H)).lf (Gnp H) (fa24 H)
def A0 : Fn 2 := A0b+pm sw A0b
lemma rA0 : Rep 36 Numerics.CA0 (tn (A0) (pk 0)) := ((((rA0b H).mu (fa87 H)).cm (1)).add (((rA0b H).pm s01 (fa88 H)).cm (1))).cg (by funext t; rw [Numerics.CA0]; simp only [ga]) fun x g => by
  --> ⊢ (1 • (Sh 222222 * tn A0b (pk 0)) + 1 • pm s01 (tn A0b (pk 0))) x = tn A0 (pk 0) x
  six g; simp only [Pi.add_apply, Pi.smul_apply, Pi.mul_apply, pm]; pw [Sh, zpow_ofNat, A0]; /-> left✝⁴ : 0 < ‖x 0‖;  left✝³ : 0 < ‖x 1‖;  left✝² : 0 < ‖x 2‖;  left✝¹ : 0 < ‖x 0 - x 1‖;  left✝ : 0 < ‖x 0 - x 2‖;  right✝ : 0 < ‖x 1 - x 2‖  ⊢ A0b ![x 0, x 1] * pk 0 ![x 2] + A0b ![x 1, x 0] * pk 0 ![x 2] = (A0b ![x 0, x 1] + A0b ![x 1, x 0]) * pk 0 ![x 2] -/ fs
lemma rD0 : Rep 37 Numerics.CD0 (tn (P0-A0) (pk 0)) := ((((rP H).mu (fa89 H)).cm (1)).add (((rA0 H).mu (fa90 H)).cm (-1))).cg (by funext t; rw [Numerics.CD0]; simp only [ga]) fun x g => by
  --> ⊢ (1 • (Sh 222222 * tn P0 (pk 0)) + -1 • (Sh 222222 * tn A0 (pk 0))) x = tn (P0 - A0) (pk 0) x
  six g; simp only [Pi.add_apply, Pi.smul_apply, Pi.mul_apply, pm]; pw [Sh, zpow_ofNat]; /-> left✝⁴ : 0 < ‖x 0‖;  left✝³ : 0 < ‖x 1‖;  left✝² : 0 < ‖x 2‖;  left✝¹ : 0 < ‖x 0 - x 1‖;  left✝ : 0 < ‖x 0 - x 2‖;  right✝ : 0 < ‖x 1 - x 2‖  ⊢ P0 ![x 0, x 1] * pk 0 ![x 2] + -(A0 ![x 0, x 1] * pk 0 ![x 2]) = (P0 ![x 0, x 1] - A0 ![x 0, x 1]) * pk 0 ![x 2] -/ fs
lemma rD1 : Rep 38 Numerics.CD1 (tn (P0-A1) (pk 0)) := …  -- left out, as it's much like another proof
lemma rD2 : Rep 39 Numerics.CD2 (tn (P0-A2) (pk 0)) := …  -- left out, as it's much like another proof
lemma rDa : Rep 40 Numerics.CDa (tn (P0-Aa) (pk 0)) := ((((rP H).mu (fa95 H)).cm (1)).add (((rAa H).mu (fa96 H)).cm (-1))).cg (by funext t; rw [Numerics.CDa]; simp only [ga]) fun x g => by
  --> ⊢ (1 • (Sh 222222 * tn P0 (pk 0)) + -1 • (Sh 222222 * tn Aa (pk 0))) x = tn (P0 - Aa) (pk 0) x
  six g; simp only [Pi.add_apply, Pi.smul_apply, Pi.mul_apply, pm]; pw [Sh, zpow_ofNat]; /-> left✝⁴ : 0 < ‖x 0‖;  left✝³ : 0 < ‖x 1‖;  left✝² : 0 < ‖x 2‖;  left✝¹ : 0 < ‖x 0 - x 1‖;  left✝ : 0 < ‖x 0 - x 2‖;  right✝ : 0 < ‖x 1 - x 2‖  ⊢ P0 ![x 0, x 1] * pk 0 ![x 2] + -(Aa ![x 0, x 1] * pk 0 ![x 2]) = (P0 ![x 0, x 1] - Aa ![x 0, x 1]) * pk 0 ![x 2] -/ fs
lemma rD0l0 : Rep 41 Numerics.CD0l0 (tn (lap 0 (P0-A0)) (pk 0)) := ((rD0 H).lap (fa97 H) (fa98 H)).cg rfl fun x _ => by rw [lt0]
lemma sD0l0 : Res (tn (lap 0 (P0-A0)) (pk 0)) := (rD0l0 H).res (fa99 H)
lemma GkD0 : Gr ((P0-A0)) ((lap 0 (P0-A0))) Numerics.kD0 := ((rD0 H).gr (rD0l0 H) (fa100 H) (fa101 H) (fa102 H)).lf (Gnp H) (fa24 H)
lemma rD1l0 : Rep 42 Numerics.CD1l0 (tn (lap 0 (P0-A1)) (pk 0)) := ((rD1 H).lap (fa103 H) (fa104 H)).cg rfl fun x _ => by rw [lt0]
lemma sD1l0 : Res (tn (lap 0 (P0-A1)) (pk 0)) := (rD1l0 H).res (fa105 H)
lemma GkD1 : Gr ((P0-A1)) ((lap 0 (P0-A1))) Numerics.kD1 := ((rD1 H).gr (rD1l0 H) (fa106 H) (fa107 H) (fa108 H)).lf (Gnp H) (fa24 H)
lemma GnD1 : Gr ((P0-A1)) ((P0-A1)) Numerics.nD1 := ((rD1 H).gr (rD1 H) (fa106 H) (fa106 H) (fa108 H)).lf (Gnp H) (fa24 H)
lemma GnD2 : Gr ((P0-A2)) ((P0-A2)) Numerics.nD2 := ((rD2 H).gr (rD2 H) (fa109 H) (fa109 H) (fa110 H)).lf (Gnp H) (fa24 H)
lemma rDu : Rep 43 Numerics.CDu (tn (w1*(P0-Aa)) (pk 0)) := (((((rDa H).mu (fa111 H)).cm (3)).add (((rDa H).mu (fa112 H)).cm (1))).add (((rDa H).mu (fa113 H)).cm (1))).cg (by funext t; rw [Numerics.CDu]; simp only [ga]) fun x g => by
  --> ⊢ (3 • (Sh 222322 * tn (P0 - Aa) (pk 0)) + 1 • (Sh 322322 * tn (P0 - Aa) (pk 0)) + 1 • (Sh 232322 * tn (P0 - Aa) (pk 0))) x = tn (w1 * (P0 - Aa)) (pk 0) x
  six g; simp only [Pi.add_apply, Pi.smul_apply, Pi.mul_apply, pm]; pw [Sh, zpow_ofNat, w1]; fs
lemma GnDu : Gr ((w1*(P0-Aa))) ((w1*(P0-Aa))) Numerics.nDu := ((rDu H).gr (rDu H) (fa114 H) (fa114 H) (fa115 H)).lf (Gnp H) (fa24 H)
lemma rDv : Rep 44 Numerics.CDv (tn (w2*(P0-Aa)) (pk 0)) := …  -- left out, as it's much like another proof
lemma GnDv : Gr ((w2*(P0-Aa))) ((w2*(P0-Aa))) Numerics.nDv := ((rDv H).gr (rDv H) (fa119 H) (fa119 H) (fa120 H)).lf (Gnp H) (fa24 H)
lemma rF : Rep 45 Numerics.CF (tn ss g0) := (Rep.sum fun o l => ((rS H).sh ((fa121 H) o l)).cm (Numerics.fc o)).cg rfl fun x _ => tn_g ..
lemma GnF : Gr (g0) (g0) Numerics.nF := ((rF H).gr (rF H) (fa122 H) (fa122 H) (fa123 H)).r
lemma rFl2a : Rep 46 Numerics.CFl2a (pm s02 (tn ss g0)) := ((rF H).pm s02 (fa124 H)).cg rfl fun x _ => rfl
lemma rFl2b : Rep 47 Numerics.CFl2b (lap 0 (pm s02 (tn ss g0))) := ((rFl2a H).lap (fa125 H) (fa126 H)).cg rfl fun x _ => rfl
lemma rFl2 : Rep 48 Numerics.CFl2 (tn ss (lap 0 g0)) := ((rFl2b H).pm s02 (fa127 H)).cg rfl fun x _ => by rw [lap2, lt2]
lemma sFl2 : Res (tn ss (lap 0 g0)) := (rFl2 H).res (fa128 H)
lemma GkF : Gr (g0) ((lap 0 g0)) Numerics.kF := ((rF H).gr (rFl2 H) (fa122 H) (fa129 H) (fa123 H)).r
lemma rFm : Rep 49 Numerics.CFm (tn ss (iv 0 0*g0)) := (((rF H).mu (fa130 H)).cm (1)).cg (by funext t; rw [Numerics.CFm]; simp only [ga]) fun x g => by
  --> ⊢ (1 • (Sh 221222 * tn ss g0)) x = tn ss (iv 0 0 * g0) x
  six g; simp only [Pi.add_apply, Pi.smul_apply, Pi.mul_apply, pm]; pw [Sh, zpow_ofNat]; /-> left✝⁴ : 0 < ‖x 0‖;  left✝³ : 0 < ‖x 1‖;  left✝² : 0 < ‖x 2‖;  left✝¹ : 0 < ‖x 0 - x 1‖;  left✝ : 0 < ‖x 0 - x 2‖;  right✝ : 0 < ‖x 1 - x 2‖  ⊢ ‖x 2‖⁻¹ * (ss ![x 0, x 1] * g0 ![x 2]) = ss ![x 0, x 1] * (‖x 2‖⁻¹ * g0 ![x 2]) -/ fs
lemma GnFm : Gr ((iv 0 0*g0)) ((iv 0 0*g0)) Numerics.nFm := ((rFm H).gr (rFm H) (fa131 H) (fa131 H) (fa132 H)).r
lemma rFh : Rep 50 Numerics.CFh (tn ss (hg Numerics.eps g0)) := (((((rFl2 H).mu (fa133 H)).cm (-1/2)).add (((rF H).mu (fa134 H)).cm (-47/49))).add (((rF H).mu (fa135 H)).cm (-Numerics.eps))).cg (by funext t; rw [Numerics.CFh]; simp only [ga]) fun x g => by
  --> ⊢ ((-1 / 2) • (Sh 222222 * tn ss (lap 0 g0)) + (-47 / 49) • (Sh 221222 * tn ss g0) + -Numerics.eps • (Sh 222222 * tn ss g0)) x = tn ss (hg Numerics.eps g0) x
  six g; simp only [Pi.add_apply, Pi.smul_apply, Pi.mul_apply, pm]; pw [Sh, zpow_ofNat, hg]; /-> left✝⁴ : 0 < ‖x 0‖;  left✝³ : 0 < ‖x 1‖;  left✝² : 0 < ‖x 2‖;  left✝¹ : 0 < ‖x 0 - x 1‖;  left✝ : 0 < ‖x 0 - x 2‖;  right✝ : 0 < ‖x 1 - x 2‖  ⊢ -1 / 2 * (ss ![x 0, x 1] * lap 0 g0 ![x 2]) + -47 / 49 * (‖x 2‖⁻¹ * (ss ![x 0, x 1] * g0 ![x 2])) + -(Numerics.eps * (ss ![x 0, x 1] * g0 ![x 2])) = ss ![x 0, x 1] * (-lap 0 g0 ![x 2] / 2 - (47 / 49 * ‖x 2‖⁻¹ + Numerics.eps) * g0 ![x 2]) -/ fs
lemma rFw : Rep 51 Numerics.CFw (tn ss (w3*hg Numerics.eps g0)) := ((((rFh H).mu (fa136 H)).cm (1)).add (((rFh H).mu (fa137 H)).cm (1/3))).cg (by funext t; rw [Numerics.CFw]; simp only [ga]) fun x g => by
  --> ⊢ (1 • (Sh 222222 * tn ss (hg Numerics.eps g0)) + (1 / 3) • (Sh 223222 * tn ss (hg Numerics.eps g0))) x = tn ss (w3 * hg Numerics.eps g0) x
  six g; simp only [Pi.add_apply, Pi.smul_apply, Pi.mul_apply, pm]; pw [Sh, zpow_ofNat, w3]; /-> left✝⁴ : 0 < ‖x 0‖;  left✝³ : 0 < ‖x 1‖;  left✝² : 0 < ‖x 2‖;  left✝¹ : 0 < ‖x 0 - x 1‖;  left✝ : 0 < ‖x 0 - x 2‖;  right✝ : 0 < ‖x 1 - x 2‖  ⊢ ss ![x 0, x 1] * hg Numerics.eps g0 ![x 2] + 3⁻¹ * (‖x 2‖ * (ss ![x 0, x 1] * hg Numerics.eps g0 ![x 2])) = ss ![x 0, x 1] * ((1 + ‖x 2‖ / 3) * hg Numerics.eps g0 ![x 2]) -/ fs
lemma GnFw : Gr ((w3*hg Numerics.eps g0)) ((w3*hg Numerics.eps g0)) Numerics.nFw := ((rFw H).gr (rFw H) (fa138 H) (fa138 H) (fa139 H)).r
lemma rAaf : Rep 52 Numerics.CAaf (tn Aa g0) := (Rep.sum fun o l => ((rAa H).sh ((fa140 H) o l)).cm (Numerics.fc o)).cg rfl fun x _ => tn_g ..
lemma rAafl2a : Rep 53 Numerics.CAafl2a (pm s02 (tn Aa g0)) := ((rAaf H).pm s02 (fa141 H)).cg rfl fun x _ => rfl
lemma rAafl2b : Rep 54 Numerics.CAafl2b (lap 0 (pm s02 (tn Aa g0))) := ((rAafl2a H).lap (fa142 H) (fa143 H)).cg rfl fun x _ => rfl
lemma rAafl2 : Rep 55 Numerics.CAafl2 (tn Aa (lap 0 g0)) := ((rAafl2b H).pm s02 (fa144 H)).cg rfl fun x _ => by rw [lap2, lt2]
lemma sAafl2 : Res (tn Aa (lap 0 g0)) := (rAafl2 H).res (fa145 H)
lemma rAah : Rep 56 Numerics.CAah (HA Numerics.eps Aa g0) := ((((((rAafl2 H).mu (fa146 H)).cm (-1/2)).add (((rAaf H).mu (fa147 H)).cm (-1))).add (((rAaf H).mu (fa148 H)).cm (-Numerics.eps))).add (((rAaf H).mu (fa149 H)).cm (2/49))).cg (by funext t; rw [Numerics.CAah]; simp only [ga]) fun x g => by
  --> ⊢ ((-1 / 2) • (Sh 222222 * tn Aa (lap 0 g0)) + -1 • (Sh 221222 * tn Aa g0) + -Numerics.eps • (Sh 222222 * tn Aa g0) + (2 / 49) • (Sh 222212 * tn Aa g0)) x = HA Numerics.eps Aa g0 x
  six g; simp only [Pi.add_apply, Pi.smul_apply, Pi.mul_apply, pm]; pw [Sh, zpow_ofNat, HA, hg, S0]; fs
lemma rDaf : Rep 57 Numerics.CDaf (tn (P0-Aa) g0) := (Rep.sum fun o l => ((rDa H).sh ((fa150 H) o l)).cm (Numerics.fc o)).cg rfl fun x _ => tn_g ..
lemma rDafl2a : Rep 58 Numerics.CDafl2a (pm s02 (tn (P0-Aa) g0)) := ((rDaf H).pm s02 (fa151 H)).cg rfl fun x _ => rfl
lemma rDafl2b : Rep 59 Numerics.CDafl2b (lap 0 (pm s02 (tn (P0-Aa) g0))) := ((rDafl2a H).lap (fa152 H) (fa153 H)).cg rfl fun x _ => rfl
lemma rDafl2 : Rep 60 Numerics.CDafl2 (tn (P0-Aa) (lap 0 g0)) := ((rDafl2b H).pm s02 (fa154 H)).cg rfl fun x _ => by rw [lap2, lt2]
lemma sDafl2 : Res (tn (P0-Aa) (lap 0 g0)) := (rDafl2 H).res (fa155 H)
lemma rDah : Rep 61 Numerics.CDah (HA Numerics.eps (P0-Aa) g0) := ((((((rDafl2 H).mu (fa156 H)).cm (-1/2)).add (((rDaf H).mu (fa157 H)).cm (-1))).add (((rDaf H).mu (fa158 H)).cm (-Numerics.eps))).add (((rDaf H).mu (fa159 H)).cm (2/49))).cg (by funext t; rw [Numerics.CDah]; simp only [ga]) fun x g => by
  --> ⊢ ((-1 / 2) • (Sh 222222 * tn (P0 - Aa) (lap 0 g0)) + -1 • (Sh 221222 * tn (P0 - Aa) g0) + -Numerics.eps • (Sh 222222 * tn (P0 - Aa) g0) + (2 / 49) • (Sh 222212 * tn (P0 - Aa) g0)) x = HA Numerics.eps (P0 - Aa) g0 x
  six g; simp only [Pi.add_apply, Pi.smul_apply, Pi.mul_apply, pm]; pw [Sh, zpow_ofNat, HA, hg, S0]; /-> left✝⁴ : 0 < ‖x 0‖;  left✝³ : 0 < ‖x 1‖;  left✝² : 0 < ‖x 2‖;  left✝¹ : 0 < ‖x 0 - x 1‖;  left✝ : 0 < ‖x 0 - x 2‖;  right✝ : 0 < ‖x 1 - x 2‖  ⊢ (long) -/ fs
lemma rA0f : Rep 62 Numerics.CA0f (tn (A0) g0) := (Rep.sum fun o l => ((rA0 H).sh ((fa160 H) o l)).cm (Numerics.fc o)).cg rfl fun x _ => tn_g ..
lemma rT0 : Rep 63 Numerics.CT0 (TT (tn A0 g0)) := (((((rA0f H).mu (fa161 H)).cm (1)).add (((rA0f H).pm s02 (fa162 H)).cm (-1/2))).add (((rA0f H).pm s12 (fa163 H)).cm (-1/2))).cg (by funext t; rw [Numerics.CT0]; simp only [ga]) fun x g => by
  --> ⊢ (1 • (Sh 222222 * tn A0 g0) + (-1 / 2) • pm s02 (tn A0 g0) + (-1 / 2) • pm s12 (tn A0 g0)) x = TT (tn A0 g0) x
  six g; simp only [Pi.add_apply, Pi.smul_apply, Pi.mul_apply, pm]; pw [Sh, zpow_ofNat, TT]; /-> left✝⁴ : 0 < ‖x 0‖;  left✝³ : 0 < ‖x 1‖;  left✝² : 0 < ‖x 2‖;  left✝¹ : 0 < ‖x 0 - x 1‖;  left✝ : 0 < ‖x 0 - x 2‖;  right✝ : 0 < ‖x 1 - x 2‖  ⊢ A0 ![x 0, x 1] * g0 ![x 2] + -1 / 2 * (A0 ![x 2, x 1] * g0 ![x 0]) + -1 / 2 * (A0 ![x 0, x 2] * g0 ![x 1]) = A0 ![x 0, x 1] * g0 ![x 2] - 2⁻¹ * (A0 ![x 2, x 1] * g0 ![x 0]) - 2⁻¹ * (A0 ![x 0, x 2] * g0 ![x 1]) -/ fs
lemma Gdv : Gr (TT (tn A0 g0)) (HA Numerics.eps (P0-Aa) g0) Numerics.dv := (rT0 H).gr (rDah H) (fa164 H) (fa165 H) (fa166 H)
lemma rXL : Rep 64 Numerics.CXL (XA+XB) := ((((rXA H).mu (fa167 H)).cm (1)).add (((rXB H).mu (fa168 H)).cm (1))).cg (by funext t; rw [Numerics.CXL]; simp only [ga]) fun x g => by
  --> ⊢ (1 • (Sh 222222 * XA) + 1 • (Sh 222222 * XB)) x = (XA + XB) x
  six g; simp only [Pi.add_apply, Pi.smul_apply, Pi.mul_apply, pm]; pw [Sh, zpow_ofNat]; fs
lemma rXLl0 : Rep 65 Numerics.CXLl0 (lap 0 (XA+XB)) := ((rXL H).lap (fa169 H) (fa170 H)).cg rfl fun x _ => rfl
lemma sXLl0 : Res (lap 0 (XA+XB)) := (rXLl0 H).res (fa171 H)
lemma rXLl1a : Rep 66 Numerics.CXLl1a (pm s01 (XA+XB)) := ((rXL H).pm s01 (fa172 H)).cg rfl fun x _ => rfl
lemma rXLl1b : Rep 67 Numerics.CXLl1b (lap 0 (pm s01 (XA+XB))) := ((rXLl1a H).lap (fa173 H) (fa174 H)).cg rfl fun x _ => rfl
lemma rXLl1 : Rep 68 Numerics.CXLl1 (lap 1 (XA+XB)) := ((rXLl1b H).pm s01 (fa175 H)).cg rfl fun x _ => by rw [lap1]
lemma sXLl1 : Res (lap 1 (XA+XB)) := (rXLl1 H).res (fa176 H)
lemma rXLl2a : Rep 69 Numerics.CXLl2a (pm s02 (XA+XB)) := ((rXL H).pm s02 (fa177 H)).cg rfl fun x _ => rfl
lemma rXLl2b : Rep 70 Numerics.CXLl2b (lap 0 (pm s02 (XA+XB))) := ((rXLl2a H).lap (fa178 H) (fa179 H)).cg rfl fun x _ => rfl
lemma rXLl2 : Rep 71 Numerics.CXLl2 (lap 2 (XA+XB)) := ((rXLl2b H).pm s02 (fa180 H)).cg rfl fun x _ => by rw [lap2]
lemma sXLl2 : Res (lap 2 (XA+XB)) := (rXLl2 H).res (fa181 H)
lemma rXLh : Rep 72 Numerics.CXLh (H0 (Numerics.Ec+Numerics.eps) (XA+XB)) := (((((((((rXLl0 H).mu (fa182 H)).cm (-1/2)).add (((rXLl1 H).mu (fa183 H)).cm (-1/2))).add (((rXLl2 H).mu (fa184 H)).cm (-1/2))).add (((rXL H).mu (fa185 H)).cm (-1))).add (((rXL H).mu (fa186 H)).cm (-1))).add (((rXL H).mu (fa187 H)).cm (-1))).add (((rXL H).mu (fa188 H)).cm (-Numerics.Ec-Numerics.eps))).cg (by funext t; rw [Numerics.CXLh]; simp only [ga]) fun x g => by
  --> ⊢ ((-1 / 2) • (Sh 222222 * lap 0 (XA + XB)) + (-1 / 2) • (Sh 222222 * lap 1 (XA + XB)) + (-1 / 2) • (Sh 222222 * lap 2 (XA + XB)) + -1 • (Sh 122222 * (XA + XB)) + -1 • (Sh 212222 * (XA + XB)) + -1 • (Sh 221222 * (XA + XB)) + (-Numerics.Ec - Numerics.eps) • (Sh 222222 * (XA + XB))) x = H0 (Numerics.Ec + Numerics.eps) (XA + XB) x
  six g; simp only [Pi.add_apply, Pi.smul_apply, Pi.mul_apply, pm]; pw [Sh, zpow_ofNat, H0]; fs
lemma rXR : Rep 73 Numerics.CXR (XC+XD) := ((((rXC H).mu (fa189 H)).cm (1)).add (((rXD H).mu (fa190 H)).cm (1))).cg (by funext t; rw [Numerics.CXR]; simp only [ga]) fun x g => by
  --> ⊢ (1 • (Sh 222222 * XC) + 1 • (Sh 222222 * XD)) x = (XC + XD) x
  six g; simp only [Pi.add_apply, Pi.smul_apply, Pi.mul_apply, pm]; pw [Sh, zpow_ofNat]; fs
lemma rXRl0 : Rep 74 Numerics.CXRl0 (lap 0 (XC+XD)) := ((rXR H).lap (fa191 H) (fa192 H)).cg rfl fun x _ => rfl
lemma sXRl0 : Res (lap 0 (XC+XD)) := (rXRl0 H).res (fa193 H)
lemma rXRl1a : Rep 75 Numerics.CXRl1a (pm s01 (XC+XD)) := ((rXR H).pm s01 (fa194 H)).cg rfl fun x _ => rfl
lemma rXRl1b : Rep 76 Numerics.CXRl1b (lap 0 (pm s01 (XC+XD))) := ((rXRl1a H).lap (fa195 H) (fa196 H)).cg rfl fun x _ => rfl
lemma rXRl1 : Rep 77 Numerics.CXRl1 (lap 1 (XC+XD)) := ((rXRl1b H).pm s01 (fa197 H)).cg rfl fun x _ => by rw [lap1]
lemma sXRl1 : Res (lap 1 (XC+XD)) := (rXRl1 H).res (fa198 H)
lemma rXRl2a : Rep 78 Numerics.CXRl2a (pm s02 (XC+XD)) := ((rXR H).pm s02 (fa199 H)).cg rfl fun x _ => rfl
lemma rXRl2b : Rep 79 Numerics.CXRl2b (lap 0 (pm s02 (XC+XD))) := ((rXRl2a H).lap (fa200 H) (fa201 H)).cg rfl fun x _ => rfl
lemma rXRl2 : Rep 80 Numerics.CXRl2 (lap 2 (XC+XD)) := ((rXRl2b H).pm s02 (fa202 H)).cg rfl fun x _ => by rw [lap2]
lemma sXRl2 : Res (lap 2 (XC+XD)) := (rXRl2 H).res (fa203 H)
lemma rXRh : Rep 81 Numerics.CXRh (H0 (Numerics.Ec+Numerics.eps) (XC+XD)) := (((((((((rXRl0 H).mu (fa204 H)).cm (-1/2)).add (((rXRl1 H).mu (fa205 H)).cm (-1/2))).add (((rXRl2 H).mu (fa206 H)).cm (-1/2))).add (((rXR H).mu (fa207 H)).cm (-1))).add (((rXR H).mu (fa208 H)).cm (-1))).add (((rXR H).mu (fa209 H)).cm (-1))).add (((rXR H).mu (fa210 H)).cm (-Numerics.Ec-Numerics.eps))).cg (by funext t; rw [Numerics.CXRh]; simp only [ga]) fun x g => by
  --> ⊢ ((-1 / 2) • (Sh 222222 * lap 0 (XC + XD)) + (-1 / 2) • (Sh 222222 * lap 1 (XC + XD)) + (-1 / 2) • (Sh 222222 * lap 2 (XC + XD)) + -1 • (Sh 122222 * (XC + XD)) + -1 • (Sh 212222 * (XC + XD)) + -1 • (Sh 221222 * (XC + XD)) + (-Numerics.Ec - Numerics.eps) • (Sh 222222 * (XC + XD))) x = H0 (Numerics.Ec + Numerics.eps) (XC + XD) x
  six g; simp only [Pi.add_apply, Pi.smul_apply, Pi.mul_apply, pm]; pw [Sh, zpow_ofNat, H0]; fs
lemma rU : Rep 82 Numerics.CU ((49⁻¹:ℝ) • (iv 1 2*XB+iv 0 1*XD)-M2+pm s12 M3b) := ((((((rXB H).mu (fa211 H)).cm (1/49)).add (((rXD H).mu (fa212 H)).cm (1/49))).add (((rM2 H).mu (fa213 H)).cm (-1))).add (((rM3b H).pm s12 (fa214 H)).cm (1))).cg (by funext t; rw [Numerics.CU]; simp only [ga]) fun x g => by
  --> ⊢ ((1 / 49) • (Sh 222221 * XB) + (1 / 49) • (Sh 222122 * XD) + -1 • (Sh 222222 * M2) + 1 • pm s12 M3b) x = (49⁻¹ • (iv 1 2 * XB + iv 0 1 * XD) - M2 + pm s12 M3b) x
  six g; simp only [Pi.add_apply, Pi.smul_apply, Pi.mul_apply, pm]; pw [Sh, zpow_ofNat]; /-> left✝⁴ : 0 < ‖x 0‖;  left✝³ : 0 < ‖x 1‖;  left✝² : 0 < ‖x 2‖;  left✝¹ : 0 < ‖x 0 - x 1‖;  left✝ : 0 < ‖x 0 - x 2‖;  right✝ : 0 < ‖x 1 - x 2‖  ⊢ 49⁻¹ * (‖x 1 - x 2‖⁻¹ * XB x) + 49⁻¹ * (‖x 0 - x 1‖⁻¹ * XD x) + -M2 x = 49⁻¹ * (‖x 1 - x 2‖⁻¹ * XB x) + 49⁻¹ * (‖x 0 - x 1‖⁻¹ * XD x) - M2 x -/ fs
lemma rU4 : Rep 83 Numerics.CU4 (pm s12 (M4)) := ((rM4 H).pm s12 (fa215 H)).cg rfl fun x _ => rfl
def RL := RLf (Numerics.Ec+Numerics.eps) Numerics.eps Aa g0 XA XB XC XD M1 M2 M3b
def RC := RCf (Numerics.Ec+Numerics.eps) XA XC XD M1 M4
def XX := XA+XB+XC+pm s01 XD
lemma rRL : Rep 84 Numerics.CRL (RL) := ((((((((((((rAah H).mu (fa216 H)).cm (1)).add (((rXLh H).mu (fa217 H)).cm (1))).add (((rXL H).mu (fa218 H)).cm (1/49))).add (((rXL H).mu (fa219 H)).cm (1/49))).add (((rXC H).mu (fa220 H)).cm (1/49))).add (((rU H).pm s01 (fa221 H)).cm (1))).add (((rM1 H).mu (fa222 H)).cm (1))).add (((rM2 H).mu (fa223 H)).cm (1))).add (((rM3b H).mu (fa224 H)).cm (1))).add (((rM3b H).pm s02 (fa225 H)).cm (1))).cg (by funext t; rw [Numerics.CRL]; simp only [ga]) fun x g => by
  --> ⊢ (1 • (Sh 222222 * HA Numerics.eps Aa g0) + 1 • (Sh 222222 * H0 (Numerics.Ec + Numerics.eps) (XA + XB)) + (1 / 49) • (Sh 222122 * (XA + XB)) + (1 / 49) • (Sh 222212 * (XA + XB)) + (1 / 49) • (Sh 222122 * XC) + 1 • pm s01 (49⁻¹ • (iv 1 2 * XB + iv 0 1 * XD) - M2 + pm s12 M3b) + 1 • (Sh 222222 * M1) + 1 • (Sh 222222 * M2) + 1 • (Sh 222222 * M3b) + 1 • pm s02 M3b) x = RL x
  six g; simp only [Pi.add_apply, Pi.smul_apply, Pi.mul_apply, pm]; pw [Sh, zpow_ofNat, RL, RLf, Nl]; fs
lemma rRC0 : Rep 85 Numerics.CRC0 (RC) := ((((((((((rXRh H).mu (fa226 H)).cm (1)).add (((rXR H).mu (fa227 H)).cm (1/49))).add (((rXR H).mu (fa228 H)).cm (1/49))).add (((rXA H).mu (fa229 H)).cm (1/49))).add (((rM1 H).mu (fa230 H)).cm (-1))).add (((rM4 H).mu (fa231 H)).cm (1))).add (((rM4 H).pm s02 (fa232 H)).cm (1))).add (((rU4 H).pm s01 (fa233 H)).cm (1))).cg (by funext t; rw [Numerics.CRC0]; simp only [ga]) fun x g => by
  --> ⊢ (1 • (Sh 222222 * H0 (Numerics.Ec + Numerics.eps) (XC + XD)) + (1 / 49) • (Sh 222212 * (XC + XD)) + (1 / 49) • (Sh 222221 * (XC + XD)) + (1 / 49) • (Sh 222221 * XA) + -1 • (Sh 222222 * M1) + 1 • (Sh 222222 * M4) + 1 • pm s02 M4 + 1 • pm s01 (pm s12 M4)) x = RC x
  six g; simp only [Pi.add_apply, Pi.smul_apply, Pi.mul_apply, pm]; pw [Sh, zpow_ofNat, RC, RCf, Nl]; fs
lemma rRC : Rep 86 Numerics.CRC (pm s02 (RC)) := ((rRC0 H).pm s02 (fa234 H)).cg rfl fun x _ => rfl
lemma rRLw : Rep 87 Numerics.CRLw (om*RL) := (((((rRL H).mu (fa235 H)).cm (180)).add (((rRL H).mu (fa236 H)).cm (14))).add (((rRL H).mu (fa237 H)).cm (14))).cg (by funext t; rw [Numerics.CRLw]; simp only [ga]) fun x g => by
  --> ⊢ (180 • (Sh 222332 * RL) + 14 • (Sh 232332 * RL) + 14 • (Sh 223332 * RL)) x = (om * RL) x
  six g; simp only [Pi.add_apply, Pi.smul_apply, Pi.mul_apply, pm]; pw [Sh, zpow_ofNat, om]; /-> left✝⁴ : 0 < ‖x 0‖;  left✝³ : 0 < ‖x 1‖;  left✝² : 0 < ‖x 2‖;  left✝¹ : 0 < ‖x 0 - x 1‖;  left✝ : 0 < ‖x 0 - x 2‖;  right✝ : 0 < ‖x 1 - x 2‖  ⊢ 180 * (‖x 0 - x 1‖ * ‖x 0 - x 2‖ * RL x) + 14 * (‖x 1‖ * ‖x 0 - x 1‖ * ‖x 0 - x 2‖ * RL x) + 14 * (‖x 2‖ * ‖x 0 - x 1‖ * ‖x 0 - x 2‖ * RL x) = ‖x 0 - x 1‖ * ‖x 0 - x 2‖ * (180 + 14 * (‖x 1‖ + ‖x 2‖)) * RL x -/ fs
lemma GnRL : Gr (om*RL) (RL) Numerics.nRL := (rRLw H).gr (rRL H) (fa238 H) (fa239 H) (fa240 H)
lemma rRCw : Rep 88 Numerics.CRCw (om*pm s02 (RC)) := (((((rRC H).mu (fa241 H)).cm (180)).add (((rRC H).mu (fa242 H)).cm (14))).add (((rRC H).mu (fa243 H)).cm (14))).cg (by funext t; rw [Numerics.CRCw]; simp only [ga]) fun x g => by
  --> ⊢ (180 • (Sh 222332 * pm s02 RC) + 14 • (Sh 232332 * pm s02 RC) + 14 • (Sh 223332 * pm s02 RC)) x = (om * pm s02 RC) x
  six g; simp only [Pi.add_apply, Pi.smul_apply, Pi.mul_apply, pm]; pw [Sh, zpow_ofNat, om]; /-> left✝⁴ : 0 < ‖x 0‖;  left✝³ : 0 < ‖x 1‖;  left✝² : 0 < ‖x 2‖;  left✝¹ : 0 < ‖x 0 - x 1‖;  left✝ : 0 < ‖x 0 - x 2‖;  right✝ : 0 < ‖x 1 - x 2‖  ⊢ 180 * (‖x 0 - x 1‖ * ‖x 0 - x 2‖ * RC ![x 2, x 1, x 0]) + 14 * (‖x 1‖ * ‖x 0 - x 1‖ * ‖x 0 - x 2‖ * RC ![x 2, x 1, x 0]) + 14 * (‖x 2‖ * ‖x 0 - x 1‖ * ‖x 0 - x 2‖ * RC ![x 2, x 1, x 0]) = ‖x 0 - x 1‖ * ‖x 0 - x 2‖ * (180 + 14 * (‖x 1‖ + ‖x 2‖)) * RC ![x 2, x 1, x 0] -/ fs
lemma GnRC : Gr (om*pm s02 (RC)) (pm s02 (RC)) Numerics.nRC := (rRCw H).gr (rRC H) (fa244 H) (fa245 H) (fa246 H)
lemma rX : Rep 89 Numerics.CX (XX) := (((((rXL H).mu (fa247 H)).cm (1)).add (((rXC H).mu (fa248 H)).cm (1))).add (((rXD H).pm s01 (fa249 H)).cm (1))).cg (by funext t; rw [Numerics.CX]; simp only [ga]) fun x g => by
  --> ⊢ (1 • (Sh 222222 * (XA + XB)) + 1 • (Sh 222222 * XC) + 1 • pm s01 XD) x = XX x
  six g; simp only [Pi.add_apply, Pi.smul_apply, Pi.mul_apply, pm]; pw [Sh, zpow_ofNat, XX]; fs
lemma GnX : Gr (XX) (XX) Numerics.nX := (rX H).gr (rX H) (fa250 H) (fa250 H) (fa251 H)
lemma rZ0 : Rep 90 Numerics.CZ0 (XX-Y0) := ((((rX H).mu (fa252 H)).cm (1)).add (((rY0 H).mu (fa253 H)).cm (-1))).cg (by funext t; rw [Numerics.CZ0]; simp only [ga]) fun x g => by
  --> ⊢ (1 • (Sh 222222 * XX) + -1 • (Sh 222222 * Y0)) x = (XX - Y0) x
  six g; simp only [Pi.add_apply, Pi.smul_apply, Pi.mul_apply, pm]; pw [Sh, zpow_ofNat]; /-> left✝⁴ : 0 < ‖x 0‖;  left✝³ : 0 < ‖x 1‖;  left✝² : 0 < ‖x 2‖;  left✝¹ : 0 < ‖x 0 - x 1‖;  left✝ : 0 < ‖x 0 - x 2‖;  right✝ : 0 < ‖x 1 - x 2‖  ⊢ XX x + -Y0 x = XX x - Y0 x -/ fs
lemma rZ0l0 : Rep 91 Numerics.CZ0l0 (lap 0 (XX-Y0)) := ((rZ0 H).lap (fa254 H) (fa255 H)).cg rfl fun x _ => rfl
lemma sZ0l0 : Res (lap 0 (XX-Y0)) := (rZ0l0 H).res (fa256 H)
lemma GkZ0 : Gr (XX-Y0) (lap 0 (XX-Y0)) Numerics.kZ0 := (rZ0 H).gr (rZ0l0 H) (fa257 H) (fa258 H) (fa259 H)
lemma rY0l0 : Rep 92 Numerics.CY0l0 (lap 0 (Y0)) := ((rY0 H).lap (fa260 H) (fa261 H)).cg rfl fun x _ => rfl
lemma sY0l0 : Res (lap 0 (Y0)) := (rY0l0 H).res (fa262 H)
lemma GkY0 : Gr (Y0) (lap 0 (Y0)) Numerics.kY0 := (rY0 H).gr (rY0l0 H) (fa263 H) (fa264 H) (fa265 H)
lemma rZ1 : Rep 93 Numerics.CZ1 (XX-Y1) := …  -- left out, as it's much like another proof
lemma rZ1l1a : Rep 94 Numerics.CZ1l1a (pm s01 (XX-Y1)) := ((rZ1 H).pm s01 (fa268 H)).cg rfl fun x _ => rfl
lemma rZ1l1b : Rep 95 Numerics.CZ1l1b (lap 0 (pm s01 (XX-Y1))) := ((rZ1l1a H).lap (fa269 H) (fa270 H)).cg rfl fun x _ => rfl
lemma rZ1l1 : Rep 96 Numerics.CZ1l1 (lap 1 (XX-Y1)) := ((rZ1l1b H).pm s01 (fa271 H)).cg rfl fun x _ => by rw [lap1]
lemma sZ1l1 : Res (lap 1 (XX-Y1)) := (rZ1l1 H).res (fa272 H)
lemma GkZ1 : Gr (XX-Y1) (lap 1 (XX-Y1)) Numerics.kZ1 := (rZ1 H).gr (rZ1l1 H) (fa273 H) (fa274 H) (fa275 H)
lemma rY1l1a : Rep 97 Numerics.CY1l1a (pm s01 (Y1)) := ((rY1 H).pm s01 (fa276 H)).cg rfl fun x _ => rfl
lemma rY1l1b : Rep 98 Numerics.CY1l1b (lap 0 (pm s01 (Y1))) := ((rY1l1a H).lap (fa277 H) (fa278 H)).cg rfl fun x _ => rfl
lemma rY1l1 : Rep 99 Numerics.CY1l1 (lap 1 (Y1)) := ((rY1l1b H).pm s01 (fa279 H)).cg rfl fun x _ => by rw [lap1]
lemma sY1l1 : Res (lap 1 (Y1)) := (rY1l1 H).res (fa280 H)
lemma GkY1 : Gr (Y1) (lap 1 (Y1)) Numerics.kY1 := (rY1 H).gr (rY1l1 H) (fa281 H) (fa282 H) (fa283 H)
lemma rZ2 : Rep 100 Numerics.CZ2 (XX-Y2) := …  -- left out, as it's much like another proof
lemma rZ2l2a : Rep 101 Numerics.CZ2l2a (pm s02 (XX-Y2)) := ((rZ2 H).pm s02 (fa286 H)).cg rfl fun x _ => rfl
lemma rZ2l2b : Rep 102 Numerics.CZ2l2b (lap 0 (pm s02 (XX-Y2))) := ((rZ2l2a H).lap (fa287 H) (fa288 H)).cg rfl fun x _ => rfl
lemma rZ2l2 : Rep 103 Numerics.CZ2l2 (lap 2 (XX-Y2)) := ((rZ2l2b H).pm s02 (fa289 H)).cg rfl fun x _ => by rw [lap2]
lemma sZ2l2 : Res (lap 2 (XX-Y2)) := (rZ2l2 H).res (fa290 H)
lemma GkZ2 : Gr (XX-Y2) (lap 2 (XX-Y2)) Numerics.kZ2 := (rZ2 H).gr (rZ2l2 H) (fa291 H) (fa292 H) (fa293 H)
lemma rY2l2a : Rep 104 Numerics.CY2l2a (pm s02 (Y2)) := ((rY2 H).pm s02 (fa294 H)).cg rfl fun x _ => rfl
lemma rY2l2b : Rep 105 Numerics.CY2l2b (lap 0 (pm s02 (Y2))) := ((rY2l2a H).lap (fa295 H) (fa296 H)).cg rfl fun x _ => rfl
lemma rY2l2 : Rep 106 Numerics.CY2l2 (lap 2 (Y2)) := ((rY2l2b H).pm s02 (fa297 H)).cg rfl fun x _ => by rw [lap2]
lemma sY2l2 : Res (lap 2 (Y2)) := (rY2l2 H).res (fa298 H)
lemma GkY2 : Gr (Y2) (lap 2 (Y2)) Numerics.kY2 := (rY2 H).gr (rY2l2 H) (fa299 H) (fa300 H) (fa301 H)
lemma rA1f : Rep 107 Numerics.CA1f (tn A1 g0) := (Rep.sum fun o l => ((rA1 H).sh ((fa302 H) o l)).cm (Numerics.fc o)).cg rfl fun x _ => tn_g ..
lemma rGa : Rep 108 Numerics.CGa (G0f A1 g0 Y0 Y1) := (((((rA1f H).mu (fa303 H)).cm (1)).add (((rY0 H).mu (fa304 H)).cm (1/2))).add (((rY1 H).pm s01 (fa305 H)).cm (1/2))).cg (by funext t; rw [Numerics.CGa]; simp only [ga]) fun x g => by
  --> ⊢ (1 • (Sh 222222 * tn A1 g0) + (1 / 2) • (Sh 222222 * Y0) + (1 / 2) • pm s01 Y1) x = G0f A1 g0 Y0 Y1 x
  six g; simp only [Pi.add_apply, Pi.smul_apply, Pi.mul_apply, pm]; pw [Sh, zpow_ofNat, G0f]; /-> left✝⁴ : 0 < ‖x 0‖;  left✝³ : 0 < ‖x 1‖;  left✝² : 0 < ‖x 2‖;  left✝¹ : 0 < ‖x 0 - x 1‖;  left✝ : 0 < ‖x 0 - x 2‖;  right✝ : 0 < ‖x 1 - x 2‖  ⊢ A1 ![x 0, x 1] * g0 ![x 2] + 2⁻¹ * Y0 x + 2⁻¹ * Y1 ![x 1, x 0, x 2] = A1 ![x 0, x 1] * g0 ![x 2] + (2⁻¹ * Y0 x + 2⁻¹ * Y1 ![x 1, x 0, x 2]) -/ fs
lemma rA2f : Rep 109 Numerics.CA2f (tn A2 g0) := (Rep.sum fun o l => ((rA2 H).sh ((fa306 H) o l)).cm (Numerics.fc o)).cg rfl fun x _ => tn_g ..
lemma rGb : Rep 110 Numerics.CGb (G0f A2 g0 Y2 Y2) := …  -- left out, as it's much like another proof
lemma rGc : Rep 111 Numerics.CGc (pm s01 (G0f A1 g0 Y0 Y1)) := ((rGa H).pm s01 (fa310 H)).cg rfl fun x _ => rfl
lemma rTL : Rep 112 Numerics.CTL (psL (G0f A1 g0 Y0 Y1) (G0f A2 g0 Y2 Y2)) := (((((rGa H).mu (fa311 H)).cm (1)).add (((rGb H).pm s02 (fa312 H)).cm (-1/2))).add (((rGa H).pm s12 (fa313 H)).cm (-1/2))).cg (by funext t; rw [Numerics.CTL]; simp only [ga]) fun x g => by
  --> ⊢ (1 • (Sh 222222 * G0f A1 g0 Y0 Y1) + (-1 / 2) • pm s02 (G0f A2 g0 Y2 Y2) + (-1 / 2) • pm s12 (G0f A1 g0 Y0 Y1)) x = psL (G0f A1 g0 Y0 Y1) (G0f A2 g0 Y2 Y2) x
  six g; simp only [Pi.add_apply, Pi.smul_apply, Pi.mul_apply, pm]; pw [Sh, zpow_ofNat, psL]; /-> left✝⁴ : 0 < ‖x 0‖;  left✝³ : 0 < ‖x 1‖;  left✝² : 0 < ‖x 2‖;  left✝¹ : 0 < ‖x 0 - x 1‖;  left✝ : 0 < ‖x 0 - x 2‖;  right✝ : 0 < ‖x 1 - x 2‖  ⊢ G0f A1 g0 Y0 Y1 x + -1 / 2 * G0f A2 g0 Y2 Y2 ![x 2, x 1, x 0] + -1 / 2 * G0f A1 g0 Y0 Y1 ![x 0, x 2, x 1] = G0f A1 g0 Y0 Y1 x - 2⁻¹ * G0f A2 g0 Y2 Y2 ![x 2, x 1, x 0] - 2⁻¹ * G0f A1 g0 Y0 Y1 ![x 0, x 2, x 1] -/ fs
lemma rTC0 : Rep 113 Numerics.CTC0 (psC (G0f A1 g0 Y0 Y1) (G0f A2 g0 Y2 Y2)) := (((((rGb H).mu (fa314 H)).cm (1)).add (((rGa H).pm s02 (fa315 H)).cm (-1/2))).add (((rGc H).pm s12 (fa316 H)).cm (-1/2))).cg (by funext t; rw [Numerics.CTC0]; simp only [ga]) fun x g => by
  --> ⊢ (1 • (Sh 222222 * G0f A2 g0 Y2 Y2) + (-1 / 2) • pm s02 (G0f A1 g0 Y0 Y1) + (-1 / 2) • pm s12 (pm s01 (G0f A1 g0 Y0 Y1))) x = psC (G0f A1 g0 Y0 Y1) (G0f A2 g0 Y2 Y2) x
  six g; simp only [Pi.add_apply, Pi.smul_apply, Pi.mul_apply, pm]; pw [Sh, zpow_ofNat, psC]; /-> left✝⁴ : 0 < ‖x 0‖;  left✝³ : 0 < ‖x 1‖;  left✝² : 0 < ‖x 2‖;  left✝¹ : 0 < ‖x 0 - x 1‖;  left✝ : 0 < ‖x 0 - x 2‖;  right✝ : 0 < ‖x 1 - x 2‖  ⊢ G0f A2 g0 Y2 Y2 x + -1 / 2 * G0f A1 g0 Y0 Y1 ![x 2, x 1, x 0] + -1 / 2 * G0f A1 g0 Y0 Y1 ![x 2, x 0, x 1] = G0f A2 g0 Y2 Y2 x - 2⁻¹ * G0f A1 g0 Y0 Y1 ![x 2, x 1, x 0] - 2⁻¹ * G0f A1 g0 Y0 Y1 ![x 2, x 0, x 1] -/ fs
lemma rTC : Rep 114 Numerics.CTC (pm s02 (psC (G0f A1 g0 Y0 Y1) (G0f A2 g0 Y2 Y2))) := ((rTC0 H).pm s02 (fa317 H)).cg rfl fun x _ => rfl
lemma GeL : Gr (psL (G0f A1 g0 Y0 Y1) (G0f A2 g0 Y2 Y2)) (RL) Numerics.eL := (rTL H).gr (rRL H) (fa318 H) (fa239 H) (fa319 H)
lemma GeC : Gr (pm s02 (psC (G0f A1 g0 Y0 Y1) (G0f A2 g0 Y2 Y2))) (pm s02 (RC)) Numerics.eC := (rTC H).gr (rRC H) (fa320 H) (fa245 H) (fa321 H)
lemma hcore :   (((0 : ℝ) < (|Numerics.«ov»|)) ∧ ((Numerics.«Ec» ≤ (-(0.9873 : ℝ))) ∧ (((|Numerics.«rc»|) ≤ (0.0000000000001 : ℝ)) ∧ (((Real.sqrt Numerics.«nQw») ≤ (0.000000008 : ℝ)) ∧ (((Real.sqrt Numerics.«nc») ≤ (0.0102 : ℝ)) ∧ (((Real.sqrt (-Numerics.«kc»)) ≤ (0.013 : ℝ)) ∧ (((Real.sqrt Numerics.«nP») ≤ (1.001 : ℝ)) ∧ (((Real.sqrt (-Numerics.«kP»)) ≤ (1 : ℝ)) ∧ (((Real.sqrt Numerics.«nPa») ≤ (1.75 : ℝ)) ∧ (((Real.sqrt (-Numerics.«kPa»)) ≤ (1.01 : ℝ)) ∧ (((Real.sqrt (-Numerics.«kPb0»)) ≤ (2.15 : ℝ)) ∧ (((Real.sqrt (-Numerics.«kPb1»)) ≤ (1.76 : ℝ)) ∧ ((Real.sqrt Numerics.«nF») ≤ (1 : ℝ)))))))))))))) := fa322 H
lemma hpsd :   (Numerics.psd (25 : ℕ) fun «k» «l» : ℕ => ((-(((Numerics.«um» «k» «l») + ((0.3 : ℝ) * ((Numerics.«um» («k» + (1 : ℕ)) «l») + (Numerics.«um» «k» («l» + (1 : ℕ)))))) + ((0.09 : ℝ) * (Numerics.«um» («k» + (1 : ℕ)) («l» + (1 : ℕ)))))) - (if («k» = «l») then (0.000000000000000000000000000001 : ℝ) else (0 : ℝ)))) := fa323 H
lemma hfin :   ((((Numerics.«rq» + Numerics.«err») - Numerics.«est») < ((Numerics.«dlo» - ((1000000 : ℝ) * (Numerics.«dlo» ^ (2 : ℕ)))) * Numerics.«nl»)) ∧ ((((Numerics.«rq» + Numerics.«err») - Numerics.«est») < ((Numerics.«dlo» - ((1000000 : ℝ) * (Numerics.«dlo» ^ (2 : ℕ)))) * Numerics.«nup»)) ∧ ((((Numerics.«rq» + Numerics.«err») + Numerics.«est») < ((Numerics.«dhi» - ((1000000 : ℝ) * (Numerics.«dhi» ^ (2 : ℕ)))) * Numerics.«nl»)) ∧ (((Numerics.«rq» + Numerics.«err») + Numerics.«est») < ((Numerics.«dhi» - ((1000000 : ℝ) * (Numerics.«dhi» ^ (2 : ℕ)))) * Numerics.«nup»))))) := fa324 H
end PartG
section PartZ
variable (H : Facts)
include H
lemma vP : VN P0 := ((vBb H).add ((vBb H).pm _)).smul _
lemma pk_n : ip (pk 0) (pk 0) ≠ 0 := by have := (Gnp H).r.2; /-> this : ip (pk 0) (pk 0) = Numerics.np -/ linarith [hnp H]
lemma rl {X} (h : Res (tn X (pk 0))) : Res X := h.l (pk_v 0).nice (pk_n H)
lemma core : Core P0 rho Numerics.Ec := by
  have n := (vP H).nice
  --> n : Nice P0
  obtain ⟨h0, h1, -, h3, h4, h5, h6, h7, h8, h9, h10, h11, -⟩ := hcore H
  --> h0 : 0 < |Numerics.ov|;  h1 : Numerics.Ec ≤ -0.9873;  h3 : √Numerics.nQw ≤ 8e-9
  --> h4 : √Numerics.nc ≤ 102e-4;  h5 : √(-Numerics.kc) ≤ 13e-3;  h6 : √Numerics.nP ≤ 1.001
  --> h7 : √(-Numerics.kP) ≤ 1;  h8 : √Numerics.nPa ≤ 1.75;  h9 : √(-Numerics.kPa) ≤ 1.01
  --> h10 : √(-Numerics.kPb0) ≤ 2.15;  h11 : √(-Numerics.kPb1) ≤ 1.76
  have o : ip ss P0 = 1 := by rw [P0, bip.mr, (Gov H).2]; /-> ⊢ 1 / Numerics.ov * Numerics.ov = 1 -/ exact one_div_mul_cancel (abs_pos.1 h0)
  have Q {f} (m : Nice f) := core_eq n (rl H (sPl0 H)) (rl H (sPl1 H)) m Numerics.Ec
  --> Q : ∀ {f : Fn 1}, Nice f → Res (tn (hP P0 - Numerics.Ec • P0) f) ∧ ∀ (v : Fn 3), Nice v → Z.h1 0 (tn P0 f) v + Z.h1 1 (tn P0 f) v + PF (iv 0 1) (tn P0 f) v / 49 - Numerics.Ec * ip (tn P0 f) v = ip (tn (hP P0 - Numerics.Ec • P0) f) v
  have n2 i : Nice (rn i*(rn 0*P0)) := by rw [← mul_assoc]; /-> ⊢ Nice (rn i * rn 0 * P0) -/ exact vP H ((Tame.nm i).mul (.nm 0))
  refine ⟨vP H, by rw [P0, pm_smul, pm_add, pm_ss, add_comm], o, ?_, fun m => (Q m).1, fun m v => (Q m).2 _ v, (GnQw H).le.to (h3.trans (by norm_num)), h1,
    (Gnc H).n.trans_le h4, ((Gkc H).g (n.sub nss) (rl H (scl0 H))).trans_le h5, (GnP H).n.trans_le h6, ((GkP H).g n (rl H (sPl0 H))).trans_le h7, (GnPa H).n.trans_le h8,
    ((GkPa H).g (vP H (.nm 0)) (rl H (sPal0 H))).trans_le h9, ((GkPb0 H).g (n2 0) (rl H (sPb0l0 H))).trans_le h10, ((GkPb1 H).g (n2 1) (rl H (sPb1l0 H))).trans_le h11⟩
  --> ⊢ ip rho ss = 0
  rw [ip_c, rho, ip]; simp only [Pi.sub_apply, mul_sub]
  --> ⊢ ∫ (x : Cf 2), ss x * hP P0 x - ss x * (Numerics.Ec • P0) x = 0
  rw [integral_sub (GEc H).1 (nss.res (n.smul _)), ← ip, ← ip, bip.mr, o, (GEc H).2]; /-> ⊢ Numerics.Ec - Numerics.Ec * 1 = 0 -/ ring
lemma hUM : UM2 := fun c hc => by
  --> ⊢ ∑ i, ∑ j, c i * um2 (fun n => ↑n.factorial / (2 * kap) ^ (n + 1)) ↑i ↑j * c j < 0
  have := hpsd H fun i => if h : i < 25 then c ⟨i, h⟩ else 0
  --> this : 0 ≤ ∑ i ∈ range 25, ∑ j ∈ range 25, (if h : i < 25 then c ⟨i, h⟩ else 0) * (fun k l => -(Numerics.um k l + 0.3 * (Numerics.um (k + 1) l + Numerics.um k (l + 1)) + 9e-2 * Numerics.um (k + 1) (l + 1)) - if k = l then 1e-30 else 0) i j * if h : j < 25 then c ⟨j, h⟩ else 0
  have e : (fun n : ℕ => n.factorial/(2*kap)^(n+1)) = fun n => Numerics.G n 1504 := by ext; simp only [Numerics.G, Numerics.ex, kap]; /-> x✝ : ℕ  ⊢ ↑x✝.factorial / (2 * (752 / 21168)) ^ (x✝ + 1) = ↑x✝.factorial / (↑1504 / 21168) ^ (x✝ + 1) -/ norm_num
  obtain ⟨i, hi⟩ := Function.ne_iff.1 hc
  --> i : Fin 25;  hi : c i ≠ 0 i
  have p : 0 < ∑ i, c i^2 := sum_pos' (fun _ _ => sq_nonneg _) ⟨i, by simp, sq_pos_iff.2 hi⟩
  change 0 ≤ ∑ i ∈ range 25, ∑ j ∈ range 25, _*(-um2 (fun n => Numerics.G n 1504) i j-_)*_ at this
  --> this : 0 ≤ ∑ i ∈ range 25, ∑ j ∈ range 25, … * (-um2 (fun n => Numerics.G n 1504) i j - if i = j then 1e-30 else 0) * if h : j < 25 then c ⟨j, h⟩ else 0
  simp only [sum_range, Fin.is_lt, dite_true, mul_sub, sub_mul, sum_sub_distrib, mul_neg, neg_mul, sum_neg_distrib, Fin.val_inj, mul_ite, ite_mul, mul_zero, zero_mul, sum_ite_eq, mem_univ, mem_range, if_true, Fin.eta] at this
  --> this : 0 ≤ -∑ x, ∑ x_1, c x * um2 (fun n => Numerics.G n 1504) ↑x ↑x_1 * c x_1 - ∑ x, c x * 1e-30 * c x
  simp only [fun i (t : ℝ) => mul_right_comm (c i) t (c i), ← pow_two, ← sum_mul] at this
  --> this : 0 ≤ -∑ x, ∑ x_1, c x * um2 (fun n => Numerics.G n 1504) ↑x ↑x_1 * c x_1 - (∑ i, c i ^ 2) * 1e-30
  rw [e]; generalize um2 _ = M at this ⊢; /-> M : ℕ → ℕ → ℝ;  this : 0 ≤ -∑ x, ∑ x_1, c x * M ↑x ↑x_1 * c x_1 - (∑ i, c i ^ 2) * 1e-30  ⊢ ∑ i, ∑ j, c i * M ↑i ↑j * c j < 0 -/ linarith only [this, p]
lemma both : 2401*(-Numerics.eps-Numerics.dhi-2e-13) ≤ quantity ∧ quantity ≤ 2401*(-Numerics.eps+Numerics.dlo+2e-13) := by
  have C := core H; have n := (vP H).nice
  --> C : Core P0 rho Numerics.Ec;  n : Nice P0
  obtain ⟨o, vg⟩ := pk_ob' (g := g0) _ _ _ _ (fun i => ex0 (Numerics.fd i)) fun _ => rfl
  --> o : Ob g0;  vg : ∀ (P : Fn 2), Vec (tn P (pk 0)) → Vec (tn P g0)
  have r : Res (lap 0 g0) := (sFl2 H).r
  have := nXA H; have := nXB H; have := nXC H; have := nXD H; have := nA0b H; have := nAa H
  --> this✝⁴ : Nice XA;  this✝³ : Nice XB;  this✝² : Nice XC;  this✝¹ : Nice XD;  this✝ : Nice A0b
  --> this : Nice Aa
  have nX : Nice XX := by unfold XX; /-> ⊢ Nice (XA + XB + XC + pm s01 XD) -/ nice
  have n0 : Nice A0 := by unfold A0; /-> ⊢ Nice (A0b + pm sw A0b) -/ nice
  have nd : Nice (P0-Aa) := by nice
  have ng := o.n
  --> ng : Nice g0
  have vB : Vec (tn Bb (pk 0)) := eBb H ▸ ev_vec _ _
  have vp : Vec (tn P0 (pk 0)) := by convert (vB.add (vB.pm s01)).smul (1/Numerics.ov) using 1; ext; pw [P0]; /-> x✝ : Cf 3  ⊢ Numerics.ov⁻¹ * (Bb ![x✝ 0, x✝ 1] + Bb ![x✝ 1, x✝ 0]) * pk 0 ![x✝ 2] = Numerics.ov⁻¹ * (Bb ![x✝ 0, x✝ 1] * pk 0 ![x✝ 2] + Bb ![x✝ 1, x✝ 0] * pk 0 ![x✝ 2]) -/ ring
  have vX : Vec XX := (((ev_vec _ _).add (ev_vec _ _)).add (ev_vec _ _)).add ((ev_vec _ _).pm _)
  have m : mm g0 = _ := (GnFm H).n
  --> m : mm g0 = √Numerics.nFm
  have k := (GkF H).g o.n r
  --> k : gn 0 g0 = √(-Numerics.kF)
  have I := C.ident (e := Numerics.eps) (nAa H) o.n r (nXA H) (nXB H) (nXC H) (nXD H) (nM1 H) (nM2 H) (nM3b H) (nM4 H) (sXLl0 H) (sXLl1 H) (sXLl2 H) (sXRl0 H) (sXRl1 H) (sXRl2 H)
  have HD := HA_e nd o.n r Numerics.eps
  --> HD : Res (tn (P0 - Aa) (hg Numerics.eps g0)) ∧ Res (HA Numerics.eps (P0 - Aa) g0) ∧ ∀ (v : Fn 3), Nice v → ip (HA Numerics.eps (P0 - Aa) g0) v = b2 Numerics.eps (tn (P0 - Aa) g0) v + 2 / 49 * PF S0 (tn (P0 - Aa) g0) v ∧ ip (tn (P0 - Aa) (hg Numerics.eps g0)) v = b2 Numerics.eps (tn (P0 - Aa) g0) v
  obtain ⟨sp, R, E, N⟩ := C.est o (e := Numerics.eps) (RL := RL) (RC := RC) (D := HA Numerics.eps (P0-Aa) g0) (rL := √Numerics.nRL) (rC := √Numerics.nRC) (d := Numerics.dl) (e0 := Numerics.e0) (e2 := Numerics.e2) (gx := Numerics.gx)
    n0 (by rw [A0, pm_add, pm_ss, add_comm]) HD.2.1 nX (nY0 H) (nY1 H) (nY2 H) (nA1 H) (nA2 H) ⟨I.1, I.2.1, fun v s => by rw [(HD.2.2 v s.n).1]; /-> v : Fn 3;  s : Sp v  ⊢ HH (Numerics.Ec + Numerics.eps) (tn P0 g0 + Sy XX) v = ip (tn rho g0) v + ip RL v + ip RC v + (b2 Numerics.eps (tn (P0 - Aa) g0) v + 2 / 49 * PF S0 (tn (P0 - Aa) g0) v) -/ exact I.2.2 v s⟩
    (fun v h => (GnRL H).2 ▸ om_b (GnRL H).1 h) (fun v h => (GnRC H).2 ▸ om_c (GnRC H).1 h)
    (fun v h => by rw [(HD.2.2 v h).1, Numerics.dl, ← m]; exact dl_b nd o r (GnDu H).le (GnDv H).le (GnFw H).le h) (sqrt_nonneg _) (sqrt_nonneg _) (by unfold Numerics.dl; positivity) (GnQ0 H).le (GnQ1 H).le
    (by rw [Numerics.e0, m, k, (GnD1 H).n, (GkD1 H).g (n.sub (nA1 H)) (rl H (sD1l0 H)), (GkZ0 H).g (nX.sub (nY0 H)) (sZ0l0 H), (GkZ1 H).g (nX.sub (nY1 H)) (sZ1l1 H)])
    (by rw [Numerics.e2, k, (GnD2 H).n, (GkZ2 H).g (nX.sub (nY2 H)) (sZ2l2 H)])
    (by rw [Numerics.gx, (GkZ0 H).g (nX.sub (nY0 H)) (sZ0l0 H), (GkZ1 H).g (nX.sub (nY1 H)) (sZ1l1 H), (GkZ2 H).g (nX.sub (nY2 H)) (sZ2l2 H), (GkY0 H).g (nY0 H) (sY0l0 H), (GkY1 H).g (nY1 H) (sY1l1 H), (GkY2 H).g (nY2 H) (sY2l2 H)])
  --> sp : Sp (TT (tn P0 g0 + Sy XX))
  --> R : ∀ (v : Fn 3), Sp v → |HH (Numerics.Ec + Numerics.eps) (TT (tn P0 g0 + Sy XX)) v - 1.5 * ip (tn rho g0) v| ≤ 1.5 * (√Numerics.nRL * wn 0 v + √Numerics.nRC * wn 2 v + Numerics.dl * sn N3 v)
  --> N : max 0 (1.203 * nr g0 - 2 * nr XX) ^ 2 ≤ ip (TT (tn P0 g0 + Sy XX)) (TT (tn P0 g0 + Sy XX))
  rw [m, (GnF H).n, (GkD0 H).g (n.sub n0) (rl H (sD0l0 H)), ip_c rho, (Grc H).2, ip_c RL, (GeL H).2, ip_c RC, ← ip_pm s02 _ RC, (GeC H).2, ip_c (HA _ _ _), (Gdv H).2, ← Numerics.est, ← Numerics.err] at E
  --> E : |HH (Numerics.Ec + Numerics.eps) (TT (tn P0 g0 + Sy XX)) (TT (tn P0 g0 + Sy XX)) - Numerics.est| ≤ Numerics.err
  rw [(GnF H).n, (GnX H).n, ← Numerics.nl] at N
  --> N : Numerics.nl ≤ ip (TT (tn P0 g0 + Sy XX)) (TT (tn P0 g0 + Sy XX))
  have N2 := C.nup o nX; rw [(GnF H).n, (GnX H).n, ← Numerics.nup] at N2
  --> N2 : ip (TT (tn P0 g0 + Sy XX)) (TT (tn P0 g0 + Sy XX)) ≤ Numerics.nup
  have f := hfin H; rw [Numerics.rq] at f
  have L := C.level2 o ((GnF H).n.trans_le (hcore H).2.2.2.2.2.2.2.2.2.2.2.2) sp ((vg _ vp).add ((vX.add (vX.pm _)).smul _)).tt vp (hUM H) (lo := Numerics.dlo) (hi := Numerics.dhi) R E N N2
    (by norm_num [EOK, Numerics.eps, Numerics.dlo]) (by norm_num [EOK, Numerics.eps, Numerics.dhi]) (lt_min (by linarith only [f.1]) (by linarith only [f.2.1])) (lt_min (by linarith only [f.2.2.1]) (by linarith only [f.2.2.2]))
  --> L : 2401 * (Numerics.Ec + (Numerics.eps + -Numerics.dlo)) ≤ states.level 25 ∧ states.level 25 ≤ 2401 * (Numerics.Ec + (Numerics.eps + Numerics.dhi))
  have G := C.ground (by rw [ip_c, (Grc H).2]; /-> ⊢ |Numerics.rc| ≤ 1e-13 -/ exact (hcore H).2.2.1)
  --> G : 2401 * (Numerics.Ec + -2e-13) ≤ (molecule 2 1 nuclei).groundEnergy ∧ (molecule 2 1 nuclei).groundEnergy ≤ 2401 * (Numerics.Ec + 2e-13)
  unfold quantity; /-> ⊢ … ≤ (molecule 2 1 nuclei).groundEnergy - states.level 25 ∧ (molecule 2 1 nuclei).groundEnergy - states.level 25 ≤ … -/ constructor <;> linarith only [L.1, L.2, G.1, G.2]
end PartZ
end Z
end
end
theorem main : Facts → Claim (1.515643529023) ∧ ¬Claim (1.515644148521) := fun H =>
  ⟨le_trans (by norm_num [Numerics.eps, Numerics.dhi]) (Z.both H).1,
   not_le.2 ((Z.both H).2.trans_lt (by norm_num [Numerics.eps, Numerics.dlo]))⟩
```
